# Survival probability of the contact process on the square lattice: bounds proved in Lean

## Problem

In the contact process on the square lattice, each infected site recovers at rate 1, and infects each of its four neighbours at rate 1. At first only the origin is infected. The number is the probability that the infection never dies out, which is also the density of the upper stationary law.

## Result

The exact value is between 0.7250058988685342 and 0.7250058988685634. The gap is 4.0e-14 of its size. This result is probabilistic: some of the numerical facts use random numbers, and the proof shows that the chance of a false bound passing is at most 10⁻⁹.

## The claim in Lean 4

```lean
import Mathlib

namespace Problem

noncomputable section

abbrev Site := ℤ × ℤ

def neighbours (x : Site) : Finset Site := {x + (1, 0), x - (1, 0), x + (0, 1), x - (0, 1)}

/-- The probability that some site is infected after `n` more events, if the sites of `A` are now.
Each infected site has five equally likely events: its recovery, and four infections. -/
def alive : ℕ → Finset Site → ℝ
  | 0, A => if A = ∅ then 0 else 1
  | n + 1, A =>
    if A = ∅ then 0 else
      (∑ x ∈ A, (alive n (A.erase x) + ∑ y ∈ neighbours x, alive n (insert y A))) / (5 * A.card)

end

end Problem

noncomputable def value : ℝ :=
  ⨅ n : ℕ, Problem.alive n {(0, 0)}

def Lower (b : ℝ) : Prop := b ≤ value

def Upper (b : ℝ) : Prop := value ≤ b
```

## Numerical facts for the lower bound

The proof assumes some finite numerical facts, as the proposition `Facts`, with their definitions in the namespace `Numerics`. They were checked in ball arithmetic by a generated program, which isn't shown.

Some assertions are random. `Passes d` says that those hold for a draw `d` of independent uniform numbers, whose law is `Chance.law`. Of them, `Facts` says only that they hold with probability above 10⁻⁹.

## Proof for the lower bound

Comments that start with `-->` or `/->` are Lean's own output: what is new in the first goal and its hypotheses before the next tactic, apart from very long entries. In them, … is a subterm that hasn't changed since that goal or hypothesis was last shown.

```lean
section -- A.Basic

/-! The generator, and the extinction probability `ext` as its least supersolution. -/
open Finset Problem
noncomputable section
namespace CP

abbrev Conf := Finset Site
variable {A B : Conf} {x y z : Site}

def flp (A : Conf) (x : Site) : Conf := if x ∈ A then A.erase x else insert x A
def ind (A : Conf) (x : Site) : ℕ := if x ∈ A then 1 else 0
def rate (A : Conf) (x : Site) : ℕ :=
  if x ∈ A then 1 else ind A (x + (1, 0)) + ind A (x - (1, 0)) + ind A (x + (0, 1)) + ind A (x - (0, 1))
def flux (A : Conf) (f : Site → ℝ) : ℝ := ∑ x ∈ A, (f x + ∑ y ∈ neighbours x, if y ∈ A then 0 else f y)
def gen (f : Conf → ℝ) (A : Conf) : ℝ := flux A fun x => f (flp A x) - f A
def deg (A : Conf) : ℝ := flux A fun _ => 1

theorem mem_flp : y ∈ flp A x ↔ (y ∈ A ↔ y ≠ x) := by unfold flp; /-> ⊢ (y ∈ if x ∈ A then erase A x else insert x A) ↔ (y ∈ A ↔ y ≠ x) -/ grind

theorem sum_nbrs (f : Site → ℝ) (x : Site) :
    ∑ y ∈ neighbours x, f y = f (x + (1, 0)) + f (x - (1, 0)) + f (x + (0, 1)) + f (x - (0, 1)) := by
  simp [neighbours, sub_eq_add_neg, add_assoc]

theorem hasSum_mem {α : Type} [DecidableEq α] (A : Finset α) (f : α → ℝ) :
    HasSum (fun x => if x ∈ A then f x else 0) (∑ x ∈ A, f x) := by
  simpa using hasSum_sum_of_ne_finset_zero (L := .unconditional _) (s := A)
    (f := fun x => if x ∈ A then f x else 0) (by simp +contextual)

theorem _root_.HasSum.shift {α : Type} [AddGroup α] {f : α → ℝ} {s : ℝ} (h : HasSum f s) (t : α) :
    HasSum (fun x => f (x + t)) s := (Equiv.addRight t).hasSum_iff.2 h

theorem _root_.HasSum.conv {α : Type} {f g : α → ℝ} {s t : ℝ} (h : HasSum f s) (e : ∀ x, g x = f x) (c : t = s) :
    HasSum g t := c ▸ h.congr_fun e

theorem hasSum_flux (A : Conf) (f : Site → ℝ) : HasSum (fun x => rate A x * f x) (flux A f) := by
  have h (t : Site) := (hasSum_mem A fun x => if x + t ∈ A then 0 else f (x + t)).shift (-t)
  --> h : ∀ (t : Site), HasSum (fun x => if x + -t ∈ A then if x + -t + t ∈ A then 0 else f (x + -t + t) else 0) (∑ x ∈ A, if x + t ∈ A then 0 else f (x + t))
  simp only [flux, sum_nbrs, sum_add_distrib, sub_eq_add_neg]
  --> ⊢ HasSum (fun x => ↑(rate A x) * f x) (∑ x ∈ A, f x + ((((∑ x ∈ A, if x + (1, 0) ∈ A then 0 else f (x + (1, 0))) + ∑ x ∈ A, if x + -(1, 0) ∈ A then 0 else f (x + -(1, 0))) + ∑ x ∈ A, if x + (0, 1) ∈ A then 0 else f (x + (0, 1))) + ∑ x ∈ A, if x + -(0, 1) ∈ A then 0 else f (x + -(0, 1))))
  refine ((hasSum_mem A f).add ((((h _).add (h _)).add (h _)).add (h _))).congr_fun fun x => ?_
  --> x : Site  ⊢ (long)
  simp only [rate, ind, sub_eq_add_neg, neg_add_cancel_right]
  by_cases h : x ∈ A <;> simp [h, add_mul]
  --> h : x ∉ A
  --> ⊢ ((((if x + (1, 0) ∈ A then f x else 0) + if x + (-1, 0) ∈ A then f x else 0) + if x + (0, 1) ∈ A then f x else 0) + if x + (0, -1) ∈ A then f x else 0) = (((if x + (-1, 0) ∈ A then f x else 0) + if x + (1, 0) ∈ A then f x else 0) + if x + (0, -1) ∈ A then f x else 0) + if x + (0, 1) ∈ A then f x else 0
  ring

theorem flux_mono {f g : Site → ℝ} (h : ∀ x, 0 < rate A x → f x ≤ g x) : flux A f ≤ flux A g := by
  refine hasSum_le (fun x => ?_) (hasSum_flux A f) (hasSum_flux A g)
  --> x : Site  ⊢ ↑(rate A x) * f x ≤ ↑(rate A x) * g x
  obtain e | e := (rate A x).eq_zero_or_pos
  --> e : rate A x = 0
  · simp [e]
  --> e : rate A x > 0
  · grw [h x e]

theorem flux_congr {f g : Site → ℝ} (h : ∀ x, 0 < rate A x → f x = g x) : flux A f = flux A g :=
  (flux_mono fun x e => (h x e).le).antisymm (flux_mono fun x e => (h x e).ge)

theorem flux_add (f g : Site → ℝ) : flux A (fun x => f x + g x) = flux A f + flux A g :=
  (hasSum_flux _ _).unique (by simpa [mul_add] using (hasSum_flux A f).add (hasSum_flux A g))

theorem flux_sub (f g : Site → ℝ) : flux A (fun x => f x - g x) = flux A f - flux A g :=
  (hasSum_flux _ _).unique (by simpa [mul_sub] using (hasSum_flux A f).sub (hasSum_flux A g))

theorem flux_mul (c : ℝ) (f : Site → ℝ) : flux A (fun x => c * f x) = c * flux A f :=
  (hasSum_flux _ _).unique (by simpa [mul_left_comm] using (hasSum_flux A f).mul_left c)

theorem flux_const (c : ℝ) : flux A (fun _ => c) = c * deg A := by simp [deg, ← flux_mul]

theorem deg_bounds (A : Conf) : #A ≤ deg A ∧ deg A ≤ 5 * #A := by
  rw [cast_card, mul_sum]
  --> ⊢ ∑ x ∈ A, 1 ≤ deg A ∧ deg A ≤ ∑ i ∈ A, 5 * 1
  constructor <;> refine sum_le_sum fun x _ => ?_ <;> rw [sum_nbrs] <;> split_ifs <;> norm_num

theorem gen_flux (f : Conf → ℝ) : gen f A = flux A (fun x => f (flp A x)) - f A * deg A := by
  rw [gen, flux_sub, flux_const]

theorem gen_eq (f : Conf → ℝ) (A : Conf) :
    gen f A = ∑ x ∈ A, (f (A.erase x) - f A + ∑ y ∈ neighbours x, (f (insert y A) - f A)) := by
  refine sum_congr rfl fun x hx => congr_arg₂ _ (by simp [flp, hx]) (sum_congr rfl fun y _ => ?_)
  --> x : Site;  hx : x ∈ A;  y : Site;  x✝ : y ∈ neighbours x
  --> ⊢ (if y ∈ A then 0 else (fun x => f (flp A x) - f A) y) = f (insert y A) - f A
  by_cases h : y ∈ A <;> simp [flp, h]

def total (f : Conf → ℝ) (A : Conf) : ℝ := ∑ x ∈ A, (f (A.erase x) + ∑ y ∈ neighbours x, f (insert y A))

theorem gen_total (f : Conf → ℝ) (A : Conf) : gen f A = total f A - f A * (5 * #A) := by
  simp only [gen_eq, total, sum_nbrs, sum_add_distrib, sum_sub_distrib, sum_const (s := A), nsmul_eq_mul]
  --> ⊢ ∑ x ∈ A, f (erase A x) - ↑(#A) * f A + (∑ x ∈ A, f (insert (x + (1, 0)) A) + ∑ x ∈ A, f (insert (x - (1, 0)) A) + ∑ x ∈ A, f (insert (x + (0, 1)) A) + ∑ x ∈ A, f (insert (x - (0, 1)) A) - ↑(#A) * (f A + f A + f A + f A)) = ∑ x ∈ A, f (erase A x) + (∑ x ∈ A, f (insert (x + (1, 0)) A) + ∑ x ∈ A, f (insert (x - (1, 0)) A) + ∑ x ∈ A, f (insert (x + (0, 1)) A) + ∑ x ∈ A, f (insert (x - (0, 1)) A)) - f A * (5 * ↑(#A))
  ring

theorem total_mono {f g : Conf → ℝ} (h : ∀ A, f A ≤ g A) (A : Conf) : total f A ≤ total g A := by
  unfold total; /-> ⊢ ∑ x ∈ A, (f (erase A x) + ∑ y ∈ neighbours x, f (insert y A)) ≤ ∑ x ∈ A, (g (erase A x) + ∑ y ∈ neighbours x, g (insert y A)) -/ gcongr <;> apply h

theorem alive_succ (n : ℕ) (A : Conf) : alive (n + 1) A = total (alive n) A / (5 * #A) := by
  by_cases h : A = ∅ <;> simp [alive, total, h]

theorem alive_nonneg (n : ℕ) : ∀ A, 0 ≤ alive n A := by
  induction n with
  | zero => intro A; unfold alive; positivity
  | succ n ih => intro A; grw [alive_succ, ← total_mono ih]; simp [total]

theorem alive_anti (n : ℕ) : ∀ A, alive (n + 1) A ≤ alive n A := by
  induction n with
  | zero =>
    intro A
    grw [alive_succ, total_mono (g := 1) fun A => by unfold alive; split_ifs <;> simp]
    by_cases h : A = ∅
    · simp [h, alive]
    simp only [total, sum_nbrs, alive, h]
    norm_num [mul_comm, div_self_le_one]
  | succ n ih => intro A; grw [alive_succ, total_mono ih, alive_succ]

def ext (A : Conf) : ℝ := 1 - ⨅ n, alive n A

theorem tendsto_alive (A : Conf) : Filter.Tendsto (alive · A) Filter.atTop (nhds (1 - ext A)) := by
  simpa [ext] using tendsto_atTop_ciInf (antitone_nat_of_succ_le (f := (alive · A)) (alive_anti · A))
    ⟨0, by simp [lowerBounds, alive_nonneg]⟩

theorem ext_le_one (A : Conf) : ext A ≤ 1 := by
  linarith [ge_of_tendsto' (tendsto_alive A) (alive_nonneg · A)]

theorem alive_zero_ge (A : Conf) : 1 - ext A ≤ if A = ∅ then 0 else 1 :=
  (antitone_nat_of_succ_le (f := (alive · A)) (alive_anti · A)).le_of_tendsto (tendsto_alive A) 0

theorem ext_nonneg (A : Conf) : 0 ≤ ext A := by have := alive_zero_ge A; /-> this : 1 - ext A ≤ if A = ∅ then 0 else 1 -/ split_ifs at this <;> linarith

theorem ext_empty : ext ∅ = 1 := (ext_le_one _).antisymm (by simpa using alive_zero_ge ∅)

theorem gen_affine (a b : ℝ) (f : Conf → ℝ) : gen (fun A => a + b * f A) A = b * gen f A := by
  simp only [gen_flux, flux_add, flux_mul, flux_const]; /-> ⊢ (a * deg A + b * flux A fun x => f (flp A x)) - (a + b * f A) * deg A = b * ((flux A fun x => f (flp A x)) - f A * deg A) -/ ring

theorem gen_compl (f : Conf → ℝ) : gen (1 - f ·) A = -gen f A := by
  simp only [gen_flux, flux_sub, flux_const]; /-> ⊢ (1 * deg A - flux A fun x => f (flp A x)) - (1 - f A) * deg A = -((flux A fun x => f (flp A x)) - f A * deg A) -/ ring

theorem gen_ext (A : Conf) : gen ext A = 0 := by
  obtain rfl | h := A.eq_empty_or_nonempty
  --> ⊢ gen ext ∅ = 0
  · simp [gen_eq]
  --> h : Finset.Nonempty A
  have e : 1 - ext A = total (1 - ext ·) A / (5 * #A) := by
    refine tendsto_nhds_unique ((Filter.tendsto_add_atTop_iff_nat 1).2 (tendsto_alive A)) ?_
    --> ⊢ Filter.Tendsto (fun n => alive (n + 1) A) Filter.atTop (nhds (total (fun x => 1 - ext x) A / (5 * ↑(#A))))
    simp only [alive_succ]
    --> ⊢ Filter.Tendsto (fun n => total (alive n) A / (5 * ↑(#A))) Filter.atTop …
    exact (tendsto_finsetSum _ fun x _ => (tendsto_alive _).add (tendsto_finsetSum _ fun y _ => tendsto_alive _)).div_const _
  rw [← neg_eq_zero, ← gen_compl, gen_total, e]
  --> ⊢ total (fun x => 1 - ext x) A - total (fun x => 1 - ext x) A / (5 * ↑(#A)) * (5 * ↑(#A)) = 0
  field

theorem ext_le {V : Conf → ℝ} (h0 : ∀ A, 0 ≤ V A) (h1 : 1 ≤ V ∅) (h : ∀ A, gen V A ≤ 0) (A : Conf) : ext A ≤ V A := by
  suffices ∀ n A, 1 - V A ≤ alive n A by linarith [ge_of_tendsto' (tendsto_alive A) (this · A)]
  intro n
  --> n : ℕ  ⊢ ∀ (A : Conf), 1 - V A ≤ alive n A
  induction n with
  --> ⊢ ∀ (A : Conf), 1 - V A ≤ alive 0 A
  | zero => intro A; unfold alive; /-> ⊢ 1 - V A ≤ if A = ∅ then 0 else 1 -/ split_ifs with e <;> simp [*]
  | succ n ih =>
    --> ih : ∀ (A : Conf), 1 - V A ≤ alive n A  ⊢ ∀ (A : Conf), 1 - V A ≤ alive (n + 1) A
    intro A
    obtain rfl | e := A.eq_empty_or_nonempty
    --> ⊢ 1 - V ∅ ≤ alive (n + 1) ∅
    · simpa [alive]
    --> e : Finset.Nonempty A
    grw [alive_succ, ← total_mono ih, le_div_iff₀ (by positivity)]
    --> ⊢ (1 - V A) * (5 * ↑(#A)) ≤ total (fun A => 1 - V A) A
    linarith [gen_total (1 - V ·) A, gen_compl (A := A) V, h A]

theorem ext_image {φ : Site → Site} (hi : φ.Injective) (h : ∀ x, neighbours (φ x) = (neighbours x).image φ) (A : Conf) :
    ext (A.image φ) = ext A := by
  suffices ∀ n A, alive n (A.image φ) = alive n A by simp [ext, this]
  intro n
  --> n : ℕ  ⊢ ∀ (A : Finset Site), alive n (image φ A) = alive n A
  induction n with
  --> ⊢ ∀ (A : Finset Site), alive 0 (image φ A) = alive 0 A
  | zero => simp [alive]
  | succ n ih =>
    --> ih : ∀ (A : Finset Site), alive n (image φ A) = alive n A
    --> ⊢ ∀ (A : Finset Site), alive (n + 1) (image φ A) = alive (n + 1) A
    simp only [alive_succ, total, sum_image hi.injOn, h, ← image_erase hi, ← image_insert, ih,
      card_image_of_injective _ hi, implies_true]

/-- Translation by `t`, then reflections, then transposition. -/
def iso (a b c : Bool) (t x : Site) : Site :=
  (if c then Prod.swap else id) (if a then -(x.1 + t.1) else x.1 + t.1, if b then -(x.2 + t.2) else x.2 + t.2)

theorem iso_inj (a b c : Bool) (t : Site) : (iso a b c t).Injective := by
  intro x y; /-> x y : Site  ⊢ iso a b c t x = iso a b c t y → x = y -/ cases a <;> cases b <;> cases c <;> simp [iso, Prod.ext_iff] <;> omega

theorem ext_iso (a b c : Bool) (t : Site) (A : Conf) : ext (A.image (iso a b c t)) = ext A := by
  refine ext_image (iso_inj _ _ _ _) (fun x => Finset.ext fun y => ?_) A
  --> x y : Site  ⊢ y ∈ neighbours (iso a b c t x) ↔ y ∈ image (iso a b c t) (neighbours x)
  cases a <;> cases b <;> cases c <;> simp [iso, neighbours, Prod.ext_iff] <;> omega

end CP
end
end

section -- A.Dbase


noncomputable section
namespace CP
class Ok : Prop where
  out : Facts
opaque ExT_w : {f : ℕ → ℕ // f = Numerics.«ExT»} := ⟨_, rfl⟩
@[irreducible] def «ExT» : ℕ → ℕ := ExT_w.1
opaque ExN_w : {f : ℕ → ℕ // f = Numerics.«ExN»} := ⟨_, rfl⟩
@[irreducible] def «ExN» : ℕ → ℕ := ExN_w.1
opaque sd_w : {f : ℕ // f = Numerics.«sd»} := ⟨_, rfl⟩
@[irreducible] def «sd» : ℕ := sd_w.1
theorem sd_cases : sd = 0 ∨ sd = 1 := by delta CP.«sd»; rewrite [sd_w.2]; /-> ⊢ Numerics.sd = 0 ∨ Numerics.sd = 1 -/ exact .inr rfl
theorem sd_eq : «sd»  = (1 : ℕ) := by delta CP.«sd»; rewrite [sd_w.2]; /-> ⊢ Numerics.sd = 1 -/ rfl
opaque sg_w : {f : ℝ // f = Numerics.«sg»} := ⟨_, rfl⟩
@[irreducible] def «sg» : ℝ := sg_w.1
theorem sg_eq : «sg»  = (((2 : ℝ) * ((Nat.cast CP.«sd» : ℝ))) - (1 : ℝ)) := by delta CP.«sd» CP.«sg»; rewrite [sd_w.2, sg_w.2]; rfl
opaque P2_w : {f : ℕ → ℕ // f = Numerics.«P2»} := ⟨_, rfl⟩
@[irreducible] def «P2» : ℕ → ℕ := P2_w.1
theorem P2_eq («k» : ℕ) : «P2» «k» = (((2 : ℕ) ^ «k»)) := by delta CP.«P2»; rewrite [P2_w.2]; rfl
opaque bit_w : {f : ℕ → ℕ → ℕ // f = Numerics.«bit»} := ⟨_, rfl⟩
@[irreducible] def «bit» : ℕ → ℕ → ℕ := bit_w.1
theorem bit_eq («p» : ℕ) («k» : ℕ) : «bit» «p» «k» = (((«p» / (CP.«P2» «k»)) % (2 : ℕ))) := by delta CP.«P2» CP.«bit»; rewrite [P2_w.2, bit_w.2]; rfl
opaque sub_w : {f : ℕ → ℕ → ℕ → ℕ → ℕ → ℕ // f = Numerics.«sub»} := ⟨_, rfl⟩
@[irreducible] def «sub» : ℕ → ℕ → ℕ → ℕ → ℕ → ℕ := sub_w.1
theorem sub_eq («K» : ℕ) («L» : ℕ) («u» : ℕ) («v» : ℕ) («p» : ℕ) : «sub» «K» «L» «u» «v» «p» = ((∑ «k» ∈ Finset.range («L» * «L»), (if (((8 : ℕ) ≤ ((«k» / «L») + «u»)) ∧ ((((«k» / «L») + «u») < («K» + (8 : ℕ))) ∧ (((8 : ℕ) ≤ ((«k» % «L») + «v»)) ∧ ((((«k» % «L») + «v») < («K» + (8 : ℕ))) ∧ ((CP.«bit» «p» ((«K» * (((«k» / «L») + «u») - (8 : ℕ))) + (((«k» % «L») + «v») - (8 : ℕ)))) = (1 : ℕ)))))) then (CP.«P2» «k») else (0 : ℕ)))) := by delta CP.«P2» CP.«bit» CP.«sub»; rewrite [P2_w.2, bit_w.2, sub_w.2]; rfl
opaque tog_w : {f : ℕ → ℕ → ℕ // f = Numerics.«tog»} := ⟨_, rfl⟩
@[irreducible] def «tog» : ℕ → ℕ → ℕ := tog_w.1
theorem tog_eq («p» : ℕ) («k» : ℕ) : «tog» «p» «k» = (let «w» : ℕ := (CP.«P2» «k»); (if (((«p» / «w») % (2 : ℕ)) = (1 : ℕ)) then («p» - «w») else («p» + «w»))) := by delta CP.«P2» CP.«tog»; rewrite [P2_w.2, tog_w.2]; rfl
opaque prate_w : {f : ℕ → ℕ → ℕ → ℕ // f = Numerics.«prate»} := ⟨_, rfl⟩
@[irreducible] def «prate» : ℕ → ℕ → ℕ → ℕ := prate_w.1
theorem prate_eq («K» : ℕ) («k» : ℕ) («p» : ℕ) : «prate» «K» «k» «p» = ((if ((CP.«bit» «p» «k») = (1 : ℕ)) then (1 : ℕ) else ((((CP.«bit» «p» («k» + «K»)) + (CP.«bit» «p» («k» - «K»))) + (CP.«bit» «p» («k» + (1 : ℕ)))) + (CP.«bit» «p» («k» - (1 : ℕ)))))) := by delta CP.«bit» CP.«prate»; rewrite [bit_w.2, prate_w.2]; rfl
opaque ends_w : {f : ℕ → ℕ → ℕ → ℕ → ℕ → ℕ // f = Numerics.«ends»} := ⟨_, rfl⟩
@[irreducible] def «ends» : ℕ → ℕ → ℕ → ℕ → ℕ → ℕ := ends_w.1
theorem ends_eq («K» : ℕ) («o» : ℕ) («v» : ℕ) («w» : ℕ) («p» : ℕ) : «ends» «K» «o» «v» «w» «p» = ((if (((0 : ℕ) < ((CP.«bit» «p» «o») + (CP.«bit» «p» («o» + «w»)))) ∧ ((∑ «j» ∈ Finset.range («K» - (1 : ℕ)), ((CP.«bit» «p» («o» + ((«j» + (1 : ℕ)) * «v»))) + (CP.«bit» «p» ((«o» + ((«j» + (1 : ℕ)) * «v»)) + «w»)))) = (0 : ℕ))) then (1 : ℕ) else (0 : ℕ))) := by delta CP.«bit» CP.«ends»; rewrite [bit_w.2, ends_w.2]; rfl
opaque rim_w : {f : ℕ → ℕ → ℕ // f = Numerics.«rim»} := ⟨_, rfl⟩
@[irreducible] def «rim» : ℕ → ℕ → ℕ := rim_w.1
theorem rim_eq («K» : ℕ) («p» : ℕ) : «rim» «K» «p» = (((CP.«ends» «K» (0 : ℕ) «K» (1 : ℕ) «p») + (CP.«ends» «K» (0 : ℕ) (1 : ℕ) «K» «p»))) := by delta CP.«ends» CP.«rim»; rewrite [ends_w.2, rim_w.2]; rfl
opaque ExU_w : {f : ℕ → ℕ // f = Numerics.«ExU»} := ⟨_, rfl⟩
@[irreducible] def «ExU» : ℕ → ℕ := ExU_w.1
theorem ExU_eq («i» : ℕ) : «ExU» «i» = (((«i» * (262144 : ℕ)) + (((((«i» * «i») * («i» + (50331648 : ℕ))) + (3221225472 : ℕ)) / (2147483648 : ℕ)) / (3 : ℕ)))) := by delta CP.«ExU»; rewrite [ExU_w.2]; rfl
opaque ex_w : {f : ℕ → ℕ // f = Numerics.«ex»} := ⟨_, rfl⟩
@[irreducible] def «ex» : ℕ → ℕ := ex_w.1
theorem ex_eq («z» : ℕ) : «ex» «z» = (let «t» : ℕ := (CP.«ExT» («z» / (8192 : ℕ))); («t» + (((«t» / (262144 : ℕ)) * (CP.«ExU» («z» % (8192 : ℕ)))) / (16777216 : ℕ)))) := by delta CP.«ExT» CP.«ExU» CP.«ex»; rewrite [ExT_w.2, ExU_w.2, ex_w.2]; rfl
opaque scale_w : {f : ℕ → ℕ → ℕ // f = Numerics.«scale»} := ⟨_, rfl⟩
@[irreducible] def «scale» : ℕ → ℕ → ℕ := scale_w.1
theorem scale_eq («t» : ℕ) («y» : ℕ) : «scale» «t» «y» = (let «e» : ℕ := (CP.«ExN» (min («y» / (65536 : ℕ)) (10240 : ℕ))); let «s» : ℕ := ((«t» / (256 : ℕ)) + (1 : ℕ)); ((((«e» / (256 : ℕ)) * «s») + (((«e» % (256 : ℕ)) * «s») / (256 : ℕ))) + (1 : ℕ))) := by delta CP.«ExN» CP.«scale»; rewrite [ExN_w.2, scale_w.2]; rfl
opaque ShT_w : {f : ℕ → ℕ // f = Numerics.«ShT»} := ⟨_, rfl⟩
@[irreducible] def «ShT» : ℕ → ℕ := ShT_w.1
theorem ShT_eq («i» : ℕ) : «ShT» «i» = ((CP.«sub» (5 : ℕ) (5 : ℕ) ((«i» / (12360 : ℕ)) / (16 : ℕ)) ((«i» / (12360 : ℕ)) % (16 : ℕ)) (if ((«i» % (12360 : ℕ)) < (8192 : ℕ)) then («i» % (12360 : ℕ)) else (((«i» % (12360 : ℕ)) - (8192 : ℕ)) * (8192 : ℕ))))) := by delta CP.«ShT» CP.«sub»; rewrite [ShT_w.2, sub_w.2]; rfl
opaque sh_w : {f : ℕ → ℕ → ℕ → ℕ // f = Numerics.«sh»} := ⟨_, rfl⟩
@[irreducible] def «sh» : ℕ → ℕ → ℕ → ℕ := sh_w.1
theorem sh_eq («u» : ℕ) («v» : ℕ) («p» : ℕ) : «sh» «u» «v» «p» = (((CP.«ShT» ((((«u» * (16 : ℕ)) + «v») * (12360 : ℕ)) + («p» % (8192 : ℕ)))) + (CP.«ShT» ((((«u» * (16 : ℕ)) + «v») * (12360 : ℕ)) + (((«p» / (8192 : ℕ)) % (4096 : ℕ)) + (8192 : ℕ)))))) := by delta CP.«ShT» CP.«sh»; rewrite [ShT_w.2, sh_w.2]; rfl
opaque shift_w : {f : ℕ → ℕ → ℕ → ℕ // f = Numerics.«shift»} := ⟨_, rfl⟩
@[irreducible] def «shift» : ℕ → ℕ → ℕ → ℕ := shift_w.1
theorem shift_eq («u» : ℕ) («v» : ℕ) («p» : ℕ) : «shift» «u» «v» «p» = ((CP.«sh» «u» «v» «p»)) := by delta CP.«sh» CP.«shift»; rewrite [sh_w.2, shift_w.2]; rfl
opaque PcT_w : {f : ℕ → ℕ // f = Numerics.«PcT»} := ⟨_, rfl⟩
@[irreducible] def «PcT» : ℕ → ℕ := PcT_w.1
theorem PcT_eq («i» : ℕ) : «PcT» «i» = ((∑ «k» ∈ Finset.range (25 : ℕ), (CP.«bit» (if («i» < (8192 : ℕ)) then «i» else ((«i» - (8192 : ℕ)) * (8192 : ℕ))) «k»))) := by delta CP.«PcT» CP.«bit»; rewrite [PcT_w.2, bit_w.2]; rfl
opaque pop_w : {f : ℕ → ℕ // f = Numerics.«pop»} := ⟨_, rfl⟩
@[irreducible] def «pop» : ℕ → ℕ := pop_w.1
theorem pop_eq («p» : ℕ) : «pop» «p» = (((CP.«PcT» («p» % (8192 : ℕ))) + (CP.«PcT» (((«p» / (8192 : ℕ)) % (4096 : ℕ)) + (8192 : ℕ))))) := by delta CP.«PcT» CP.«pop»; rewrite [PcT_w.2, pop_w.2]; rfl
opaque plaq_w : {f : ℕ → ℕ → ℕ → ℕ → ℕ // f = Numerics.«plaq»} := ⟨_, rfl⟩
@[irreducible] def «plaq» : ℕ → ℕ → ℕ → ℕ → ℕ := plaq_w.1

-- Left out here: 9 repetitive declarations (plaq_eq, a_exT, a_exU, …, half_w).
@[irreducible] def «half» : ℕ → ℕ → ℕ := half_w.1
opaque kcl_w : {f : ℕ → ℕ // f = Numerics.«kcl»} := ⟨_, rfl⟩
@[irreducible] def «kcl» : ℕ → ℕ := kcl_w.1
opaque krep_w : {f : ℕ → ℕ // f = Numerics.«krep»} := ⟨_, rfl⟩
@[irreducible] def «krep» : ℕ → ℕ := krep_w.1
opaque Hi_w : {f : ℕ → ℕ // f = Numerics.«Hi»} := ⟨_, rfl⟩
@[irreducible] def «Hi» : ℕ → ℕ := Hi_w.1
opaque Yo_w : {f : ℕ → ℕ // f = Numerics.«Yo»} := ⟨_, rfl⟩
@[irreducible] def «Yo» : ℕ → ℕ := Yo_w.1
opaque Yl_w : {f : ℕ → ℕ // f = Numerics.«Yl»} := ⟨_, rfl⟩
@[irreducible] def «Yl» : ℕ → ℕ := Yl_w.1
opaque auxW_w : {f : ℕ → ℕ → ℕ → ℕ // f = Numerics.«auxW»} := ⟨_, rfl⟩
@[irreducible] def «auxW» : ℕ → ℕ → ℕ → ℕ := auxW_w.1

-- Left out here: 22 repetitive declarations (auxB_w, auxB, xmax_w, …, cell2_w).
@[irreducible] def «cell2» : ℕ → ℕ → ℕ → ℕ → ℕ := cell2_w.1
theorem cell2_eq («a» : ℕ) («b» : ℕ) («c» : ℕ) («d» : ℕ) : «cell2» «a» «b» «c» «d» = (((CP.«plaq» «a» «b» «c» «d») + ((1024 : ℕ) * «a»))) := by delta CP.«cell2» CP.«plaq»; rewrite [cell2_w.2, plaq_w.2]; rfl
opaque deg2_w : {f : ℕ → ℕ → ℕ → ℕ → ℕ // f = Numerics.«deg2»} := ⟨_, rfl⟩
@[irreducible] def «deg2» : ℕ → ℕ → ℕ → ℕ → ℕ := deg2_w.1
theorem deg2_eq («a» : ℕ) («b» : ℕ) («c» : ℕ) («d» : ℕ) : «deg2» «a» «b» «c» «d» = ((«a» * (((5 : ℕ) - ((2 : ℕ) * «b»)) - ((2 : ℕ) * «c»)))) := by delta CP.«deg2»; rewrite [deg2_w.2]; rfl
opaque cropx_w : {f : ℕ → ℕ → ℕ // f = Numerics.«cropx»} := ⟨_, rfl⟩
@[irreducible] def «cropx» : ℕ → ℕ → ℕ := cropx_w.1
theorem cropx_eq («a» : ℕ) («p» : ℕ) : «cropx» «a» «p» = ((if («a» = (0 : ℕ)) then («p» % (1048576 : ℕ)) else (if («a» = (1 : ℕ)) then (0 : ℕ) else («p» / (32 : ℕ))))) := by delta CP.«cropx»; rewrite [cropx_w.2]; rfl
opaque cropy_w : {f : ℕ → ℕ → ℕ // f = Numerics.«cropy»} := ⟨_, rfl⟩
@[irreducible] def «cropy» : ℕ → ℕ → ℕ := cropy_w.1
theorem cropy_eq («a» : ℕ) («p» : ℕ) : «cropy» «a» «p» = ((if («a» = (0 : ℕ)) then (CP.«shift» (8 : ℕ) (9 : ℕ) (CP.«shift» (8 : ℕ) (7 : ℕ) «p»)) else (if («a» = (1 : ℕ)) then (0 : ℕ) else (CP.«shift» (8 : ℕ) (9 : ℕ) «p»)))) := by delta CP.«cropy» CP.«shift»; rewrite [cropy_w.2, shift_w.2]; rfl
opaque mixE_w : {f : ℕ → ℕ → ℕ → ℕ // f = Numerics.«mixE»} := ⟨_, rfl⟩
@[irreducible] def «mixE» : ℕ → ℕ → ℕ → ℕ := mixE_w.1

-- Left out here: 20 repetitive declarations (mixE_eq, PhiE_w, PhiE, …, mixo_w).
@[irreducible] def «mixo» : ℕ → ℕ → ℕ := mixo_w.1
theorem mixo_eq («o» : ℕ) («p» : ℕ) : «mixo» «o» «p» = (let «q» : ℕ := (if ((«o» % (5 : ℕ)) < (2 : ℕ)) then (CP.«cropy» (0 : ℕ) «p») else (if ((«o» % (5 : ℕ)) = (2 : ℕ)) then (0 : ℕ) else (CP.«cropy» (2 : ℕ) «p»))); ((((CP.«TabE» «p») + (CP.«TabE» (if («o» < (10 : ℕ)) then («q» % (1048576 : ℕ)) else (if («o» < (15 : ℕ)) then (0 : ℕ) else («q» / (32 : ℕ)))))) + (1099511627776 : ℕ)) - ((CP.«TabE» (if («o» < (10 : ℕ)) then («p» % (1048576 : ℕ)) else (if («o» < (15 : ℕ)) then (0 : ℕ) else («p» / (32 : ℕ))))) + (CP.«TabE» «q»)))) := by delta CP.«TabE» CP.«cropy» CP.«mixo»; rewrite [TabE_w.2, cropy_w.2, mixo_w.2]; rfl
opaque offset_w : {f : ℕ → ℕ // f = Numerics.«offset»} := ⟨_, rfl⟩
@[irreducible] def «offset» : ℕ → ℕ := offset_w.1
theorem offset_eq («i» : ℕ) : «offset» «i» = ((if (CP.«sd» = (1 : ℕ)) then «i» else (min (max «i» (1 : ℕ)) (3 : ℕ)))) := by delta CP.«offset» CP.«sd»; rewrite [offset_w.2, sd_w.2]; rfl
opaque auxI_w : {f : ℕ → ℕ → ℕ → ℕ → ℕ // f = Numerics.«auxI»} := ⟨_, rfl⟩
@[irreducible] def «auxI» : ℕ → ℕ → ℕ → ℕ → ℕ := auxI_w.1

-- Left out here: 25 repetitive declarations (auxI_eq, AuxT_w, AuxT, …, auxsame_w).
@[irreducible] def «auxsame» : ℕ → ℕ → ℕ → ℕ → ℕ → ℕ := auxsame_w.1

-- Left out here: 9 repetitive declarations (auxsame_eq, a_cls, a_band, …, tailH_w).
@[irreducible] def «tailH» : ℕ → ℝ := tailH_w.1
opaque tailT_w : {f : ℕ → ℕ → ℕ → ℝ // f = Numerics.«tailT»} := ⟨_, rfl⟩
@[irreducible] def «tailT» : ℕ → ℕ → ℕ → ℝ := tailT_w.1
opaque tailG_w : {f : ℕ → ℕ → ℕ → ℝ // f = Numerics.«tailG»} := ⟨_, rfl⟩
@[irreducible] def «tailG» : ℕ → ℕ → ℕ → ℝ := tailG_w.1
theorem tailG_eq («a» : ℕ) («b» : ℕ) («p» : ℕ) : «tailG» «a» «b» «p» = (((Nat.cast (CP.«prate» (4 : ℕ) (((4 : ℕ) * («a» + (1 : ℕ))) + («b» + (1 : ℕ))) «p») : ℝ) * ((Real.exp (∑ «i» ∈ Finset.range (2 : ℕ), (∑ «j» ∈ Finset.range (2 : ℕ), ((Nat.cast ((if («i» = «a») then (1 : ℕ) else (2 : ℕ)) * (if («j» = «b») then (1 : ℕ) else (2 : ℕ))) : ℝ) * ((CP.«tailH» (CP.«sub» (4 : ℕ) (3 : ℕ) («i» + (8 : ℕ)) («j» + (8 : ℕ)) «p»)) - (CP.«tailH» (CP.«sub» (4 : ℕ) (3 : ℕ) («i» + (8 : ℕ)) («j» + (8 : ℕ)) (CP.«tog» «p» (((4 : ℕ) * («a» + (1 : ℕ))) + («b» + (1 : ℕ))))))))))) - (1 : ℝ)))) := …  -- left out, as it's much like another proof
opaque tailF_w : {f : ℕ → ℝ // f = Numerics.«tailF»} := ⟨_, rfl⟩
@[irreducible] def «tailF» : ℕ → ℝ := tailF_w.1

-- Left out here: 30 repetitive declarations (tailF_eq, Kap_w, Kap, …, tet_w).
@[irreducible] def «tet» : ℕ → ℕ → ℕ → ℕ := tet_w.1
opaque Pred_w : {f : ℕ → ℕ // f = Numerics.«Pred»} := ⟨_, rfl⟩
@[irreducible] def «Pred» : ℕ → ℕ := Pred_w.1
opaque cellY_w : {f : ℕ → ℕ → ℕ // f = Numerics.«cellY»} := ⟨_, rfl⟩
@[irreducible] def «cellY» : ℕ → ℕ → ℕ := cellY_w.1
opaque cellW_w : {f : ℕ → ℝ // f = Numerics.«cellW»} := ⟨_, rfl⟩
@[irreducible] def «cellW» : ℕ → ℝ := cellW_w.1
opaque AuxM_w : {f : ℕ → ℕ // f = Numerics.«AuxM»} := ⟨_, rfl⟩
@[irreducible] def «AuxM» : ℕ → ℕ := AuxM_w.1
theorem AuxM_eq («i» : ℕ) : «AuxM» «i» = (let «w» : ℕ := (CP.«Aux» («i» / (4 : ℕ))); (if ((«i» % (4 : ℕ)) = (3 : ℕ)) then («w» % (16777216 : ℕ)) else ((((16777216 : ℕ) + (((«w» / (17592186044416 : ℕ)) + (1 : ℕ)) - (1 : ℕ))) / ((«w» / (17592186044416 : ℕ)) + (1 : ℕ))) * (((«w» / (16777216 : ℕ)) % (1048576 : ℕ)) ^ («i» % (4 : ℕ)))))) := by delta CP.«Aux» CP.«AuxM»; rewrite [Aux_w.2, AuxM_w.2]; rfl
opaque Mom_w : {f : ℕ → ℕ // f = Numerics.«Mom»} := ⟨_, rfl⟩
@[irreducible] def «Mom» : ℕ → ℕ := Mom_w.1
theorem Mom_eq («i» : ℕ) : «Mom» «i» = ((∑ «o» ∈ Finset.range (10 : ℕ), (CP.«AuxM» (((4 : ℕ) * (if («i» < (4194304 : ℕ)) then (CP.«auxin» «o» ((32 : ℕ) * ((«i» / (4 : ℕ)) % (1048576 : ℕ)))) else (CP.«auxin» («o» + (15 : ℕ)) ((«i» / (4 : ℕ)) % (1048576 : ℕ))))) + («i» % (4 : ℕ)))))) := by delta CP.«AuxM» CP.«Mom» CP.«auxin»; rewrite [AuxM_w.2, Mom_w.2, auxin_w.2]; rfl
opaque outside_w : {f : ℕ → ℕ → ℕ → ℕ → ℕ // f = Numerics.«outside»} := ⟨_, rfl⟩
@[irreducible] def «outside» : ℕ → ℕ → ℕ → ℕ → ℕ := outside_w.1

-- Left out here: 32 repetitive declarations (outside_eq, outside2_w, outside2, …, mixF_w).
@[irreducible] def «mixF» : ℕ → ℕ → ℕ → ℕ := mixF_w.1
theorem mixF_eq («a» : ℕ) («b» : ℕ) («p» : ℕ) : «mixF» «a» «b» «p» = (let «q» : ℕ := (CP.«cropy» «b» «p»); ((((CP.«TabF» «p») + (CP.«TabF» (CP.«cropx» «a» «q»))) + (1099511627776 : ℕ)) - ((CP.«TabF» (CP.«cropx» «a» «p»)) + (CP.«TabF» «q»)))) := …  -- left out, as it's much like another proof
opaque Both_w : {f : ℕ → ℕ // f = Numerics.«Both»} := ⟨_, rfl⟩
@[irreducible] def «Both» : ℕ → ℕ := Both_w.1
opaque keff_w : {f : ℕ → ℕ → ℕ → ℝ // f = Numerics.«keff»} := ⟨_, rfl⟩
@[irreducible] def «keff» : ℕ → ℕ → ℕ → ℝ := keff_w.1
theorem keff_eq («n» : ℕ) («k» : ℕ) («c» : ℕ) : «keff» «n» «k» «c» = ((((Nat.cast ((CP.«Kap» (((256 : ℕ) * «n») + «k»)) - «c») : ℝ) + (CP.«sg» * (((Nat.cast (CP.«Yo» «n») : ℝ)) - (Nat.cast (CP.«Yo» ((«n» + (1 : ℕ)) - ((2 : ℕ) * (CP.«Dies» «k»)))) : ℝ)))) / (16777216 : ℝ))) := …  -- left out, as it's much like another proof
opaque kcost_w : {f : ℕ → ℕ → ℕ → ℝ // f = Numerics.«kcost»} := ⟨_, rfl⟩
@[irreducible] def «kcost» : ℕ → ℕ → ℕ → ℝ := kcost_w.1
theorem kcost_eq («n» : ℕ) («k» : ℕ) («c» : ℕ) : «kcost» «n» «k» «c» = (let «x» : ℝ := (if ((CP.«Cc» (CP.«Cls» (CP.«krep» «k»))) = (0 : ℕ)) then (0 : ℝ) else (CP.«keff» «n» (CP.«Cls» (CP.«krep» «k»)) «c»)); ((((Nat.cast (((CP.«AuxK» «k») / (16777216 : ℕ)) % (1048576 : ℕ)) : ℝ) / (65536 : ℝ)) * «x») + (((Nat.cast (((CP.«AuxK» «k») / (17592186044416 : ℕ)) + (1 : ℕ)) : ℝ) / (16 : ℝ)) * («x» * «x»)))) := …  -- left out, as it's much like another proof
opaque cheap_w : {f : ℕ → ℕ → ℕ → ℕ // f = Numerics.«cheap»} := ⟨_, rfl⟩
@[irreducible] def «cheap» : ℕ → ℕ → ℕ → ℕ := cheap_w.1
theorem cheap_eq («n» : ℕ) («k» : ℕ) («w» : ℕ) : «cheap» «n» «k» «w» = ((if (((CP.«kcost» «n» «k» («w» % (16777216 : ℕ))) * (16777216 : ℝ)) ≤ (Nat.cast ((CP.«Cc» (CP.«Cls» (CP.«krep» «k»))) * ((«w» / (16777216 : ℕ)) % (4294967296 : ℕ))) : ℝ)) then (1 : ℕ) else (0 : ℕ))) := …  -- left out, as it's much like another proof
opaque Theta_w : {f : ℕ → ℕ // f = Numerics.«Theta»} := ⟨_, rfl⟩
@[irreducible] def «Theta» : ℕ → ℕ := Theta_w.1
opaque Qmix_w : {f : ℕ → ℕ // f = Numerics.«Qmix»} := ⟨_, rfl⟩
@[irreducible] def «Qmix» : ℕ → ℕ := Qmix_w.1
theorem Qmix_eq («i» : ℕ) : «Qmix» «i» = (let «k» : ℕ := («i» / (24 : ℕ)); let «j» : ℕ := («i» % (24 : ℕ)); (if (((((«k» / (32768 : ℕ)) % (32 : ℕ)) - (9 : ℕ)) > («k» % (32 : ℕ))) ∨ (((«k» / (32768 : ℕ)) % (32 : ℕ)) < («k» % (32 : ℕ)))) then (0 : ℕ) else ((((((CP.«Qa» «j») * (17179869184 : ℕ)) + (1099511627776 : ℕ)) + (CP.«Qq» ((((«k» / (32768 : ℕ)) % (32 : ℕ)) * (24 : ℕ)) + «j»))) + (CP.«Qq» (((«k» % (32 : ℕ)) * (24 : ℕ)) + «j»))) - ((CP.«Qq» ((((«k» / (1024 : ℕ)) % (32 : ℕ)) * (24 : ℕ)) + «j»)) + (CP.«Qq» ((((«k» / (32 : ℕ)) % (32 : ℕ)) * (24 : ℕ)) + «j»)))))) := by delta CP.«Qa» CP.«Qmix» CP.«Qq»; rewrite [Qa_w.2, Qmix_w.2, Qq_w.2]; rfl
opaque certs_w : {f : ℕ → ℕ → ℕ → ℕ → ℕ → ℕ → ℕ → ℕ → ℕ → ℕ // f = Numerics.«certs»} := ⟨_, rfl⟩
@[irreducible] def «certs» : ℕ → ℕ → ℕ → ℕ → ℕ → ℕ → ℕ → ℕ → ℕ → ℕ := certs_w.1

-- Left out here: 10 repetitive declarations (certs_eq, cert5_w, cert5, …, locC_w).
@[irreducible] def «locC» : ℕ → ℕ → ℝ := locC_w.1
opaque locT_w : {f : ℕ → ℕ → ℕ → ℝ // f = Numerics.«locT»} := ⟨_, rfl⟩
@[irreducible] def «locT» : ℕ → ℕ → ℕ → ℝ := locT_w.1
opaque cuts_w : {f : ℕ // f = Numerics.«cuts»} := ⟨_, rfl⟩
@[irreducible] def «cuts» : ℕ := cuts_w.1

-- Left out here: 17 repetitive declarations (cutN_w, cutN, cutV_w, …, RowB_w).
@[irreducible] def «RowB» : ℕ → ℕ → ℝ := RowB_w.1

-- Left out here: 13 repetitive declarations (RowB_eq, depth_w, depth, …, Rate_eq).
theorem a_tail [Ok] : ((CP.«tailH» (0 : ℕ)) = (0 : ℝ)) := by delta CP.«tailH»; rewrite [tailH_w.2]; /-> ⊢ Numerics.tailH 0 = 0 -/ exact Ok.out.2.2.2.2.2.2.2.2.2.2.1

-- Left out here: 19 repetitive declarations (a_tail0, a_tail1, a_tail2, …, a_cell).
opaque column_w : {f : ℕ → ℕ → ℕ → ℕ → ℕ → ℕ → ℕ → ℕ → ℕ → ℕ → ℕ → ℕ → ℕ → ℕ → ℕ → ℕ → ℕ → ℕ → ℕ → ℕ → ℕ → ℕ → ℕ → ℕ → ℕ → ℕ → ℕ → ℕ → ℕ → ℕ → ℕ → ℕ → ℕ → ℕ // f = Numerics.«column»} := ⟨_, rfl⟩
@[irreducible] def «column» : ℕ → ℕ → ℕ → ℕ → ℕ → ℕ → ℕ → ℕ → ℕ → ℕ → ℕ → ℕ → ℕ → ℕ → ℕ → ℕ → ℕ → ℕ → ℕ → ℕ → ℕ → ℕ → ℕ → ℕ → ℕ → ℕ → ℕ → ℕ → ℕ → ℕ → ℕ → ℕ → ℕ → ℕ := column_w.1
theorem column_eq («j» : ℕ) («c0» : ℕ) («c1» : ℕ) («c2» : ℕ) («c3» : ℕ) («c4» : ℕ) («c5» : ℕ) («c6» : ℕ) («c7» : ℕ) («c8» : ℕ) («c9» : ℕ) («c10» : ℕ) («c11» : ℕ) («c12» : ℕ) («c13» : ℕ) («c14» : ℕ) («c15» : ℕ) («c16» : ℕ) («c17» : ℕ) («c18» : ℕ) («c19» : ℕ) («c20» : ℕ) («c21» : ℕ) («c22» : ℕ) … (the rest restates the numerics in Lean)
opaque ncol_w : {f : ℕ → ℕ → ℕ → ℕ → ℕ → ℕ → ℕ → ℕ → ℕ → ℕ → ℕ → ℕ → ℕ → ℕ → ℕ → ℕ → ℕ → ℕ → ℕ → ℕ → ℕ → ℕ → ℕ → ℕ → ℕ → ℕ → ℕ → ℕ → ℕ → ℕ → ℕ → ℕ → ℕ → ℕ → ℕ // f = Numerics.«ncol»} := ⟨_, rfl⟩
@[irreducible] def «ncol» : ℕ → ℕ → ℕ → ℕ → ℕ → ℕ → ℕ → ℕ → ℕ → ℕ → ℕ → ℕ → ℕ → ℕ → ℕ → ℕ → ℕ → ℕ → ℕ → ℕ → ℕ → ℕ → ℕ → ℕ → ℕ → ℕ → ℕ → ℕ → ℕ → ℕ → ℕ → ℕ → ℕ → ℕ → ℕ := ncol_w.1

-- Left out here: 11 repetitive declarations (ncol_eq, Place_w, Place, …, moved_w).
@[irreducible] def «moved» : ℕ → ℕ → ℕ → ℕ → ℕ := moved_w.1
theorem moved_eq («g» : ℕ) («e» : ℕ) («lo» : ℕ) («hi» : ℕ) : «moved» «g» «e» «lo» «hi» = ((if («g» = (521 : ℕ)) then (if («e» = (0 : ℕ)) then «lo» else «hi») else ((CP.«word» (((2 : ℕ) * «g») + «e») «lo») + (if («hi» = (0 : ℕ)) then (0 : ℕ) else (CP.«word» ((((2 : ℕ) * «g») + «e») + (512 : ℕ)) «hi»))))) := by delta CP.«moved» CP.«word»; rewrite [moved_w.2, word_w.2]; rfl
opaque place_w : {f : ℕ → ℕ → ℕ → ℕ → ℕ → ℕ → ℕ // f = Numerics.«place»} := ⟨_, rfl⟩
@[irreducible] def «place» : ℕ → ℕ → ℕ → ℕ → ℕ → ℕ → ℕ := place_w.1

-- Left out here: 23 repetitive declarations (place_eq, Top_w, Top, …, quick_w).
@[irreducible] def «quick» : ℕ → ℕ → ℕ → ℕ → ℕ → ℕ := quick_w.1
theorem quick_eq («lo» : ℕ) («hi» : ℕ) («top» : ℕ) («s» : ℕ) («p» : ℕ) : «quick» «lo» «hi» «top» «s» «p» = (let «b» : ℕ := (CP.«P2» ((((8 : ℕ) * (((«s» / (32 : ℕ)) % (32 : ℕ)) - (1 : ℕ))) + ((«s» % (32 : ℕ)) - (1 : ℕ))) % (64 : ℕ))); let «w» : ℕ := (if («s» < (32 : ℕ)) then ((«lo» % (72057594037927936 : ℕ)) * (256 : ℕ)) else «lo»); (if ((«hi» ≠ (0 : ℕ)) ∨ (((288 : ℕ) ≤ «s») ∨ (((9 : ℕ) ≤ («s» % (32 : ℕ))) ∨ (((«s» < (32 : ℕ)) ∧ ((72057594037927936 : ℕ) ≤ «lo»)) ∨ (((«s» % (32 : ℕ)) = (0 : ℕ)) ∧ ((268435456 : ℕ) ≤ «top»)))))) then (0 : ℕ) else (((if ((«s» % (32 : ℕ)) = (0 : ℕ)) then ((2 : ℕ) * «w») else «w») + («b» * ((1 : ℕ) - («p» % (2 : ℕ))))) - («b» * («p» % (2 : ℕ)))))) := by delta CP.«P2» CP.«quick»; rewrite [P2_w.2, quick_w.2]; rfl

end CP
end
end

section -- A.Dgain

noncomputable section
namespace CP
opaque along0_w : {f : ℕ → ℕ → ℕ // f = Numerics.«along0»} := ⟨_, rfl⟩
@[irreducible] def «along0» : ℕ → ℕ → ℕ := along0_w.1
opaque sbox_w : {f : ℕ → ℕ → ℕ → ℕ → ℕ → ℕ → ℕ → ℕ → ℕ → ℕ → ℕ → ℕ → ℕ → ℕ → ℕ → ℕ → ℕ → ℕ → ℕ → ℕ → ℕ → ℕ → ℕ → ℕ → ℕ → ℕ → ℕ → ℕ → ℕ → ℕ → ℕ → ℕ → ℕ → ℕ // f = Numerics.«sbox»} := ⟨_, rfl⟩
@[irreducible] def «sbox» : ℕ → ℕ → ℕ → ℕ → ℕ → ℕ → ℕ → ℕ → ℕ → ℕ → ℕ → ℕ → ℕ → ℕ → ℕ → ℕ → ℕ → ℕ → ℕ → ℕ → ℕ → ℕ → ℕ → ℕ → ℕ → ℕ → ℕ → ℕ → ℕ → ℕ → ℕ → ℕ → ℕ → ℕ := sbox_w.1
opaque sgain_w : {f : ℕ → ℕ → ℕ → ℕ → ℕ → ℕ → ℕ → ℕ → ℕ → ℕ → ℕ → ℕ → ℕ → ℕ → ℕ → ℕ → ℕ → ℕ → ℕ → ℕ → ℕ → ℕ → ℕ → ℕ → ℕ → ℕ → ℕ → ℕ → ℕ → ℕ → ℕ → ℕ → ℕ → ℕ → ℕ // f = Numerics.«sgain»} := ⟨_, rfl⟩
@[irreducible] def «sgain» : ℕ → ℕ → ℕ → ℕ → ℕ → ℕ → ℕ → ℕ → ℕ → ℕ → ℕ → ℕ → ℕ → ℕ → ℕ → ℕ → ℕ → ℕ → ℕ → ℕ → ℕ → ℕ → ℕ → ℕ → ℕ → ℕ → ℕ → ℕ → ℕ → ℕ → ℕ → ℕ → ℕ → ℕ → ℕ := sgain_w.1
opaque six_w : {f : ℕ → ℕ → ℕ → ℕ → ℕ // f = Numerics.«six»} := ⟨_, rfl⟩
@[irreducible] def «six» : ℕ → ℕ → ℕ → ℕ → ℕ := six_w.1
opaque gain_w : {f : ℕ → ℕ → ℕ → ℕ → ℕ // f = Numerics.«gain»} := ⟨_, rfl⟩
@[irreducible] def «gain» : ℕ → ℕ → ℕ → ℕ → ℕ := gain_w.1
opaque frame_w : {f : ℕ → ℕ → ℕ → ℕ → ℕ → ℕ // f = Numerics.«frame»} := ⟨_, rfl⟩
@[irreducible] def «frame» : ℕ → ℕ → ℕ → ℕ → ℕ → ℕ := frame_w.1

-- Left out here: 13 repetitive declarations (fetch_w, fetch, fetchboth_w, …, inbox_eq).
opaque boxok_w : {f : ℕ → ℕ → ℕ → ℕ → ℕ → ℕ → ℕ → ℕ → ℕ → ℕ → ℕ → ℕ → ℕ → ℕ → ℕ → ℕ → ℕ → ℕ → ℕ → ℕ → ℕ → ℕ → ℕ → ℕ → ℕ → ℕ → ℕ → ℕ → ℕ → ℕ → ℕ → ℕ → ℕ → ℕ → ℕ // f = Numerics.«boxok»} := ⟨_, rfl⟩
@[irreducible] def «boxok» : ℕ → ℕ → ℕ → ℕ → ℕ → ℕ → ℕ → ℕ → ℕ → ℕ → ℕ → ℕ → ℕ → ℕ → ℕ → ℕ → ℕ → ℕ → ℕ → ℕ → ℕ → ℕ → ℕ → ℕ → ℕ → ℕ → ℕ → ℕ → ℕ → ℕ → ℕ → ℕ → ℕ → ℕ → ℕ := boxok_w.1
theorem boxok_eq («b» : ℕ) («s» : ℕ) («c0» : ℕ) («c1» : ℕ) («c2» : ℕ) («c3» : ℕ) («c4» : ℕ) («c5» : ℕ) («c6» : ℕ) («c7» : ℕ) («c8» : ℕ) («c9» : ℕ) («c10» : ℕ) («c11» : ℕ) («c12» : ℕ) («c13» : ℕ) («c14» : ℕ) («c15» : ℕ) («c16» : ℕ) («c17» : ℕ) («c18» : ℕ) («c19» : ℕ) («c20» : ℕ) («c21» : ℕ) («c22» : … (the rest restates the numerics in Lean)
opaque svalE_w : {f : ℕ → ℕ → ℕ → ℕ → ℕ → ℕ → ℕ → ℕ → ℕ → ℕ → ℕ → ℕ → ℕ → ℕ → ℕ → ℕ → ℕ → ℕ → ℕ → ℕ → ℕ → ℕ → ℕ → ℕ → ℕ → ℕ → ℕ → ℕ → ℕ → ℕ → ℕ → ℕ → ℕ → ℕ → ℕ // f = Numerics.«svalE»} := ⟨_, rfl⟩
@[irreducible] def «svalE» : ℕ → ℕ → ℕ → ℕ → ℕ → ℕ → ℕ → ℕ → ℕ → ℕ → ℕ → ℕ → ℕ → ℕ → ℕ → ℕ → ℕ → ℕ → ℕ → ℕ → ℕ → ℕ → ℕ → ℕ → ℕ → ℕ → ℕ → ℕ → ℕ → ℕ → ℕ → ℕ → ℕ → ℕ → ℕ := svalE_w.1
theorem svalE_eq («b» : ℕ) («s» : ℕ) («c0» : ℕ) («c1» : ℕ) («c2» : ℕ) («c3» : ℕ) («c4» : ℕ) («c5» : ℕ) («c6» : ℕ) («c7» : ℕ) («c8» : ℕ) («c9» : ℕ) («c10» : ℕ) («c11» : ℕ) («c12» : ℕ) («c13» : ℕ) («c14» : ℕ) («c15» : ℕ) («c16» : ℕ) («c17» : ℕ) («c18» : ℕ) («c19» : ℕ) («c20» : ℕ) («c21» : ℕ) («c22» : … (the rest restates the numerics in Lean)
opaque svalF_w : {f : ℕ → ℕ → ℕ → ℕ → ℕ → ℕ → ℕ → ℕ → ℕ → ℕ → ℕ → ℕ → ℕ → ℕ → ℕ → ℕ → ℕ → ℕ → ℕ → ℕ → ℕ → ℕ → ℕ → ℕ → ℕ → ℕ → ℕ → ℕ → ℕ → ℕ → ℕ → ℕ → ℕ → ℕ → ℕ // f = Numerics.«svalF»} := ⟨_, rfl⟩
@[irreducible] def «svalF» : ℕ → ℕ → ℕ → ℕ → ℕ → ℕ → ℕ → ℕ → ℕ → ℕ → ℕ → ℕ → ℕ → ℕ → ℕ → ℕ → ℕ → ℕ → ℕ → ℕ → ℕ → ℕ → ℕ → ℕ → ℕ → ℕ → ℕ → ℕ → ℕ → ℕ → ℕ → ℕ → ℕ → ℕ → ℕ := svalF_w.1
theorem svalF_eq («b» : ℕ) («s» : ℕ) («c0» : ℕ) («c1» : ℕ) («c2» : ℕ) («c3» : ℕ) («c4» : ℕ) («c5» : ℕ) («c6» : ℕ) («c7» : ℕ) («c8» : ℕ) («c9» : ℕ) («c10» : ℕ) («c11» : ℕ) («c12» : ℕ) («c13» : ℕ) («c14» : ℕ) («c15» : ℕ) («c16» : ℕ) («c17» : ℕ) («c18» : ℕ) («c19» : ℕ) («c20» : ℕ) («c21» : ℕ) («c22» : … (the rest restates the numerics in Lean)
opaque sterm_w : {f : ℕ → ℕ → ℕ → ℕ → ℕ → ℕ → ℕ → ℕ → ℕ → ℕ → ℕ → ℕ → ℕ → ℕ → ℕ → ℕ → ℕ → ℕ → ℕ → ℕ → ℕ → ℕ → ℕ → ℕ → ℕ → ℕ → ℕ → ℕ → ℕ → ℕ → ℕ → ℕ → ℕ → ℕ → ℕ → ℕ // f = Numerics.«sterm»} := ⟨_, rfl⟩
@[irreducible] def «sterm» : ℕ → ℕ → ℕ → ℕ → ℕ → ℕ → ℕ → ℕ → ℕ → ℕ → ℕ → ℕ → ℕ → ℕ → ℕ → ℕ → ℕ → ℕ → ℕ → ℕ → ℕ → ℕ → ℕ → ℕ → ℕ → ℕ → ℕ → ℕ → ℕ → ℕ → ℕ → ℕ → ℕ → ℕ → ℕ → ℕ := sterm_w.1

-- Left out here: 44 repetitive declarations (sterm_eq, spat_w, spat, …, bterm_w).
@[irreducible] def «bterm» : ℕ → ℕ → ℕ → ℕ → ℕ → ℕ := bterm_w.1
theorem bterm_eq («y» : ℕ) («n» : ℕ) («l» : ℕ) («h» : ℕ) («u» : ℕ) : «bterm» «y» «n» «l» «h» «u» = (let «w» : ℕ := (if («l» < (1099511627776 : ℕ)) then (1 : ℕ) else (if («l» < (281474976710656 : ℕ)) then (2 : ℕ) else (if («l» < (72057594037927936 : ℕ)) then (3 : ℕ) else (4 : ℕ)))); let «s0» : ℕ := … (the rest restates the numerics in Lean)
opaque bgain_w : {f : ℕ → ℕ → ℕ → ℕ → ℕ // f = Numerics.«bgain»} := ⟨_, rfl⟩
@[irreducible] def «bgain» : ℕ → ℕ → ℕ → ℕ → ℕ := bgain_w.1
theorem bgain_eq («n» : ℕ) («l» : ℕ) («h» : ℕ) («u» : ℕ) : «bgain» «n» «l» «h» «u» = (let «w» : ℕ := (if («l» < (1099511627776 : ℕ)) then (1 : ℕ) else (if («l» < (281474976710656 : ℕ)) then (2 : ℕ) else (if («l» < (72057594037927936 : ℕ)) then (3 : ℕ) else (4 : ℕ)))); let «s0» : ℕ := ((((((((«l» % … (the rest restates the numerics in Lean)
opaque oterm_w : {f : ℕ → ℕ → ℕ → ℕ → ℕ → ℕ // f = Numerics.«oterm»} := ⟨_, rfl⟩
@[irreducible] def «oterm» : ℕ → ℕ → ℕ → ℕ → ℕ → ℕ := oterm_w.1
theorem oterm_eq («y» : ℕ) («n» : ℕ) («s» : ℕ) («lo» : ℕ) («hi» : ℕ) : «oterm» «y» «n» «s» «lo» «hi» = ((CP.«sterm» «y» «n» «s» (CP.«byte» «lo» «hi» (0 : ℕ)) (CP.«byte» «lo» «hi» (1 : ℕ)) (CP.«byte» «lo» «hi» (2 : ℕ)) (CP.«byte» «lo» «hi» (3 : ℕ)) (CP.«byte» «lo» «hi» (4 : ℕ)) (CP.«byte» «lo» «hi» … (the rest restates the numerics in Lean)
opaque ogain_w : {f : ℕ → ℕ → ℕ → ℕ → ℕ // f = Numerics.«ogain»} := ⟨_, rfl⟩
@[irreducible] def «ogain» : ℕ → ℕ → ℕ → ℕ → ℕ := ogain_w.1
theorem ogain_eq («n» : ℕ) («s» : ℕ) («lo» : ℕ) («hi» : ℕ) : «ogain» «n» «s» «lo» «hi» = ((min (CP.«sgain» «n» «s» (CP.«byte» «lo» «hi» (0 : ℕ)) (CP.«byte» «lo» «hi» (1 : ℕ)) (CP.«byte» «lo» «hi» (2 : ℕ)) (CP.«byte» «lo» «hi» (3 : ℕ)) (CP.«byte» «lo» «hi» (4 : ℕ)) (CP.«byte» «lo» «hi» (5 : ℕ)) … (the rest restates the numerics in Lean)
opaque fterm_w : {f : ℕ → ℕ → ℕ → ℕ → ℕ → ℕ → ℕ → ℕ // f = Numerics.«fterm»} := ⟨_, rfl⟩
@[irreducible] def «fterm» : ℕ → ℕ → ℕ → ℕ → ℕ → ℕ → ℕ → ℕ := fterm_w.1
theorem fterm_eq («y» : ℕ) («n» : ℕ) («lo» : ℕ) («hi» : ℕ) («top» : ℕ) («s» : ℕ) («p» : ℕ) : «fterm» «y» «n» «lo» «hi» «top» «s» «p» = (let «u0» : ℕ := (CP.«quick» «lo» «hi» «top» «s» «p»); let «rb» : ℕ := (CP.«P2» (((4 : ℕ) * ((«s» % (32 : ℕ)) - (1 : ℕ))) % (64 : ℕ))); let «t0» : ℕ := (((if ((«s» … (the rest restates the numerics in Lean)
opaque fgain_w : {f : ℕ → ℕ → ℕ → ℕ → ℕ → ℕ → ℕ // f = Numerics.«fgain»} := ⟨_, rfl⟩
@[irreducible] def «fgain» : ℕ → ℕ → ℕ → ℕ → ℕ → ℕ → ℕ := fgain_w.1
theorem fgain_eq («n» : ℕ) («lo» : ℕ) («hi» : ℕ) («top» : ℕ) («s» : ℕ) («p» : ℕ) : «fgain» «n» «lo» «hi» «top» «s» «p» = (let «u0» : ℕ := (CP.«quick» «lo» «hi» «top» «s» «p»); let «rb» : ℕ := (CP.«P2» (((4 : ℕ) * ((«s» % (32 : ℕ)) - (1 : ℕ))) % (64 : ℕ))); let «t0» : ℕ := (((if ((«s» % (32 : ℕ)) = … (the rest restates the numerics in Lean)
opaque lcol_w : {f : ℕ → ℕ → ℕ → ℕ → ℕ → ℕ → ℕ → ℕ → ℕ // f = Numerics.«lcol»} := ⟨_, rfl⟩
@[irreducible] def «lcol» : ℕ → ℕ → ℕ → ℕ → ℕ → ℕ → ℕ → ℕ → ℕ := lcol_w.1
theorem lcol_eq («y» : ℕ) («n» : ℕ) («lo» : ℕ) («hi» : ℕ) («top» : ℕ) («j» : ℕ) («v0» : ℕ) («m0» : ℕ) : «lcol» «y» «n» «lo» «hi» «top» «j» «v0» «m0» = (let «v» : ℕ := «v0»; let «m» : ℕ := «m0»; let «one» («s» : ℕ) («k» : ℕ) : ℕ := (let «p» : ℕ := (CP.«Dies» «k»); ((CP.«Cc» «k») * (CP.«fterm» «y» … (the rest restates the numerics in Lean)
opaque fsum_w : {f : ℕ → ℕ → ℕ → ℕ → ℕ → ℕ // f = Numerics.«fsum»} := ⟨_, rfl⟩
@[irreducible] def «fsum» : ℕ → ℕ → ℕ → ℕ → ℕ → ℕ := fsum_w.1
theorem fsum_eq («y» : ℕ) («n» : ℕ) («lo» : ℕ) («hi» : ℕ) («top» : ℕ) : «fsum» «y» «n» «lo» «hi» «top» = (let «col» («j» : ℕ) («v» : ℕ) : ℕ := ((if («v» = (0 : ℕ)) then (0 : ℕ) else (CP.«lcol» «y» «n» «lo» «hi» «top» «j» «v» (0 : ℕ)))); (∑ «j» ∈ Finset.range (17 : ℕ), («col» «j» (CP.«triple» «lo» «hi» «j»)))) := by delta CP.«fsum» CP.«lcol» CP.«triple»; rewrite [fsum_w.2, lcol_w.2, triple_w.2]; rfl
opaque skind_w : {f : ℕ → ℕ → ℕ → ℕ → ℕ → ℕ → ℕ → ℕ → ℕ → ℕ → ℕ → ℕ → ℕ → ℕ → ℕ → ℕ → ℕ → ℕ → ℕ → ℕ → ℕ → ℕ → ℕ → ℕ → ℕ → ℕ → ℕ → ℕ → ℕ → ℕ → ℕ → ℕ → ℕ → ℕ → ℕ // f = Numerics.«skind»} := ⟨_, rfl⟩
@[irreducible] def «skind» : ℕ → ℕ → ℕ → ℕ → ℕ → ℕ → ℕ → ℕ → ℕ → ℕ → ℕ → ℕ → ℕ → ℕ → ℕ → ℕ → ℕ → ℕ → ℕ → ℕ → ℕ → ℕ → ℕ → ℕ → ℕ → ℕ → ℕ → ℕ → ℕ → ℕ → ℕ → ℕ → ℕ → ℕ → ℕ := skind_w.1
theorem skind_eq («x» : ℕ) («y» : ℕ) («c0» : ℕ) («c1» : ℕ) («c2» : ℕ) («c3» : ℕ) («c4» : ℕ) («c5» : ℕ) («c6» : ℕ) («c7» : ℕ) («c8» : ℕ) («c9» : ℕ) («c10» : ℕ) («c11» : ℕ) («c12» : ℕ) («c13» : ℕ) («c14» : ℕ) («c15» : ℕ) («c16» : ℕ) («c17» : ℕ) («c18» : ℕ) («c19» : ℕ) («c20» : ℕ) («c21» : ℕ) («c22» : … (the rest restates the numerics in Lean)
opaque ssum_w : {f : ℕ → ℕ → ℕ → ℕ → ℕ → ℕ → ℕ → ℕ → ℕ → ℕ → ℕ → ℕ → ℕ → ℕ → ℕ → ℕ → ℕ → ℕ → ℕ → ℕ → ℕ → ℕ → ℕ → ℕ → ℕ → ℕ → ℕ → ℕ → ℕ → ℕ → ℕ → ℕ → ℕ → ℕ → ℕ → ℕ // f = Numerics.«ssum»} := ⟨_, rfl⟩
@[irreducible] def «ssum» : ℕ → ℕ → ℕ → ℕ → ℕ → ℕ → ℕ → ℕ → ℕ → ℕ → ℕ → ℕ → ℕ → ℕ → ℕ → ℕ → ℕ → ℕ → ℕ → ℕ → ℕ → ℕ → ℕ → ℕ → ℕ → ℕ → ℕ → ℕ → ℕ → ℕ → ℕ → ℕ → ℕ → ℕ → ℕ → ℕ := ssum_w.1

-- Left out here: 14 repetitive declarations (ssum_eq, CellT_w, CellT, …, states_w).
@[irreducible] def «states» : ℕ := states_w.1
opaque flow_w : {f : ℕ → ℕ // f = Numerics.«flow»} := ⟨_, rfl⟩
@[irreducible] def «flow» : ℕ → ℕ := flow_w.1
opaque rest_w : {f : ℕ → ℕ // f = Numerics.«rest»} := ⟨_, rfl⟩
@[irreducible] def «rest» : ℕ → ℕ := rest_w.1
opaque dead_w : {f : ℕ // f = Numerics.«dead»} := ⟨_, rfl⟩
@[irreducible] def «dead» : ℕ := dead_w.1

-- Left out here: 14 repetitive declarations (Row_w, Row, orient_w, …, mterm_w).
@[irreducible] def «mterm» : Chance.Draw → ℕ → ℕ → ℕ → ℕ → ℕ := mterm_w.1
theorem mterm_eq («d» : Chance.Draw) («g» : ℕ) («lo» : ℕ) («s» : ℕ) («p» : ℕ) : «mterm» «d» «g» «lo» «s» «p» = ((if (((«g» = (521 : ℕ)) ∨ ((((«g» / (16 : ℕ)) % (2 : ℕ)) = (0 : ℕ)) ∧ ((((«g» / (1024 : ℕ)) % (2 : ℕ)) = (0 : ℕ)) ∧ («g» < (16384 : ℕ))))) ∧ ((CP.«place» «g» (1 : ℕ) «lo» (0 : ℕ) «s» «p») = (0 : ℕ))) then (Chance.randint «d» (CP.«place» «g» (0 : ℕ) «lo» (0 : ℕ) «s» «p») (1073741824 : ℕ)) else (1 : ℕ))) := by delta CP.«mterm» CP.«place»; rewrite [mterm_w.2, place_w.2]; rfl
opaque mcol_w : {f : Chance.Draw → ℕ → ℕ → ℕ → ℕ → ℕ → ℕ // f = Numerics.«mcol»} := ⟨_, rfl⟩
@[irreducible] def «mcol» : Chance.Draw → ℕ → ℕ → ℕ → ℕ → ℕ → ℕ := mcol_w.1
theorem mcol_eq («d» : Chance.Draw) («a» : ℕ) («lo» : ℕ) («j» : ℕ) («v0» : ℕ) («m0» : ℕ) : «mcol» «d» «a» «lo» «j» «v0» «m0» = (let «v» : ℕ := «v0»; let «m» : ℕ := «m0»; let «one» («s» : ℕ) («k» : ℕ) : ℕ := (let «p» : ℕ := (CP.«Dies» «k»); ((CP.«Cc» «k») * (CP.«mterm» «d» (CP.«orient» «a» «s» «p») … (the rest restates the numerics in Lean)
opaque balance_w : {f : Chance.Draw → ℕ → ℝ // f = Numerics.«balance»} := ⟨_, rfl⟩
@[irreducible] def «balance» : Chance.Draw → ℕ → ℝ := balance_w.1
theorem balance_eq («d» : Chance.Draw) («a» : ℕ) : «balance» «d» «a» = (let «lo» : ℕ := (CP.«shape» «a»); let «z» : ℕ := (CP.«Row» (((4 : ℕ) * «a») + (1 : ℕ))); let «c» : ℕ := («z» % (1048576 : ℕ)); let «n» : ℕ := («c» / (1024 : ℕ)); let «dg» : ℕ := ((«z» / (1048576 : ℕ)) % (4096 : ℕ)); let «top» : ℕ := ((«z» / (4294967296 : ℕ)) % (16777216 : ℕ)); let «v» : ℕ := (Chance.randint «d» «lo» (1073741824 : ℕ)); (((Nat.cast (CP.«flow» «a») : ℝ) * (((Nat.cast (∑ «j» ∈ Finset.range (10 : ℕ), (CP.«mcol» «d» «a» «lo» «j» (CP.«triple» «lo» (0 : ℕ) «j») (CP.«exits» «a» «j»))) : ℝ)) - (Nat.cast («dg» * «v») : ℝ))) - (((Nat.cast (CP.«rest» «a») : ℝ)) * (Nat.cast «v» : ℝ)))) := …  -- left out, as it's much like another proof
opaque share_w : {f : ℕ → ℕ // f = Numerics.«share»} := ⟨_, rfl⟩
@[irreducible] def «share» : ℕ → ℕ := share_w.1
theorem share_eq («i» : ℕ) : «share» «i» = ((if ((«i» % (2 : ℕ)) = (0 : ℕ)) then (CP.«flow» («i» / (2 : ℕ))) else (CP.«rest» («i» / (2 : ℕ))))) := by delta CP.«flow» CP.«rest» CP.«share»; rewrite [flow_w.2, rest_w.2, share_w.2]; rfl
opaque xcol_w : {f : ℕ → ℕ → ℕ → ℕ → ℕ → ℕ → ℕ → ℕ // f = Numerics.«xcol»} := ⟨_, rfl⟩
@[irreducible] def «xcol» : ℕ → ℕ → ℕ → ℕ → ℕ → ℕ → ℕ → ℕ := xcol_w.1
theorem xcol_eq («y» : ℕ) («n» : ℕ) («lo» : ℕ) («top» : ℕ) («j» : ℕ) («v0» : ℕ) («m0» : ℕ) : «xcol» «y» «n» «lo» «top» «j» «v0» «m0» = (let «v» : ℕ := «v0»; let «m» : ℕ := «m0»; let «one» («s» : ℕ) («k» : ℕ) : ℕ := (let «p» : ℕ := (CP.«Dies» «k»); ((CP.«Cc» «k») * (CP.«fterm» «y» ((«n» + (1 : ℕ)) - … (the rest restates the numerics in Lean)
opaque ExR_w : {f : ℕ → ℝ // f = Numerics.«ExR»} := ⟨_, rfl⟩
@[irreducible] def «ExR» : ℕ → ℝ := ExR_w.1
theorem ExR_eq («k» : ℕ) : «ExR» «k» = (((CP.«sg» * (Real.exp ((1 : ℝ) - ((Nat.cast «k» : ℝ))))) / (70368744177664 : ℝ))) := by delta CP.«ExR» CP.«sg»; rewrite [ExR_w.2, sg_w.2]; rfl
opaque outsum_w : {f : ℕ → ℕ // f = Numerics.«outsum»} := ⟨_, rfl⟩
@[irreducible] def «outsum» : ℕ → ℕ := outsum_w.1
theorem outsum_eq («i» : ℕ) : «outsum» «i» = (let «a» : ℕ := («i» / (2 : ℕ)); let «lo» : ℕ := (CP.«shape» «a»); let «z» : ℕ := (CP.«Row» (((4 : ℕ) * «a») + (1 : ℕ))); let «c» : ℕ := («z» % (1048576 : ℕ)); let «n» : ℕ := («c» / (1024 : ℕ)); let «dg» : ℕ := ((«z» / (1048576 : ℕ)) % (4096 : ℕ)); let … (the rest restates the numerics in Lean)
opaque tickets_w : {f : ℕ → ℕ → ℕ // f = Numerics.«tickets»} := ⟨_, rfl⟩
@[irreducible] def «tickets» : ℕ → ℕ → ℕ := tickets_w.1
theorem tickets_eq («g» : ℕ) («m» : ℕ) : «tickets» «g» «m» = (((((«g» * («m» / (4294967296 : ℕ))) + ((«g» / (4294967296 : ℕ)) * («m» % (4294967296 : ℕ)))) + (((«g» % (4294967296 : ℕ)) * («m» % (4294967296 : ℕ))) / (4294967296 : ℕ))) + (1 : ℕ))) := by delta CP.«tickets»; rewrite [tickets_w.2]; rfl
opaque damp_w : {f : ℕ → ℕ → ℝ → ℝ // f = Numerics.«damp»} := ⟨_, rfl⟩
@[irreducible] def «damp» : ℕ → ℕ → ℝ → ℝ := damp_w.1
theorem damp_eq («g» : ℕ) («m» : ℕ) («x» : ℝ) : «damp» «g» «m» «x» = (((1 : ℝ) + ((((((Nat.cast «g» : ℝ)) * (Nat.cast «m» : ℝ)) * (1023 : ℝ)) / (((Nat.cast (CP.«tickets» «g» «m») : ℝ)) * (4398046511104 : ℝ))) * («x» - (1 : ℝ))))) := by delta CP.«damp» CP.«tickets»; rewrite [damp_w.2, tickets_w.2]; rfl
opaque pick0_w : {f : ℕ → ℕ → ℕ → ℕ → ℕ // f = Numerics.«pick0»} := ⟨_, rfl⟩
@[irreducible] def «pick0» : ℕ → ℕ → ℕ → ℕ → ℕ := pick0_w.1
theorem pick0_eq («j» : ℕ) («v0» : ℕ) («c0» : ℕ) («r0» : ℕ) : «pick0» «j» «v0» «c0» «r0» = (let «v» : ℕ := «v0»; let «c» : ℕ := «c0»; let «r» : ℕ := «r0»; let «w» : ℕ := ((CP.«Half» (((2 : ℕ) * («v» % (65536 : ℕ))) + ((8 : ℕ) * ((«v» / (256 : ℕ)) % (256 : ℕ))))) + (CP.«Half» ((((2 : ℕ) * ((«v» / … (the rest restates the numerics in Lean)
opaque scan0_w : {f : ℕ → ℕ → ℕ → ℕ → ℕ → ℕ → ℕ // f = Numerics.«scan0»} := ⟨_, rfl⟩
@[irreducible] def «scan0» : ℕ → ℕ → ℕ → ℕ → ℕ → ℕ → ℕ := scan0_w.1

-- Left out here: 49 repetitive declarations (scan0_eq, pick1_w, pick1, …, cutof_eq).
opaque packbox_w : {f : ℕ → ℕ → ℕ → ℕ → ℕ → ℕ → ℕ → ℕ → ℕ → ℕ → ℕ → ℕ → ℕ → ℕ → ℕ → ℕ → ℕ → ℕ → ℕ → ℕ → ℕ → ℕ → ℕ → ℕ → ℕ → ℕ → ℕ → ℕ → ℕ → ℕ → ℕ → ℕ → ℕ → ℕ // f = Numerics.«packbox»} := ⟨_, rfl⟩
@[irreducible] def «packbox» : ℕ → ℕ → ℕ → ℕ → ℕ → ℕ → ℕ → ℕ → ℕ → ℕ → ℕ → ℕ → ℕ → ℕ → ℕ → ℕ → ℕ → ℕ → ℕ → ℕ → ℕ → ℕ → ℕ → ℕ → ℕ → ℕ → ℕ → ℕ → ℕ → ℕ → ℕ → ℕ → ℕ → ℕ := packbox_w.1
opaque szr_w : {f : ℕ → ℕ // f = Numerics.«szr»} := ⟨_, rfl⟩
@[irreducible] def «szr» : ℕ → ℕ := szr_w.1
opaque szc_w : {f : ℕ → ℕ // f = Numerics.«szc»} := ⟨_, rfl⟩
@[irreducible] def «szc» : ℕ → ℕ := szc_w.1
opaque scut_w : {f : ℕ → ℕ → ℕ → ℕ → ℕ → ℕ // f = Numerics.«scut»} := ⟨_, rfl⟩
@[irreducible] def «scut» : ℕ → ℕ → ℕ → ℕ → ℕ → ℕ := scut_w.1
theorem scut_eq («n» : ℕ) («zr» : ℕ) («zc» : ℕ) («s» : ℕ) («k» : ℕ) : «scut» «n» «zr» «zc» «s» «k» = ((CP.«cutof» «n» «zr» «zc» («s» - (33 : ℕ)) «k»)) := by delta CP.«cutof» CP.«scut»; rewrite [cutof_w.2, scut_w.2]; rfl
opaque sksum_w : {f : ℕ → ℕ → ℕ → ℕ → ℕ → ℕ → ℕ → ℕ → ℕ → ℕ → ℕ → ℕ → ℕ → ℕ → ℕ → ℕ → ℕ → ℕ → ℕ → ℕ → ℕ → ℕ → ℕ → ℕ → ℕ → ℕ → ℕ → ℕ → ℕ → ℕ → ℕ → ℕ → ℕ → ℕ → ℕ → ℕ → ℕ // f = Numerics.«sksum»} := ⟨_, rfl⟩
@[irreducible] def «sksum» : ℕ → ℕ → ℕ → ℕ → ℕ → ℕ → ℕ → ℕ → ℕ → ℕ → ℕ → ℕ → ℕ → ℕ → ℕ → ℕ → ℕ → ℕ → ℕ → ℕ → ℕ → ℕ → ℕ → ℕ → ℕ → ℕ → ℕ → ℕ → ℕ → ℕ → ℕ → ℕ → ℕ → ℕ → ℕ → ℕ → ℕ := sksum_w.1
theorem sksum_eq («n» : ℕ) («zr» : ℕ) («zc» : ℕ) («b» : ℕ) («c0» : ℕ) («c1» : ℕ) («c2» : ℕ) («c3» : ℕ) («c4» : ℕ) («c5» : ℕ) («c6» : ℕ) («c7» : ℕ) («c8» : ℕ) («c9» : ℕ) («c10» : ℕ) («c11» : ℕ) («c12» : ℕ) («c13» : ℕ) («c14» : ℕ) («c15» : ℕ) («c16» : ℕ) («c17» : ℕ) («c18» : ℕ) («c19» : ℕ) («c20» : … (the rest restates the numerics in Lean)
opaque guess_w : {f : ℕ → ℕ → ℕ → ℕ // f = Numerics.«guess»} := ⟨_, rfl⟩
@[irreducible] def «guess» : ℕ → ℕ → ℕ → ℕ := guess_w.1
opaque loss_w : {f : ℕ → ℕ → ℕ → ℕ → ℕ → ℕ // f = Numerics.«loss»} := ⟨_, rfl⟩
@[irreducible] def «loss» : ℕ → ℕ → ℕ → ℕ → ℕ → ℕ := loss_w.1
theorem loss_eq («s» : ℕ) («dg» : ℕ) («y» : ℕ) («t» : ℕ) («q» : ℕ) : «loss» «s» «dg» «y» «t» «q» = (let «a» : ℕ := (if (CP.«sd» = (1 : ℕ)) then «s» else («dg» * (70368744177664 : ℕ))); let «b» : ℕ := (if (CP.«sd» = (1 : ℕ)) then («dg» * (70368744177664 : ℕ)) else «s»); let «e» : ℕ := (CP.«ExN» (min … (the rest restates the numerics in Lean)
opaque back_w : {f : ℕ → ℕ → ℕ → ℕ // f = Numerics.«back»} := ⟨_, rfl⟩
@[irreducible] def «back» : ℕ → ℕ → ℕ → ℕ := back_w.1
theorem back_eq («v» : ℕ) («g» : ℕ) («k» : ℕ) : «back» «v» «g» «k» = ((if ((«v» / (1099511627776 : ℕ)) ≤ «g») then ((«v» % (1099511627776 : ℕ)) + (((«v» / (1099511627776 : ℕ)) - «k») * (1099511627776 : ℕ))) else (73014444032 : ℕ))) := by delta CP.«back»; rewrite [back_w.2]; rfl
opaque srow_w : {f : ℕ → ℕ → ℕ → ℕ → ℕ → ℕ → ℕ → ℕ // f = Numerics.«srow»} := ⟨_, rfl⟩
@[irreducible] def «srow» : ℕ → ℕ → ℕ → ℕ → ℕ → ℕ → ℕ → ℕ := srow_w.1
theorem srow_eq («h» : ℕ) («s» : ℕ) («c» : ℕ) («r» : ℕ) («u» : ℕ) («v» : ℕ) («w» : ℕ) : «srow» «h» «s» «c» «r» «u» «v» «w» = (let «k» : ℕ := (CP.«spat» «u» «v» «w»); let «t» : ℕ := (CP.«Rate» (((12 : ℕ) * («c» % (131072 : ℕ))) + «k»)); (if («h» = (0 : ℕ)) then «r» else (if («r» < «t») then (((9223372036854775808 : ℕ) + ((256 : ℕ) * «s»)) + «k») else (CP.«srow» («h» - (1 : ℕ)) («s» + (1 : ℕ)) «c» («r» - «t») («u» / (2 : ℕ)) («v» / (2 : ℕ)) («w» / (2 : ℕ)))))) := …  -- left out, as it's much like another proof
opaque sscan_w : {f : ℕ → ℕ → ℕ → ℕ → ℕ → ℕ → ℕ → ℕ → ℕ → ℕ → ℕ → ℕ → ℕ → ℕ → ℕ → ℕ → ℕ → ℕ → ℕ → ℕ → ℕ → ℕ → ℕ → ℕ → ℕ → ℕ → ℕ → ℕ → ℕ → ℕ → ℕ → ℕ → ℕ → ℕ → ℕ → ℕ → ℕ // f = Numerics.«sscan»} := ⟨_, rfl⟩
@[irreducible] def «sscan» : ℕ → ℕ → ℕ → ℕ → ℕ → ℕ → ℕ → ℕ → ℕ → ℕ → ℕ → ℕ → ℕ → ℕ → ℕ → ℕ → ℕ → ℕ → ℕ → ℕ → ℕ → ℕ → ℕ → ℕ → ℕ → ℕ → ℕ → ℕ → ℕ → ℕ → ℕ → ℕ → ℕ → ℕ → ℕ → ℕ → ℕ := sscan_w.1
theorem sscan_eq («w» : ℕ) («h» : ℕ) («c» : ℕ) («r» : ℕ) («c0» : ℕ) («c1» : ℕ) («c2» : ℕ) («c3» : ℕ) («c4» : ℕ) («c5» : ℕ) («c6» : ℕ) («c7» : ℕ) («c8» : ℕ) («c9» : ℕ) («c10» : ℕ) («c11» : ℕ) («c12» : ℕ) («c13» : ℕ) («c14» : ℕ) («c15» : ℕ) («c16» : ℕ) («c17» : ℕ) («c18» : ℕ) («c19» : ℕ) («c20» : ℕ) … (the rest restates the numerics in Lean)
opaque slow_w : {f : Chance.Draw → ℕ → ℕ → ℕ → ℕ → ℕ → ℕ → ℕ → ℕ → ℕ → ℕ → ℕ → ℕ → ℕ → ℕ → ℕ → ℕ → ℕ → ℕ → ℕ → ℕ → ℕ → ℕ → ℕ → ℕ → ℕ → ℕ → ℕ → ℕ → ℕ → ℕ → ℕ → ℕ → ℕ → ℕ → ℕ → ℕ → ℕ // f = Numerics.«slow»} := ⟨_, rfl⟩
@[irreducible] def «slow» : Chance.Draw → ℕ → ℕ → ℕ → ℕ → ℕ → ℕ → ℕ → ℕ → ℕ → ℕ → ℕ → ℕ → ℕ → ℕ → ℕ → ℕ → ℕ → ℕ → ℕ → ℕ → ℕ → ℕ → ℕ → ℕ → ℕ → ℕ → ℕ → ℕ → ℕ → ℕ → ℕ → ℕ → ℕ → ℕ → ℕ → ℕ → ℕ := slow_w.1
theorem slow_eq («d» : Chance.Draw) («t» : ℕ) («c» : ℕ) («dg» : ℕ) («s» : ℕ) («c0» : ℕ) («c1» : ℕ) («c2» : ℕ) («c3» : ℕ) («c4» : ℕ) («c5» : ℕ) («c6» : ℕ) («c7» : ℕ) («c8» : ℕ) («c9» : ℕ) («c10» : ℕ) («c11» : ℕ) («c12» : ℕ) («c13» : ℕ) («c14» : ℕ) («c15» : ℕ) («c16» : ℕ) («c17» : ℕ) («c18» : ℕ) … (the rest restates the numerics in Lean)
opaque oslow_w : {f : Chance.Draw → ℕ → ℕ → ℕ → ℕ → ℕ → ℕ → ℕ // f = Numerics.«oslow»} := ⟨_, rfl⟩
@[irreducible] def «oslow» : Chance.Draw → ℕ → ℕ → ℕ → ℕ → ℕ → ℕ → ℕ := oslow_w.1
theorem oslow_eq («d» : Chance.Draw) («t» : ℕ) («c» : ℕ) («dg» : ℕ) («s» : ℕ) («lo» : ℕ) («hi» : ℕ) : «oslow» «d» «t» «c» «dg» «s» «lo» «hi» = ((CP.«slow» «d» «t» «c» «dg» «s» (CP.«byte» «lo» «hi» (0 : ℕ)) (CP.«byte» «lo» «hi» (1 : ℕ)) (CP.«byte» «lo» «hi» (2 : ℕ)) (CP.«byte» «lo» «hi» (3 : ℕ)) … (the rest restates the numerics in Lean)
opaque efar_w : {f : ℕ → ℕ → ℕ → ℕ → ℕ → ℕ → ℕ → ℕ // f = Numerics.«efar»} := ⟨_, rfl⟩
@[irreducible] def «efar» : ℕ → ℕ → ℕ → ℕ → ℕ → ℕ → ℕ → ℕ := efar_w.1
theorem efar_eq («y» : ℕ) («n» : ℕ) («lo» : ℕ) («hi» : ℕ) («top» : ℕ) («s» : ℕ) («p» : ℕ) : «efar» «y» «n» «lo» «hi» «top» «s» «p» = (let «u0» : ℕ := (CP.«quick» «lo» «hi» «top» «s» «p»); let «rb» : ℕ := (CP.«P2» (((4 : ℕ) * ((«s» % (32 : ℕ)) - (1 : ℕ))) % (64 : ℕ))); let «t0» : ℕ := (((if ((«s» % … (the rest restates the numerics in Lean)
opaque enear_w : {f : ℕ → ℕ → ℕ // f = Numerics.«enear»} := ⟨_, rfl⟩
@[irreducible] def «enear» : ℕ → ℕ → ℕ := enear_w.1
theorem enear_eq («l» : ℕ) («u» : ℕ) : «enear» «l» «u» = (let «w» : ℕ := (if («l» < (1099511627776 : ℕ)) then (1 : ℕ) else (if («l» < (281474976710656 : ℕ)) then (2 : ℕ) else (if («l» < (72057594037927936 : ℕ)) then (3 : ℕ) else (4 : ℕ)))); let «s0» : ℕ := ((((((((«l» % (32 : ℕ)) + (((«l» / (256 : … (the rest restates the numerics in Lean)
opaque eterm_w : {f : ℕ → ℕ → ℕ → ℕ → ℕ → ℕ → ℕ → ℕ // f = Numerics.«eterm»} := ⟨_, rfl⟩
@[irreducible] def «eterm» : ℕ → ℕ → ℕ → ℕ → ℕ → ℕ → ℕ → ℕ := eterm_w.1

-- Left out here: 8 repetitive declarations (eterm_eq, kcol_w, kcol, …, cutat_w).
@[irreducible] def «cutat» : ℕ → ℕ → ℕ → ℕ → ℕ → ℕ → ℕ := cutat_w.1
theorem cutat_eq («c» : ℕ) («lo» : ℕ) («hi» : ℕ) («top» : ℕ) («s» : ℕ) («k» : ℕ) : «cutat» «c» «lo» «hi» «top» «s» «k» = (let «zr» : ℕ := (CP.«lines» «top»); let «zc» : ℕ := (CP.«sideways» «lo» «hi» «top»); (CP.«grant» «c» (CP.«valL» «lo» «hi» «top») (CP.«valF» «lo» «hi» «top») (CP.«ksum» («c» / (1024 : ℕ)) «zr» «zc» «lo» «hi») (CP.«cutof» («c» / (1024 : ℕ)) «zr» «zc» «s» «k»))) := …  -- left out, as it's much like another proof
opaque ecol_w : {f : ℕ → ℕ → ℕ → ℕ → ℕ → ℕ → ℕ → ℕ → ℕ → ℕ → ℕ // f = Numerics.«ecol»} := ⟨_, rfl⟩
@[irreducible] def «ecol» : ℕ → ℕ → ℕ → ℕ → ℕ → ℕ → ℕ → ℕ → ℕ → ℕ → ℕ := ecol_w.1
theorem ecol_eq («y» : ℕ) («n» : ℕ) («zr» : ℕ) («zc» : ℕ) («lo» : ℕ) («hi» : ℕ) («top» : ℕ) («j» : ℕ) («v0» : ℕ) («m0» : ℕ) : «ecol» «y» «n» «zr» «zc» «lo» «hi» «top» «j» «v0» «m0» = (let «v» : ℕ := «v0»; let «m» : ℕ := «m0»; let «one» («s» : ℕ) («k» : ℕ) : ℕ := (let «p» : ℕ := (CP.«Dies» «k»); … (the rest restates the numerics in Lean)
opaque esum_w : {f : ℕ → ℕ → ℕ → ℕ → ℕ → ℕ → ℕ → ℕ // f = Numerics.«esum»} := ⟨_, rfl⟩
@[irreducible] def «esum» : ℕ → ℕ → ℕ → ℕ → ℕ → ℕ → ℕ → ℕ := esum_w.1
theorem esum_eq («y» : ℕ) («n» : ℕ) («zr» : ℕ) («zc» : ℕ) («lo» : ℕ) («hi» : ℕ) («top» : ℕ) : «esum» «y» «n» «zr» «zc» «lo» «hi» «top» = (let «col» («j» : ℕ) («v» : ℕ) : ℕ := ((if («v» = (0 : ℕ)) then (0 : ℕ) else (CP.«ecol» «y» «n» «zr» «zc» «lo» «hi» «top» «j» «v» (0 : ℕ)))); (∑ «j» ∈ Finset.range (17 : ℕ), («col» «j» (CP.«triple» «lo» «hi» «j»)))) := by delta CP.«ecol» CP.«esum» CP.«triple»; rewrite [ecol_w.2, esum_w.2, triple_w.2]; rfl
opaque sharpen_w : {f : ℕ → ℕ → ℕ → ℕ → ℕ // f = Numerics.«sharpen»} := ⟨_, rfl⟩
@[irreducible] def «sharpen» : ℕ → ℕ → ℕ → ℕ → ℕ := sharpen_w.1
theorem sharpen_eq («u» : ℕ) («s» : ℕ) («dg» : ℕ) («y» : ℕ) : «sharpen» «u» «s» «dg» «y» = ((if («s» < (36028797018963968 : ℕ)) then (min «u» (max («u» / (16 : ℕ)) (CP.«scale» (((«s» - («dg» * (70368744177664 : ℕ))) / (4194304 : ℕ)) + (1 : ℕ)) «y»))) else «u»)) := by delta CP.«scale» CP.«sharpen»; rewrite [scale_w.2, sharpen_w.2]; rfl
opaque leaf_w : {f : ℕ → ℕ → ℕ → ℕ → ℕ → ℕ → ℕ // f = Numerics.«leaf»} := ⟨_, rfl⟩
@[irreducible] def «leaf» : ℕ → ℕ → ℕ → ℕ → ℕ → ℕ → ℕ := leaf_w.1
theorem leaf_eq («c» : ℕ) («dg» : ℕ) («lo» : ℕ) («hi» : ℕ) («top» : ℕ) («r» : ℕ) : «leaf» «c» «dg» «lo» «hi» «top» «r» = (let «n» : ℕ := («c» / (1024 : ℕ)); let «e» : ℕ := (CP.«valL» «lo» «hi» «top»); let «evaluate» («u» : ℕ) : ℕ := (let «q» : ℕ := (CP.«bgain» «n» «lo» «hi» «top»); let «y» : ℕ := … (the rest restates the numerics in Lean)
opaque scan2_w : {f : ℕ → ℕ → ℕ → ℕ → ℕ → ℕ → ℕ // f = Numerics.«scan2»} := ⟨_, rfl⟩
@[irreducible] def «scan2» : ℕ → ℕ → ℕ → ℕ → ℕ → ℕ → ℕ := scan2_w.1
theorem scan2_eq («c» : ℕ) («lo» : ℕ) («hi» : ℕ) («top» : ℕ) («r» : ℕ) («u» : ℕ) : «scan2» «c» «lo» «hi» «top» «r» «u» = (let «m» : ℕ := (if («r» < «u») then (CP.«evens» «c» «lo» «hi» «top» «r») else (CP.«oddones» «c» «lo» «hi» «top» «u»)); (if ((9223372036854775808 : ℕ) ≤ «m») then «m» else (if («r» < «u») then (CP.«oddones» «c» «lo» «hi» «top» «u») else (CP.«evens» «c» «lo» «hi» «top» «r»)))) := by delta CP.«evens» CP.«oddones» CP.«scan2»; rewrite [evens_w.2, oddones_w.2, scan2_w.2]; rfl
opaque walk_w : {f : Chance.Draw → ℕ → ℕ → ℕ → ℕ → ℕ → ℕ → ℕ // f = Numerics.«walk»} := ⟨_, rfl⟩
@[irreducible] def «walk» : Chance.Draw → ℕ → ℕ → ℕ → ℕ → ℕ → ℕ → ℕ := walk_w.1
theorem walk_eq («d» : Chance.Draw) («t» : ℕ) («c» : ℕ) («dg» : ℕ) («lo» : ℕ) («hi» : ℕ) («top» : ℕ) : «walk» «d» «t» «c» «dg» «lo» «hi» «top» = (let «src» : ℕ := (CP.«Rate» (((12 : ℕ) * («c» % (131072 : ℕ))) + (11 : ℕ))); let «total» : ℕ := («dg» * (CP.«Rate» (((12 : ℕ) * («c» % (131072 : ℕ))) + … (the rest restates the numerics in Lean)
opaque mass_w : {f : ℕ → ℕ // f = Numerics.«mass»} := ⟨_, rfl⟩
@[irreducible] def «mass» : ℕ → ℕ := mass_w.1
theorem mass_eq («i» : ℕ) : «mass» «i» = (let «a» : ℕ := («i» / (2 : ℕ)); let «lo» : ℕ := (CP.«shape» «a»); let «z» : ℕ := (CP.«Row» (((4 : ℕ) * «a») + (1 : ℕ))); let «c» : ℕ := («z» % (1048576 : ℕ)); let «n» : ℕ := («c» / (1024 : ℕ)); let «dg» : ℕ := ((«z» / (1048576 : ℕ)) % (4096 : ℕ)); let «top» : ℕ := ((«z» / (4294967296 : ℕ)) % (16777216 : ℕ)); (if ((«i» % (2 : ℕ)) = (0 : ℕ)) then ((9223372036854775807 : ℕ) - (CP.«scanx» «a» «c» «lo» (9223372036854775807 : ℕ))) else (CP.«Psi» «c»))) := …  -- left out, as it's much like another proof
opaque trial_w : {f : Chance.Draw → ℕ → ℕ → ℕ → ℝ // f = Numerics.«trial»} := ⟨_, rfl⟩
@[irreducible] def «trial» : Chance.Draw → ℕ → ℕ → ℕ → ℝ := trial_w.1
theorem trial_eq («d» : Chance.Draw) («t» : ℕ) («i» : ℕ) («w» : ℕ) : «trial» «d» «t» «i» «w» = (let «a» : ℕ := («i» / (2 : ℕ)); let «lo» : ℕ := (CP.«shape» «a»); let «z» : ℕ := (CP.«Row» (((4 : ℕ) * «a») + (1 : ℕ))); let «c» : ℕ := («z» % (1048576 : ℕ)); let «n» : ℕ := («c» / (1024 : ℕ)); let «dg» … (the rest restates the numerics in Lean)

end CP
end
end

section -- A.Dmain

noncomputable section
namespace CP
opaque doubled_w : {f : ℕ // f = Numerics.«doubled»} := ⟨_, rfl⟩
@[irreducible] def «doubled» : ℕ := doubled_w.1
opaque sources_w : {f : ℕ // f = Numerics.«sources»} := ⟨_, rfl⟩
@[irreducible] def «sources» : ℕ := sources_w.1
theorem sources_eq : «sources»  = (CP.«doubled») := by delta CP.«doubled» CP.«sources»; rewrite [doubled_w.2, sources_w.2]; rfl
opaque Out_w : {f : ℕ → ℕ // f = Numerics.«Out»} := ⟨_, rfl⟩
@[irreducible] def «Out» : ℕ → ℕ := Out_w.1
theorem Out_eq («i» : ℕ) : «Out» «i» = ((if ((«i» % (2 : ℕ)) = (0 : ℕ)) then (CP.«mass» («i» / (2 : ℕ))) else (CP.«outsum» («i» / (2 : ℕ))))) := by delta CP.«Out» CP.«mass» CP.«outsum»; rewrite [Out_w.2, mass_w.2, outsum_w.2]; rfl
opaque Ticket_w : {f : ℕ → ℕ // f = Numerics.«Ticket»} := ⟨_, rfl⟩
@[irreducible] def «Ticket» : ℕ → ℕ := Ticket_w.1
theorem Ticket_eq («i» : ℕ) : «Ticket» «i» = ((if («i» = (0 : ℕ)) then (0 : ℕ) else ((CP.«Ticket» («i» - (1 : ℕ))) + (CP.«tickets» (CP.«share» («i» - (1 : ℕ))) (CP.«Out» ((2 : ℕ) * («i» - (1 : ℕ)))))))) := …  -- left out, as it's much like another proof
opaque lots_w : {f : ℕ // f = Numerics.«lots»} := ⟨_, rfl⟩
@[irreducible] def «lots» : ℕ := lots_w.1
theorem lots_eq : «lots»  = (CP.«Ticket» CP.«sources») := by delta CP.«Ticket» CP.«lots» CP.«sources»; rewrite [Ticket_w.2, lots_w.2, sources_w.2]; rfl
opaque outflow_w : {f : ℕ → ℝ // f = Numerics.«outflow»} := ⟨_, rfl⟩
@[irreducible] def «outflow» : ℕ → ℝ := outflow_w.1
theorem outflow_eq («v» : ℕ) : «outflow» «v» = ((if ((«v» / (256 : ℕ)) < (36028797018963968 : ℕ)) then ((CP.«ExR» («v» % (256 : ℕ))) * (Nat.cast («v» / (256 : ℕ)) : ℝ)) else (1048576 : ℝ))) := by delta CP.«ExR» CP.«outflow»; rewrite [ExR_w.2, outflow_w.2]; rfl
opaque allowed_w : {f : ℝ // f = Numerics.«allowed»} := ⟨_, rfl⟩
@[irreducible] def «allowed» : ℝ := allowed_w.1
def claim : ℝ := 0.7250058988685342
theorem allowed_eq : «allowed»  = ((((((((((CP.«sg» * ((1 : ℝ) - (claim : ℝ))) - (0.00000000000000006 : ℝ)) * (281474976710656 : ℝ)) - (CP.«sg» * (Nat.cast (CP.«dead») : ℝ))) - (∑ «i» ∈ Finset.range CP.«sources», ((Nat.cast (CP.«share» «i») : ℝ) * (CP.«outflow» (CP.«Out» (((2 : ℕ) * «i») + (1 : ℕ))))))) * (Nat.cast ((2 : ℕ) ^ ((40 : ℕ) - ((8 : ℕ) * CP.«sd»))) : ℝ)) + (((1 : ℝ) - ((Nat.cast CP.«sd» : ℝ))) * (((Nat.cast CP.«lots» : ℝ)) - (Nat.cast CP.«sources» : ℝ)))) * (1023 : ℝ)) / (1024 : ℝ))) := …  -- left out, as it's much like another proof
opaque holder_w : {f : ℕ → ℕ // f = Numerics.«holder»} := ⟨_, rfl⟩
@[irreducible] def «holder» : ℕ → ℕ := holder_w.1
opaque stride_w : {f : ℕ → ℕ // f = Numerics.«stride»} := ⟨_, rfl⟩
@[irreducible] def «stride» : ℕ → ℕ := stride_w.1
opaque bet_w : {f : Chance.Draw → ℕ → ℕ → ℕ → ℝ // f = Numerics.«bet»} := ⟨_, rfl⟩
@[irreducible] def «bet» : Chance.Draw → ℕ → ℕ → ℕ → ℝ := bet_w.1
theorem bet_eq («d» : Chance.Draw) («t» : ℕ) («r» : ℕ) («i» : ℕ) : «bet» «d» «t» «r» «i» = ((if ((«i» < CP.«sources») ∧ (((CP.«Ticket» «i») ≤ «r») ∧ («r» < (CP.«Ticket» («i» + (1 : ℕ)))))) then (CP.«trial» «d» «t» «i» (CP.«Out» ((2 : ℕ) * «i»))) else (0 : ℝ))) := …  -- left out, as it's much like another proof
opaque lot_w : {f : Chance.Draw → ℕ → ℕ → ℝ // f = Numerics.«lot»} := ⟨_, rfl⟩
@[irreducible] def «lot» : Chance.Draw → ℕ → ℕ → ℝ := lot_w.1
theorem lot_eq («d» : Chance.Draw) («l» : ℕ) («k» : ℕ) : «lot» «d» «l» «k» = (let «r» : ℕ := ((«l» * «k») + (Chance.randint «d» ((«k» * (16384 : ℕ)) + (16383 : ℕ)) «l»)); (if («r» < CP.«lots») then (CP.«bet» «d» ((«k» * (16384 : ℕ)) + (16382 : ℕ)) «r» (CP.«holder» «r»)) else (1 : ℝ))) := …  -- left out, as it's much like another proof
opaque batch_w : {f : Chance.Draw → ℕ → ℝ // f = Numerics.«batch»} := ⟨_, rfl⟩
@[irreducible] def «batch» : Chance.Draw → ℕ → ℝ := batch_w.1
theorem batch_eq («d» : Chance.Draw) («l» : ℕ) : «batch» «d» «l» = (let «n» : ℕ := (((CP.«lots» / «l») / (1024 : ℕ)) + (1 : ℕ)); let «piece» («i» : ℕ) : ℝ := ((∏ «k» ∈ Finset.range «n», (CP.«lot» «d» «l» ((«n» * «i») + «k»)))); ((∏ «i» ∈ Finset.range (1024 : ℕ), («piece» «i»)) * (Real.exp (CP.«allowed» / (Nat.cast «l» : ℝ))))) := …  -- left out, as it's much like another proof
opaque wins_w : {f : Chance.Draw → ℕ → ℝ → ℕ // f = Numerics.«wins»} := ⟨_, rfl⟩
@[irreducible] def «wins» : Chance.Draw → ℕ → ℝ → ℕ := wins_w.1
theorem wins_eq («d» : Chance.Draw) («k» : ℕ) («w» : ℝ) : «wins» «d» «k» «w» = ((if ((1000000000 : ℝ) ≤ «w») then (1 : ℕ) else (if («k» = (0 : ℕ)) then (0 : ℕ) else (CP.«wins» «d» («k» - (1 : ℕ)) («w» * (CP.«batch» (Chance.part «d» «k») ((CP.«stride» «k») + (1 : ℕ)))))))) := …  -- left out, as it's much like another proof
opaque rounds_w : {f : ℕ // f = Numerics.«rounds»} := ⟨_, rfl⟩
@[irreducible] def «rounds» : ℕ := rounds_w.1
theorem a_sources [Ok] : (CP.«sources» = ((2 : ℕ) * (CP.«states»))) := …  -- left out, as it's much like another proof
theorem a_chance [Ok] : (1 : ℝ) / 10 ^ 9 < Chance.law.real {draw | (((((281474976710656 : ℝ)) * (Nat.cast (Chance.randint «draw» (1 : ℕ) (1073741824 : ℕ)) : ℝ)) + (∑ «a» ∈ Finset.range (CP.«states»), (CP.«balance» «draw» «a»))) = (((Nat.cast (CP.«dead») : ℝ)) * (Nat.cast (Chance.randint «draw» (0 : ℕ) (1073741824 : ℕ)) : ℝ))) ∧ ((CP.«wins» «draw» CP.«rounds» (1 : ℝ)) = (1 : ℕ)) ∧ True} := …  -- left out, as it's much like another proof

end CP
end
end

section -- A.Bits

/-! Sets of sites as numbers. -/
open Finset Problem
noncomputable section
namespace CP

/-- A power of two, as a numeral. -/
macro:max "B%" n:num : term => pure (Lean.Syntax.mkNumLit (toString (2 ^ n.getNat)))

macro "omg" : tactic => `(tactic| split_ifs at * <;> omega)

open Classical in
def bits (n : ℕ) (P : ℕ → Prop) : ℕ := ∑ k ∈ range n, if P k then 2 ^ k else 0

section
variable {n m k : ℕ} {P Q : ℕ → Prop}

theorem bits_lt (n : ℕ) (P) : bits n P < 2 ^ n := by
  induction n with
  --> ⊢ bits 0 P < 2 ^ 0
  | zero => simp [bits]
  --> ih : bits n P < 2 ^ n  ⊢ bits (n + 1) P < 2 ^ (n + 1)
  | succ n ih => rw [bits, sum_range_succ, ← bits]; /-> ⊢ (bits n P + if P n then 2 ^ n else 0) < 2 ^ (n + 1) -/ split_ifs <;> omega

theorem bits_add (n m : ℕ) (P) : bits (n + m) P = bits n P + bits m (fun k => P (n + k)) * 2 ^ n := by
  simp [bits, sum_range_add, sum_mul, pow_add, mul_comm (2 ^ n)]

@[simp] theorem testBit_bits : (bits n P).testBit k ↔ k < n ∧ P k := by
  induction n with
  --> ⊢ (bits 0 P).testBit k = true ↔ k < 0 ∧ P k
  | zero => simp [bits]
  | succ n ih =>
    --> ih : (bits n P).testBit k = true ↔ k < n ∧ P k  ⊢ (bits (n + 1) P).testBit k = true ↔ k < n + 1 ∧ P k
    rw [bits_add, add_comm, mul_comm, Nat.testBit_two_pow_mul_add _ (bits_lt _ _)]
    --> ⊢ (if k < n then (bits n P).testBit k else (bits 1 fun k => P (n + k)).testBit (k - n)) = true ↔ k < n + 1 ∧ P k
    split_ifs
    --> h✝ : k < n  ⊢ (bits n P).testBit k = true ↔ k < n + 1 ∧ P k
    · grind
    --> h✝ : ¬k < n  ⊢ (bits 1 fun k => P (n + k)).testBit (k - n) = true ↔ k < n + 1 ∧ P k
    by_cases h : P n <;> simp [bits, h, Nat.testBit_one_eq_true_iff_self_eq_zero] <;> grind

theorem bit_ext (h : ∀ k, n.testBit k ↔ m.testBit k) : n = m := Nat.eq_of_testBit_eq (by simpa using h)

theorem bits_congr (h : ∀ k < n, P k ↔ Q k) : bits n P = bits n Q := bit_ext (by simp only [testBit_bits]; /-> ⊢ ∀ (k : ℕ), k < n ∧ P k ↔ k < n ∧ Q k -/ grind)

theorem bits_div : bits n P / 2 ^ m = bits (n - m) fun k => P (k + m) :=
  bit_ext fun k => by simp only [Nat.testBit_div_two_pow, testBit_bits]; /-> ⊢ k + m < n ∧ P (k + m) ↔ k < n - m ∧ P (k + m) -/ grind

theorem bits_mod : bits n P % 2 ^ m = bits (min m n) P :=
  bit_ext fun k => by simp only [Nat.testBit_mod_two_pow, Bool.and_eq_true, testBit_bits]; /-> ⊢ decide (k < m) = true ∧ k < n ∧ P k ↔ k < min m n ∧ P k -/ grind

theorem bit_test (p k : ℕ) : bit p k = if p.testBit k then 1 else 0 := by
  simp [bit_eq, P2_eq, Nat.testBit_eq_decide_div_mod_eq]; /-> ⊢ p / 2 ^ k % 2 = if p / 2 ^ k % 2 = 1 then 1 else 0 -/ omg

theorem bit_le (p k : ℕ) : bit p k ≤ 1 := by rw [bit_eq]; /-> ⊢ p / P2 k % 2 ≤ 1 -/ omega

theorem bit_split {p : ℕ} (h : p < B%25) (k : ℕ) : bit (p % 8192) k + bit (p / 8192 % 4096 * 8192) k = bit p k := by
  rw [Nat.mod_eq_of_lt (a := p / _) (by omega), show 8192 = 2 ^ 13 by rfl]
  --> ⊢ bit (p % 2 ^ 13) k + bit (p / 2 ^ 13 * 2 ^ 13) k = bit p k
  simp only [bit_test, Nat.testBit_mod_two_pow, Nat.testBit_mul_two_pow, Nat.testBit_div_two_pow]
  --> ⊢ ((if (decide (k < 13) && p.testBit k) = true then 1 else 0) + if (decide (13 ≤ k) && p.testBit (k - 13 + 13)) = true then 1 else 0) = if p.testBit k = true then 1 else 0
  obtain h | h := lt_or_ge k 13
  --> h : k < 13
  · simp [h, h.not_ge]
  --> h : 13 ≤ k
  · simp [h, h.not_gt]

theorem tog_bits (h : k < n) : tog (bits n P) k = bits n fun i => P i ↔ i ≠ k := by
  have e : bits n P / 2 ^ k % 2 = 1 ↔ P k := by
    simpa only [Nat.testBit_eq_decide_div_mod_eq, decide_eq_true_eq, h, true_and] using @testBit_bits n k P
  simp only [tog_eq, P2_eq]
  --> ⊢ (if bits n P / 2 ^ k % 2 = 1 then bits n P - 2 ^ k else bits n P + 2 ^ k) = bits n fun i => P i ↔ i ≠ k
  have this (Q) : bits n Q = _ := (add_sum_erase _ _ (mem_range.2 h)).symm
  --> this : ∀ (Q : ℕ → Prop), bits n Q = (if Q k then 2 ^ k else 0) + ∑ x ∈ (range n).erase k, if Q x then 2 ^ x else 0
  rw [this fun i => P i ↔ i ≠ k, sum_congr rfl fun i hi => by rw [iff_true_right (ne_of_mem_erase hi)]]
  --> ⊢ … = (if P k ↔ k ≠ k then 2 ^ k else 0) + ∑ i ∈ (range n).erase k, if P i then 2 ^ i else 0
  have := this P
  --> this : bits n P = (if P k then 2 ^ k else 0) + ∑ x ∈ (range n).erase k, if P x then 2 ^ x else 0
  split_ifs at this ⊢ <;> first | omega | tauto
end

def cut (A : Conf) (a b c d : ℤ) : Conf := {z ∈ A | a ≤ z.1 ∧ z.1 < b ∧ c ≤ z.2 ∧ z.2 < d}
def code (K w : ℕ) (A : Conf) (x y : ℤ) : ℕ := bits (K * w) fun k => (x + (k / K : ℕ), y + (k % K : ℕ)) ∈ A
def seg (h : ℕ) (A : Conf) (x y : ℤ) : ℕ := bits h fun k => (x, y + k) ∈ A
def Box (A : Conf) (a b c d : ℤ) : Prop := ∀ x y, (x, y) ∈ A → a ≤ x ∧ x < b ∧ c ≤ y ∧ y < d

variable {A B : Conf} {x y x' y' a b c d : ℤ} {K L w h k i j p : ℕ}

@[simp, grind =] theorem mem_cut : (x, y) ∈ cut A a b c d ↔ (x, y) ∈ A ∧ a ≤ x ∧ x < b ∧ c ≤ y ∧ y < d := mem_filter

theorem conf_ext (h : ∀ x y, (x, y) ∈ A ↔ (x, y) ∈ B) : A = B := Finset.ext fun z => h z.1 z.2

theorem code_lt : code K w A x y < 2 ^ (K * w) := bits_lt _ _
theorem seg_lt (h A x y) : seg h A x y < 2 ^ h := bits_lt _ _

theorem code_congr (h : ∀ i j : ℤ, 0 ≤ i → i < w → 0 ≤ j → j < K → ((x + i, y + j) ∈ A ↔ (x' + i, y' + j) ∈ B)) :
    code K w A x y = code K w B x' y' :=
  bits_congr fun k e => h _ _ (by positivity) (mod_cast Nat.div_lt_of_lt_mul e) (by positivity)
    (mod_cast Nat.mod_lt _ (Nat.pos_of_lt_mul_right e))

macro "ccg" : tactic => `(tactic| exact code_congr fun _ _ _ _ _ _ => by grind [mem_flp])

@[simp] theorem code_empty : code K w ∅ x y = 0 := by simp [code, bits]

theorem code_zero (h : ∀ i j : ℤ, 0 ≤ i → i < w → 0 ≤ j → j < K → (x + i, y + j) ∉ A) : code K w A x y = 0 :=
  (code_congr (x' := 0) (y' := 0) (by simpa using h)).trans code_empty

theorem bit_code (h : k < K * w) : bit (code K w A x y) k = ind A (x + (k / K : ℕ), y + (k % K : ℕ)) := by
  simp [bit_test, code, ind, h]

theorem bit_at (hi : i < w) (hj : j < K) : bit (code K w A x y) (K * i + j) = ind A (x + i, y + j) := by
  rw [bit_code (by nlinarith), Nat.mul_add_div (by omega), Nat.div_eq_of_lt hj, Nat.mul_add_mod, Nat.mod_eq_of_lt hj, add_zero]

@[simp] theorem ind_one {z} : ind A z = 1 ↔ z ∈ A := by simp [ind]
@[simp] theorem ind_zero {z} : ind A z = 0 ↔ z ∉ A := by simp [ind]
@[simp] theorem ind_pos {z} : 0 < ind A z ↔ z ∈ A := by simp [Nat.pos_iff_ne_zero]
theorem ind_le (A z) : ind A z ≤ 1 := by unfold ind; /-> ⊢ (if z ∈ A then 1 else 0) ≤ 1 -/ omg
@[simp] theorem bit_zero : bit 0 k = 0 := by simp [bit_eq]
@[simp] theorem sub_nil : sub K L i j 0 = 0 := by simp [sub_eq]

theorem sub_code : sub K L i j (code K K A x y) = code L L (cut A x (x + K) y (y + K)) (x + (i - 8)) (y + (j - 8)) := by
  rw [sub_eq]
  --> ⊢ (∑ k ∈ range (L * L), if 8 ≤ k / L + i ∧ k / L + i < K + 8 ∧ 8 ≤ k % L + j ∧ k % L + j < K + 8 ∧ bit (code K K A x y) (K * (k / L + i - 8) + (k % L + j - 8)) = 1 then P2 k else 0) = …
  refine sum_congr rfl fun k _ => @if_congr _ _ _ (_) (_) _ _ _ _ ?_ (P2_eq _) rfl
  --> k : ℕ;  x✝ : k ∈ range (L * L)
  --> ⊢ … ↔ (fun k => (x + (↑i - 8) + ↑(k / L), y + (↑j - 8) + ↑(k % L)) ∈ cut A x (x + ↑K) y (y + ↑K)) k
  beta_reduce
  --> ⊢ 8 ≤ k / L + i ∧ k / L + i < K + 8 ∧ 8 ≤ k % L + j ∧ k % L + j < K + 8 ∧ bit (code K K A x y) (K * (k / L + i - 8) + (k % L + j - 8)) = 1 ↔ (x + (↑i - 8) + ↑(k / L), y + (↑j - 8) + ↑(k % L)) ∈ cut A x (x + ↑K) y (y + ↑K)
  generalize k / L = a, k % L = b
  --> a b : ℕ
  --> ⊢ 8 ≤ a + i ∧ a + i < K + 8 ∧ 8 ≤ b + j ∧ b + j < K + 8 ∧ bit (code K K A x y) (K * (a + i - 8) + (b + j - 8)) = 1 ↔ (x + (↑i - 8) + ↑a, y + (↑j - 8) + ↑b) ∈ cut A x (x + ↑K) y (y + ↑K)
  by_cases h : 8 ≤ a + i ∧ a + i < K + 8 ∧ 8 ≤ b + j ∧ b + j < K + 8
  --> h : 8 ≤ a + i ∧ a + i < K + 8 ∧ 8 ≤ b + j ∧ b + j < K + 8
  · rw [bit_at (by omega) (by omega), ind_one, show x + ↑(a + i - 8) = x + (i - 8) + a by omega,
      show y + ↑(b + j - 8) = y + (j - 8) + b by omega]
    --> ⊢ 8 ≤ a + i ∧ a + i < K + 8 ∧ 8 ≤ b + j ∧ b + j < K + 8 ∧ … ∈ A ↔ (x + (↑i - 8) + ↑a, y + (↑j - 8) + ↑b) ∈ cut A x (x + ↑K) y (y + ↑K)
    grind
  --> h : ¬(8 ≤ a + i ∧ a + i < K + 8 ∧ 8 ≤ b + j ∧ b + j < K + 8)
  · grind

theorem tog_code (h : k < K * w) : tog (code K w A x y) k = code K w (flp A (x + (k / K : ℕ), y + (k % K : ℕ))) x y := by
  refine (tog_bits h).trans (bits_congr fun i _ => ?_)
  --> i : ℕ;  x✝ : i < K * w
  --> ⊢ ((x + ↑(i / K), y + ↑(i % K)) ∈ A ↔ i ≠ k) ↔ (x + ↑(i / K), y + ↑(i % K)) ∈ flp A (x + ↑(k / K), y + ↑(k % K))
  simp only [mem_flp, ne_eq, Prod.mk.injEq, add_right_inj, Nat.cast_inj, ← Nat.ext_div_mod_iff]

theorem tog_at (hi : i < w) (hj : j < K) : tog (code K w A x y) (K * i + j) = code K w (flp A (x + i, y + j)) x y := by
  rw [tog_code (by nlinarith), Nat.mul_add_div (by omega), Nat.div_eq_of_lt hj, Nat.mul_add_mod, Nat.mod_eq_of_lt hj, add_zero]

theorem rate_eq : rate A (x, y) =
    if (x, y) ∈ A then 1 else ind A (x + 1, y) + ind A (x - 1, y) + ind A (x, y + 1) + ind A (x, y - 1) := by simp [rate]

theorem prate_code (hi : i + 2 < K) (hj : j + 2 < K) :
    prate K (K * (i + 1) + (j + 1)) (code K K A x y) = rate A (x + (i + 1), y + (j + 1)) := by
  rw [prate_eq, rate_eq, show K * (i + 1) + (j + 1) + K = K * (i + 2) + (j + 1) by ring,
    show K * (i + 1) + (j + 1) - K = K * i + (j + 1) by grind, add_assoc _ _ 1, Nat.add_succ_sub_one]
  simp (disch := omega) only [bit_at, ind_one]
  --> ⊢ (if (x + ↑(i + 1), y + ↑(j + 1)) ∈ A then 1 else ind A (x + ↑(i + 2), y + ↑(j + 1)) + ind A (x + ↑i, y + ↑(j + 1)) + ind A (x + ↑(i + 1), y + ↑(j + 1 + 1)) + ind A (x + ↑(i + 1), y + ↑j)) = if (x + (↑i + 1), y + (↑j + 1)) ∈ A then 1 else ind A (x + (↑i + 1) + 1, y + (↑j + 1)) + ind A (x + (↑i + 1) - 1, y + (↑j + 1)) + ind A (x + (↑i + 1), y + (↑j + 1) + 1) + ind A (x + (↑i + 1), y + (↑j + 1) - 1)
  push_cast; /-> ⊢ (if (x + (↑i + 1), y + (↑j + 1)) ∈ A then 1 else ind A (x + (↑i + 2), y + (↑j + 1)) + ind A (x + ↑i, y + (↑j + 1)) + ind A (x + (↑i + 1), y + (↑j + 1 + 1)) + ind A (x + (↑i + 1), y + ↑j)) = … -/ ring_nf

theorem code_div : code K w A x y / 2 ^ (K * i) = code K (w - i) A (x + i) y := by
  rw [code, bits_div, ← Nat.mul_sub]
  --> ⊢ (bits (K * (w - i)) fun k => (x + ↑((k + K * i) / K), y + ↑((k + K * i) % K)) ∈ A) = code K (w - i) A (x + ↑i) y
  refine bits_congr fun k e => ?_
  --> k : ℕ;  e : k < K * (w - i)
  --> ⊢ (x + ↑((k + K * i) / K), y + ↑((k + K * i) % K)) ∈ A ↔ (x + ↑i + ↑(k / K), y + ↑(k % K)) ∈ A
  rw [Nat.add_mul_div_left _ _ (Nat.pos_of_lt_mul_right e), Nat.add_mul_mod_self_left, add_comm _ i, Nat.cast_add, add_assoc]

theorem code_mod (h : i ≤ w) : code K w A x y % 2 ^ (K * i) = code K i A x y := by
  rw [code, bits_mod, min_eq_left (by gcongr), code]

theorem code_add (K i j A x y) : code K (i + j) A x y = code K i A x y + code K j A (x + i) y * 2 ^ (K * i) := by
  rw [← Nat.mod_add_div' (code K (i + j) A x y) (2 ^ (K * i)), code_div, code_mod (by omega), add_tsub_cancel_left]

theorem code_one : code K 1 A x y = seg K A x y := by
  rw [code, mul_one]; /-> ⊢ (bits K fun k => (x + ↑(k / K), y + ↑(k % K)) ∈ A) = seg K A x y -/ exact bits_congr fun k e => by simp only [Nat.div_eq_of_lt e, Nat.mod_eq_of_lt e, Nat.cast_zero, add_zero]

theorem code_sum : code K w A x y = ∑ j ∈ range w, seg K A (x + j) y * 2 ^ (K * j) := by
  induction w with
  --> ⊢ code K 0 A x y = ∑ j ∈ range 0, seg K A (x + ↑j) y * 2 ^ (K * j)
  | zero => rfl
  --> ih : code K w A x y = ∑ j ∈ range w, seg K A (x + ↑j) y * 2 ^ (K * j)
  --> ⊢ code K (w + 1) A x y = ∑ j ∈ range (w + 1), seg K A (x + ↑j) y * 2 ^ (K * j)
  | succ w ih => rw [code_add, code_one, ih, sum_range_succ]

theorem seg_div : seg h A x y / 2 ^ i = seg (h - i) A x (y + i) :=
  bits_div.trans (bits_congr fun k _ => by push_cast; /-> ⊢ (x, y + (↑k + ↑i)) ∈ A ↔ (x, y + ↑i + ↑k) ∈ A -/ ring_nf)

theorem seg_mod (e : i ≤ h) : seg h A x y % 2 ^ i = seg i A x y := by rw [seg, bits_mod, min_eq_left e, seg]

theorem code_field (hi : i < w) (e : j + h ≤ K) : code K w A x y / 2 ^ (K * i + j) % 2 ^ h = seg h A (x + i) (y + j) := by
  rw [pow_add, ← Nat.div_div_eq_div_mul, code_div, ← Nat.mod_mul_right_div_self, ← pow_add,
    ← Nat.mod_mod_of_dvd _ (pow_dvd_pow 2 (e.trans (mul_one K).ge)), code_mod (by omega), code_one, seg_mod e, seg_div,
    add_tsub_cancel_left]

/-- Tables of additive functions of 25 bits. -/
theorem lin_table {T : ℕ → ℕ} (F : ℕ → ℕ → ℕ)
    (h : ∀ i, T i = F (i / 12360) (if i % 12360 < 8192 then i % 12360 else (i % 12360 - 8192) * 8192)) (t p : ℕ) :
    T (t * 12360 + p % 8192) + T (t * 12360 + (p / 8192 % 4096 + 8192)) = F t (p % 8192) + F t (p / 8192 % 4096 * 8192) := by
  rw [h, h]
  --> ⊢ F ((t * 12360 + p % 8192) / 12360) (if (t * 12360 + p % 8192) % 12360 < 8192 then (t * 12360 + p % 8192) % 12360 else ((t * 12360 + p % 8192) % 12360 - 8192) * 8192) + F (… / 12360) (if (t * 12360 + (p / 8192 % 4096 + 8192)) % 12360 < 8192 then (t * 12360 + (p / 8192 % 4096 + 8192)) % 12360 else ((t * 12360 + (p / 8192 % 4096 + 8192)) % 12360 - 8192) * 8192) = …
  exact congr_arg₂ _ (congr_arg₂ F (by omega) (by omg)) (congr_arg₂ F (by omega) (by omg))

theorem shift_sub (hj : j < 16) (h : p < B%25) : shift i j p = sub 5 5 i j p := by
  rw [shift_eq, sh_eq, lin_table (fun t => sub 5 5 (t / 16) (t % 16)) ShT_eq, show (i * 16 + j) / 16 = i by omega,
    show (i * 16 + j) % 16 = j by omega]
  --> ⊢ sub 5 5 i j (p % 8192) + sub 5 5 i j (p / 8192 % 4096 * 8192) = sub 5 5 i j p
  simp only [sub_eq, ← sum_add_distrib, ite_and]
  refine sum_congr rfl fun k _ => ?_
  --> k : ℕ;  x✝ : k ∈ range (5 * 5)  ⊢ (long)
  have := bit_split h (5 * (k / 5 + i - 8) + (k % 5 + j - 8))
  --> this : bit (p % 8192) (5 * (k / 5 + i - 8) + (k % 5 + j - 8)) + bit (p / 8192 % 4096 * 8192) (5 * (k / 5 + i - 8) + (k % 5 + j - 8)) = bit p (5 * (k / 5 + i - 8) + (k % 5 + j - 8))
  --> ⊢ (long)
  have := bit_le p (5 * (k / 5 + i - 8) + (k % 5 + j - 8))
  --> this : bit p (5 * (k / 5 + i - 8) + (k % 5 + j - 8)) ≤ 1  ⊢ (long)
  split_ifs <;> omega

theorem shift_code (hj : j < 16) : shift i j (code 5 5 A x y) = code 5 5 (cut A x (x + 5) y (y + 5)) (x + (i - 8)) (y + (j - 8)) :=
  (shift_sub hj code_lt).trans sub_code

theorem sum_grid {M : Type} [AddCommMonoid M] (f : ℕ → M) (K w : ℕ) :
    ∑ k ∈ range (K * w), f k = ∑ i ∈ range w, ∑ j ∈ range K, f (K * i + j) := by
  induction w with
  | zero => rfl
  | succ w ih => rw [mul_add_one, sum_range_add, ih, sum_range_succ]

attribute [irreducible] code seg bits

end CP
end
end

section -- A.Sums

/-! Sums over the lattice, and over the windows of a set. -/
open Finset Problem
noncomputable section
namespace CP

structure Sum2 (f : ℤ → ℤ → ℝ) (s : ℝ) : Prop where
  out : HasSum (fun z : Site => f z.1 z.2) s

variable {A B : Conf} {x y : ℤ} {K : ℕ} {f g : ℤ → ℤ → ℝ} {s t : ℝ} {φ ψ : ℕ → ℝ}

namespace Sum2
theorem add (h : Sum2 f s) (e : Sum2 g t) : Sum2 (fun x y => f x y + g x y) (s + t) := ⟨h.1.add e.1⟩
theorem sub (h : Sum2 f s) (e : Sum2 g t) : Sum2 (fun x y => f x y - g x y) (s - t) := ⟨h.1.sub e.1⟩
theorem mul (h : Sum2 f s) (t : ℝ) : Sum2 (fun x y => t * f x y) (t * s) := ⟨h.1.mul_left t⟩
theorem shift (h : Sum2 f s) (a b : ℤ) : Sum2 (fun x y => f (x + a) (y + b)) s := ⟨h.1.shift (a, b)⟩
theorem back (h : Sum2 f s) (a b : ℤ) : Sum2 (fun x y => f (x - a) (y - b)) s := h.shift (-a) (-b)
theorem swap (h : Sum2 f s) : Sum2 (fun x y => f y x) s := ⟨(Equiv.prodComm ℤ ℤ).hasSum_iff.2 h.1⟩
theorem le (h : Sum2 f s) (e : Sum2 g t) (c : ∀ x y, f x y ≤ g x y) : s ≤ t := hasSum_le (fun _ => c _ _) h.1 e.1
theorem conv (h : Sum2 f s) (e : ∀ x y, g x y = f x y) (c : t = s := by rfl) : Sum2 g t := ⟨h.1.conv (fun _ => e _ _) c⟩
theorem eq (h : Sum2 f s) (e : Sum2 g t) (c : ∀ x y, f x y = g x y) : s = t := h.1.unique (e.conv c).1
theorem sum {f : ℕ → ℤ → ℤ → ℝ} {s : ℕ → ℝ} (n : ℕ) (h : ∀ i < n, Sum2 (f i) (s i)) :
    Sum2 (fun x y => ∑ i ∈ range n, f i x y) (∑ i ∈ range n, s i) := ⟨hasSum_sum fun i e => (h i (mem_range.1 e)).1⟩
theorem of (S : Conf) (h : ∀ x y, (x, y) ∉ S → f x y = 0) : Sum2 f (∑ z ∈ S, f z.1 z.2) :=
  ⟨hasSum_sum_of_ne_finset_zero fun _ => h _ _⟩

theorem rect (a b : ℤ) (w h : ℕ) (e : ∀ x y, x < a ∨ a + w ≤ x ∨ y < b ∨ b + h ≤ y → f x y = 0) :
    Sum2 f (∑ i ∈ range w, ∑ j ∈ range h, f (a + i) (b + j)) := by
  refine (of (f := f) (Ico a (a + w) ×ˢ Ico b (b + h)) fun x y c => e x y (by grind)).conv (by simp) ?_
  --> ⊢ ∑ i ∈ range w, ∑ j ∈ range h, f (a + ↑i) (b + ↑j) = ∑ z ∈ Ico a (a + ↑w) ×ˢ Ico b (b + ↑h), f z.1 z.2
  simp [sum_product, Int.Ico_eq_finset_map]
end Sum2

theorem sum2_flux (A : Conf) (f : Site → ℝ) : Sum2 (fun x y => rate A (x, y) * f (x, y)) (flux A f) := ⟨hasSum_flux A f⟩
theorem sum2_mem (A : Conf) (f : Site → ℝ) : Sum2 (fun x y => ind A (x, y) * f (x, y)) (∑ z ∈ A, f z) :=
  ⟨by simpa [ind] using hasSum_mem A f⟩
theorem sum2_ind (A : Conf) : Sum2 (fun x y => ind A (x, y)) #A := by simpa using sum2_mem A 1

theorem sum_cut (A : Conf) (x y : ℤ) (w h : ℕ) (f : Site → ℕ) :
    ∑ z ∈ cut A x (x + w) y (y + h), f z = ∑ i ∈ range w, ∑ j ∈ range h, ind A (x + i, y + j) * f (x + i, y + j) := by
  rify
  --> ⊢ ∑ x ∈ cut A x (x + ↑w) y (y + ↑h), ↑(f x) = ∑ x_1 ∈ range w, ∑ x_2 ∈ range h, ↑(ind A (x + ↑x_1, y + ↑x_2)) * ↑(f (x + ↑x_1, y + ↑x_2))
  rw [(sum2_mem _ _).eq (.rect x y w h fun a b e => by simp; grind) fun _ _ => rfl]
  --> ⊢ ∑ i ∈ range w, ∑ j ∈ range h, ↑(ind (cut A x (x + ↑w) y (y + ↑h)) (x + ↑i, y + ↑j)) * ↑(f (x + ↑i, y + ↑j)) = …
  congr! 4 with i hi j hj
  --> i : ℕ;  hi : i ∈ range w;  j : ℕ;  hj : j ∈ range h
  --> ⊢ ind (cut A x (x + ↑w) y (y + ↑h)) (x + ↑i, y + ↑j) = ind A (x + ↑i, y + ↑j)
  grind [ind]

theorem pop_code : pop (code 5 5 A x y) = #(cut A x (x + 5) y (y + 5)) := by
  rw [pop_eq, PcT_eq, PcT_eq, if_pos (by omega), if_neg (by omega), ← sum_add_distrib, card_eq_sum_ones]
  --> ⊢ ∑ x_1 ∈ range 25, (bit (code 5 5 A x y % 8192) x_1 + bit ((code 5 5 A x y / 8192 % 4096 + 8192 - 8192) * 8192) x_1) = ∑ x ∈ cut A x (x + 5) y (y + 5), 1
  simp only [add_tsub_cancel_right, bit_split (code_lt (K := 5) (w := 5))]
  --> ⊢ ∑ x_1 ∈ range 25, bit (code 5 5 A x y) x_1 = ∑ x ∈ cut A x (x + 5) y (y + 5), 1
  refine (sum_grid _ 5 5).trans (.trans ?_ (sum_cut A x y 5 5 _).symm)
  --> ⊢ ∑ i ∈ range 5, ∑ j ∈ range 5, bit (code 5 5 A x y) (5 * i + j) = ∑ i ∈ range 5, ∑ j ∈ range 5, ind A (x + ↑i, y + ↑j) * 1
  congr! 2 with i hi j hj
  --> i : ℕ;  hi : i ∈ range 5;  j : ℕ;  hj : j ∈ range 5
  --> ⊢ bit (code 5 5 A x y) (5 * i + j) = ind A (x + ↑i, y + ↑j) * 1
  rw [bit_at (by grind) (by grind), mul_one]

def near (K : ℕ) (A : Conf) : Conf := A.biUnion fun z => Ioc (z.1 - K) z.1 ×ˢ Ioc (z.2 - K) z.2
def ws {M : Type} [AddCommMonoid M] (K : ℕ) (φ : ℕ → M) (A : Conf) : M := ∑ z ∈ near K A, φ (code K K A z.1 z.2)

theorem sum2_ws (K : ℕ) (A : Conf) (φ : ℕ → ℝ) (h : φ 0 = 0) : Sum2 (fun x y => φ (code K K A x y)) (ws K φ A) :=
  .of _ fun x y e => by rwa [code_zero fun i j _ _ _ _ c => e (mem_biUnion.2 ⟨_, c, by grind⟩)]

@[simp] theorem ws_empty {M : Type} [AddCommMonoid M] (φ : ℕ → M) : ws K φ ∅ = 0 := rfl
theorem ws_add : ws K (fun p => φ p + ψ p) A = ws K φ A + ws K ψ A := sum_add_distrib
theorem ws_sub : ws K (fun p => φ p - ψ p) A = ws K φ A - ws K ψ A := sum_sub_distrib ..
theorem ws_mul : ws K (fun p => t * φ p) A = t * ws K φ A := (mul_sum ..).symm
@[push_cast] theorem ws_cast (φ : ℕ → ℕ) : (ws K φ A : ℕ) = ws K (fun p => (φ p : ℝ)) A := Nat.cast_sum ..

theorem ws_bit (h : 0 < K) : ws K (fun p => (bit p 0 : ℝ)) A = #A :=
  (sum2_ws K A _ (by simp)).eq (sum2_ind A) (by simp [bit_code, h])

theorem ws_flp (h : φ 0 = 0) : ws K φ (flp A (x, y)) - ws K φ A = ∑ i ∈ range K, ∑ j ∈ range K,
    (φ (code K K (flp A (x, y)) (x - (K - 1) + i) (y - (K - 1) + j)) - φ (code K K A (x - (K - 1) + i) (y - (K - 1) + j))) :=
  ((sum2_ws K _ φ h).sub (sum2_ws K A φ h)).eq (.rect (f := fun a b => φ (code K K _ a b) - φ (code K K A a b)) _ _ _ _
    fun a b e => sub_eq_zero.2 (congr_arg φ (by ccg))) fun _ _ => rfl

theorem sub_inner {L i j : ℕ} (hi : i + L ≤ K) (hj : j + L ≤ K) : sub K L (i + 8) (j + 8) (code K K A x y) = code L L A (x + i) (y + j) := by
  simp [sub_code]; /-> ⊢ code L L (cut A x (x + ↑K) y (y + ↑K)) (x + ↑i) (y + ↑j) = code L L A (x + ↑i) (y + ↑j) -/ ccg

theorem certify (K : ℕ) (A : Conf) (S T : ℕ → ℝ) (φ : ℕ → ℝ) (e : φ 0 = 0)
    (h : ∀ x y p, p = code K K A x y → p = 0 ∨ φ p + (S (sub K K 9 8 p) - S (sub K K 9 8 (sub K K 7 8 p)) +
      (T (sub K K 8 9 p) - T (sub K K 8 9 (sub K K 8 7 p)))) ≤ 0) : ws K φ A ≤ 0 := by
  have a := sum2_ws K A (fun p => S (sub K K 9 8 p) - S 0) (by simp)
  --> a : Sum2 (fun x y => S (sub K K 9 8 (code K K A x y)) - S 0) (ws K (fun p => S (sub K K 9 8 p) - S 0) A)
  have b := sum2_ws K A (fun p => T (sub K K 8 9 p) - T 0) (by simp)
  --> b : Sum2 (fun x y => T (sub K K 8 9 (code K K A x y)) - T 0) (ws K (fun p => T (sub K K 8 9 p) - T 0) A)
  refine ((sum2_ws K A φ e).le (((a.back 1 0).sub a).add ((b.back 0 1).sub b)) fun x y => ?_).trans (by simp)
  --> x y : ℤ
  --> ⊢ φ (code K K A x y) ≤ S (sub K K 9 8 (code K K A (x - 1) (y - 0))) - S 0 - (S (sub K K 9 8 (code K K A x y)) - S 0) + (T (sub K K 8 9 (code K K A (x - 0) (y - 1))) - T 0 - (T (sub K K 8 9 (code K K A x y)) - T 0))
  rw [show sub K K 9 8 (code K K A (x - 1) (y - 0)) = sub K K 9 8 (sub K K 7 8 (code K K A x y)) by clear * -; simp [sub_code]; /-> ⊢ code K K (cut A (x - 1) (x - 1 + ↑K) y (y + ↑K)) x y = code K K (cut (cut A x (x + ↑K) y (y + ↑K)) (x + -1) (x + -1 + ↑K) y (y + ↑K)) x y -/ ccg,
    show sub K K 8 9 (code K K A (x - 0) (y - 1)) = sub K K 8 9 (sub K K 8 7 (code K K A x y)) by clear * -; simp [sub_code]; /-> ⊢ code K K (cut A x (x + ↑K) (y - 1) (y - 1 + ↑K)) x y = code K K (cut (cut A x (x + ↑K) y (y + ↑K)) x (x + ↑K) (y + -1) (y + -1 + ↑K)) x y -/ ccg]
  --> ⊢ φ (code K K A x y) ≤ S (sub K K 9 8 (sub K K 7 8 (code K K A x y))) - S 0 - … + (T (sub K K 8 9 (sub K K 8 7 (code K K A x y))) - T 0 - …)
  obtain h | h := h x y _ rfl
  --> h : code K K A x y = 0
  · simp [h, e]
  --> h : φ (code K K A x y) + (S (sub K K 9 8 (code K K A x y)) - S (sub K K 9 8 (sub K K 7 8 (code K K A x y))) + (T (sub K K 8 9 (code K K A x y)) - T (sub K K 8 9 (sub K K 8 7 (code K K A x y))))) ≤ 0
  · linarith

theorem exists_box (A : Conf) : ∃ N : ℕ, Box A (-N) N (-N) N :=
  ⟨A.sup (fun z => z.1.natAbs + z.2.natAbs) + 1, fun x y h => by
    --> ⊢ -↑((sup A fun z => z.1.natAbs + z.2.natAbs) + 1) ≤ x ∧ x < ↑((sup A fun z => z.1.natAbs + z.2.natAbs) + 1) ∧ -↑((sup A fun z => z.1.natAbs + z.2.natAbs) + 1) ≤ y ∧ y < ↑((sup A fun z => z.1.natAbs + z.2.natAbs) + 1)
    have := le_sup (f := fun z : Site => z.1.natAbs + z.2.natAbs) h
    --> this : (x, y).1.natAbs + (x, y).2.natAbs ≤ sup A fun z => z.1.natAbs + z.2.natAbs
    dsimp only at this; /-> this : x.natAbs + y.natAbs ≤ sup A fun z => z.1.natAbs + z.2.natAbs -/ omega⟩

theorem telescope (f : ℤ → ℝ) (a : ℤ) (n : ℕ) : ∑ i ∈ range n, (f (a + i) - f (a + i + 1)) = f a - f (a + n) := by
  simpa only [Nat.cast_succ, add_assoc, Nat.cast_zero, add_zero] using sum_range_sub' (f <| a + ·) n

theorem mem_iso {c : Bool} {t : Site} :
    (x, y) ∈ A.image (iso false false c t) ↔ (if c then (y - t.1, x - t.2) else (x - t.1, y - t.2)) ∈ A := by
  cases c <;> simp [iso, ← eq_sub_iff_add_eq]

/-- Each level of `π` has a last site. -/
theorem levels_le {f : ℤ → ℤ → ℕ} (h : Sum2 (f · ·) s) (π l : Site → ℤ) (w : Site)
    (e : ∀ x y, (x, y) ∈ A ∨ (x, y) + w ∈ A → (∀ z, π z = π (x, y) → l (x, y) < l z → z ∉ A ∧ z + w ∉ A) → f x y = 1) :
    #(A.image π) ≤ s := by
  let B := A ∪ A.image (· - w)
  have hB (z) : z ∈ B ↔ z ∈ A ∨ z + w ∈ A := by simp [B, sub_eq_iff_eq_add]
  refine le_trans ?_ ((sum2_ind {z ∈ B | ∀ u ∈ B, π u = π z → l u ≤ l z}).le h fun x y => ?_)
  --> ⊢ ↑(#(image π A)) ≤ ↑(#({z ∈ B | ∀ u ∈ B, π u = π z → l u ≤ l z}))
  · refine Nat.cast_le.2 (card_le_card_of_surjOn π fun k hk => ?_)
    --> k : ℤ;  hk : k ∈ ↑(image π A)  ⊢ k ∈ π '' ↑({z ∈ B | ∀ u ∈ B, π u = π z → l u ≤ l z})
    obtain ⟨z, hz, rfl⟩ := mem_image.1 hk
    --> z : Site;  hz : z ∈ A;  hk : π z ∈ ↑(image π A)
    --> ⊢ π z ∈ π '' ↑({z ∈ B | ∀ u ∈ B, π u = π z → l u ≤ l z})
    obtain ⟨u, hu, m⟩ := exists_max_image {u ∈ B | π u = π z} l ⟨z, by simp [hB, hz]⟩
    --> u : Site;  hu : u ∈ {u ∈ B | π u = π z};  m : ∀ x' ∈ {u ∈ B | π u = π z}, l x' ≤ l u
    rw [mem_filter] at hu
    --> hu : u ∈ B ∧ π u = π z
    exact ⟨u, mem_filter.2 ⟨hu.1, fun v a b => m v (mem_filter.2 ⟨a, b.trans hu.2⟩)⟩, hu.2⟩
  --> x y : ℤ  ⊢ ↑(ind ({z ∈ B | ∀ u ∈ B, π u = π z → l u ≤ l z}) (x, y)) ≤ ↑(f x y)
  · rw [ind, Nat.cast_le]
    --> ⊢ (if (x, y) ∈ {z ∈ B | ∀ u ∈ B, π u = π z → l u ≤ l z} then 1 else 0) ≤ f x y
    split_ifs with c
    --> c : (x, y) ∈ {z ∈ B | ∀ u ∈ B, π u = π z → l u ≤ l z}  ⊢ 1 ≤ f x y
    · rw [mem_filter, hB] at c
      --> c : ((x, y) ∈ A ∨ (x, y) + w ∈ A) ∧ ∀ u ∈ B, π u = π (x, y) → l u ≤ l (x, y)
      exact (e x y c.1 fun z a b => not_or.1 fun m => (c.2 z ((hB z).2 m) a).not_gt b).ge
    --> c : (x, y) ∉ {z ∈ B | ∀ u ∈ B, π u = π z → l u ≤ l z}  ⊢ 0 ≤ f x y
    · simp

@[simp] theorem ends_zero {o v w} : ends K o v w 0 = 0 := by simp [ends_eq]

theorem rim_ge (h : K = 3 ∨ K = 4) (A : Conf) : 2 * √(#A) ≤ ws K (fun p => (rim K p : ℝ)) A := by
  have a := levels_le (A := A) (sum2_ws K A (ends K 0 K 1 ·) (by simp)) (·.2) (·.1) (0, 1) fun x y m e => by
    --> x y : ℤ;  m : (x, y) ∈ A ∨ (x, y) + (0, 1) ∈ A
    --> e : ∀ (z : Site), z.2 = (x, y).2 → (x, y).1 < z.1 → z ∉ A ∧ z + (0, 1) ∉ A
    --> ⊢ ends K 0 K 1 (code K K A x y) = 1
    have e (k) (h : 0 < k) := e (x + k, y) rfl (by simpa)
    --> e : ∀ (k : ℤ), 0 < k → (x + k, y) ∉ A ∧ (x + k, y) + (0, 1) ∉ A
    simp at m e
    --> m : (x, y) ∈ A ∨ (x, y + 1) ∈ A;  e : ∀ (k : ℤ), 0 < k → (x + k, y) ∉ A ∧ (x + k, y + 1) ∉ A
    obtain rfl | rfl := h <;> simp [ends_eq, sum_range_succ, bit_code, m, e]
  --> a : ↑(#(image (fun x => x.2) A)) ≤ ws K (fun x => ↑(ends K 0 K 1 x)) A
  have b := levels_le (A := A) (sum2_ws K A (ends K 0 1 K ·) (by simp)) (·.1) (·.2) (1, 0) fun x y m e => by
    --> x y : ℤ;  m : (x, y) ∈ A ∨ (x, y) + (1, 0) ∈ A
    --> e : ∀ (z : Site), z.1 = (x, y).1 → (x, y).2 < z.2 → z ∉ A ∧ z + (1, 0) ∉ A
    --> ⊢ ends K 0 1 K (code K K A x y) = 1
    have e (k) (h : 0 < k) := e (x, y + k) rfl (by simpa)
    --> e : ∀ (k : ℤ), 0 < k → (x, y + k) ∉ A ∧ (x, y + k) + (1, 0) ∉ A
    simp at m e
    --> m : (x, y) ∈ A ∨ (x + 1, y) ∈ A;  e : ∀ (k : ℤ), 0 < k → (x, y + k) ∉ A ∧ (x + 1, y + k) ∉ A
    obtain rfl | rfl := h <;> simp [ends_eq, sum_range_succ, bit_code, m, e]
  --> b : ↑(#(image (fun x => x.1) A)) ≤ ws K (fun x => ↑(ends K 0 1 K x)) A
  simp only [rim_eq, Nat.cast_add, ws_add]
  --> ⊢ 2 * √↑(#A) ≤ ws K (fun p => ↑(ends K 0 K 1 p)) A + ws K (fun p => ↑(ends K 0 1 K p)) A
  grw [← a, ← b, card_le_card A.subset_product, card_product, Nat.cast_mul, add_comm]
  --> ⊢ 2 * √(↑(#(image Prod.fst A)) * ↑(#(image Prod.snd A))) ≤ ↑(#(image (fun x => x.1) A)) + ↑(#(image (fun x => x.2) A))
  exact two_mul_le_add_of_sq_eq_mul (by simp) (by simp) (Real.sq_sqrt (by positivity))
theorem code_succ {K w A x y} : code K (w + 1) A x y = seg K A x y + code K w A (x + 1) y * 2 ^ K := by
  rw [add_comm, code_add, code_one]; /-> ⊢ seg K A x y + code K w A (x + ↑1) y * 2 ^ (K * 1) = seg K A x y + code K w A (x + 1) y * 2 ^ K -/ simp
@[simp] theorem code_nil {K A x y} : code K 0 A x y = 0 := by simp [code_sum]

theorem seg_succ {h A x y} : seg (h + 1) A x y = ind A (x, y) + seg h A x (y + 1) * 2 := by
  rw [add_comm, seg, seg, bits_add]; /-> ⊢ (bits 1 fun k => (x, y + ↑k) ∈ A) + (bits h fun k => (x, y + ↑(1 + k)) ∈ A) * 2 ^ 1 = ind A (x, y) + (bits h fun k => (x, y + 1 + ↑k) ∈ A) * 2 -/ simp [bits.eq_1 1, ind, add_assoc]
@[simp] theorem seg_nil {A x y} : seg 0 A x y = 0 := by simp [seg, bits]


end CP
end
end

section -- A.Cell


/-! The cell and the total rate of a set, and the class of a site. -/
open Finset Problem
noncomputable section
namespace CP

@[irreducible] def stat (f : ℕ → ℕ → ℕ → ℕ → ℕ) (A : Conf) : ℕ := ws 2 (fun p => f (bit p 0) (bit p 1) (bit p 2) (bit p 3)) A
notation "cell" => stat cell2
notation "dgr" => stat deg2
def cls (A : Conf) (z : Site) : ℕ := Cls (code 3 3 A (z.1 - 1) (z.2 - 1))

variable (A : Conf) (z : Site) (f : ℕ → ℕ → ℕ → ℕ → ℕ)

theorem sum2_stat (h : f 0 0 0 0 = 0 := by simp [cell2_eq, deg2_eq, plaq_eq]) :
    Sum2 (fun x y => f (ind A (x, y)) (ind A (x, y + 1)) (ind A (x + 1, y)) (ind A (x + 1, y + 1))) (stat f A) := by
  rw [stat, ws_cast]
  --> ⊢ Sum2 … (ws 2 (fun p => ↑(f (bit p 0) (bit p 1) (bit p 2) (bit p 3))) A)
  exact (sum2_ws 2 A (fun p => f (bit p 0) (bit p 1) (bit p 2) (bit p 3)) (by simpa)).conv (by simp [bit_code])

theorem cell_eq : cell A = stat plaq A + 1024 * #A := by
  rify
  --> ⊢ ↑(cell A) = ↑(stat plaq A) + 1024 * ↑(#A)
  exact (sum2_stat A _).eq ((sum2_stat A _).add ((sum2_ind A).mul _)) (by simp [cell2_eq])

theorem plaq_le : stat plaq A ≤ 9 * #A := by
  have h := sum2_ind A
  --> h : Sum2 (fun x y => ↑(ind A (x, y))) ↑(#A)
  have := (sum2_stat A plaq).le (((h.mul 7).add (h.shift 0 1)).add (h.shift 1 0)) fun x y => by
    --> x y : ℤ
    --> ⊢ ↑(plaq (ind A (x, y)) (ind A (x, y + 1)) (ind A (x + 1, y)) (ind A (x + 1, y + 1))) ≤ 7 * ↑(ind A (x, y)) + ↑(ind A (x + 0, y + 1)) + ↑(ind A (x + 1, y + 0))
    simp only [add_zero, plaq_eq, ind]; norm_cast; split_ifs <;> decide
  --> this : ↑(stat plaq A) ≤ 7 * ↑(#A) + ↑(#A) + ↑(#A)
  rify; /-> ⊢ ↑(stat plaq A) ≤ 9 * ↑(#A) -/ linarith

theorem cell_div {A : Conf} (h : #A ≤ 112) : cell A / 1024 = #A := by have := plaq_le A; rw [cell_eq]; /-> this : stat plaq A ≤ 9 * #A  ⊢ (stat plaq A + 1024 * #A) / 1024 = #A -/ omega
theorem cell_mod {A : Conf} (h : #A ≤ 112) : cell A % 1024 = stat plaq A := by have := plaq_le A; rw [cell_eq]; /-> this : stat plaq A ≤ 9 * #A  ⊢ (stat plaq A + 1024 * #A) % 1024 = stat plaq A -/ omega

theorem dgr_eq : (dgr A : ℝ) = deg A := by
  have a := sum2_mem A fun z => ind A (z.1 + 1, z.2) - 1
  --> a : Sum2 (fun x y => ↑(ind A (x, y)) * (↑(ind A ((x, y).1 + 1, (x, y).2)) - 1)) (∑ z ∈ A, (↑(ind A (z.1 + 1, z.2)) - 1))
  have b := sum2_mem A fun z => ind A (z.1, z.2 + 1) - 1
  --> b : Sum2 (fun x y => ↑(ind A (x, y)) * (↑(ind A ((x, y).1, (x, y).2 + 1)) - 1)) (∑ z ∈ A, (↑(ind A (z.1, z.2 + 1)) - 1))
  have c := sum2_ind A
  --> c : Sum2 (fun x y => ↑(ind A (x, y))) ↑(#A)
  refine ((sum2_stat A _).eq (((((sum2_flux A fun _ => 1).add ((a.back 1 0).sub a)).add ((b.back 0 1).sub b)).add
    (c.sub (c.shift 1 0))).add (c.sub (c.shift 0 1))) fun x y => ?_).trans (by simp [deg])
  --> x y : ℤ  ⊢ (long)
  simp only [deg2_eq, rate_eq, sub_add_cancel, sub_zero, add_zero, ind.eq_1 A (x, y)]
  have := ind_le A (x + 1, y); have := ind_le A (x, y + 1)
  --> this✝ : ind A (x + 1, y) ≤ 1;  this : ind A (x, y + 1) ≤ 1  ⊢ (long)
  rw [Nat.cast_mul, Nat.cast_sub (by omega), Nat.cast_sub (by omega)]
  split_ifs <;> push_cast <;> ring

theorem stat_iso (c t) (e : ∀ a b c d, f a b c d = f a c b d) (h : f 0 0 0 0 = 0) :
    stat f (A.image (iso false false c t)) = stat f A := by
  have := (sum2_stat A f h).back t.1 t.2
  --> this : Sum2 (fun x y => ↑(f (ind A (x - t.1, y - t.2)) (ind A (x - t.1, y - t.2 + 1)) (ind A (x - t.1 + 1, y - t.2)) (ind A (x - t.1 + 1, y - t.2 + 1)))) ↑(stat f A)
  rify
  --> ⊢ ↑(stat f (image (iso false false c t) A)) = ↑(stat f A)
  cases c
  --> ⊢ ↑(stat f (image (iso false false false t) A)) = ↑(stat f A)
  · exact (sum2_stat _ f h).eq this fun x y => by simp only [ind, mem_iso]; /-> x y : ℤ  ⊢ (long) -/ simp [add_sub_right_comm]
  --> ⊢ ↑(stat f (image (iso false false true t) A)) = ↑(stat f A)
  · exact (sum2_stat _ f h).eq this.swap fun x y => by rw [e]; simp only [ind, mem_iso]; simp [add_sub_right_comm]

theorem card_flp : #A + 1 - 2 * ind A z = #(flp A z) := by
  by_cases h : z ∈ A <;> simp [ind, flp, h]

theorem stat_flp {a b : ℕ} {p} (hp : p = code 3 3 A (z.1 - 1) (z.2 - 1)) (h : f 0 0 0 0 = 0)
    (e : let q p := ∑ x ∈ range 2, ∑ y ∈ range 2,
          f (bit p (3 * x + y)) (bit p (3 * x + (y + 1))) (bit p (3 * (x + 1) + y)) (bit p (3 * (x + 1) + (y + 1)))
        q p + a = q (tog p 4) + b) : stat f A + a = stat f (flp A z) + b := by
  obtain ⟨x, y⟩ := z
  --> x y : ℤ;  hp : p = code 3 3 A ((x, y).1 - 1) ((x, y).2 - 1)
  --> ⊢ stat f A + a = stat f (flp A (x, y)) + b
  simp [hp, tog_code, sum_range_succ, bit_code] at e
  unfold stat
  --> ⊢ ws 2 (fun p => f (bit p 0) (bit p 1) (bit p 2) (bit p 3)) A + a = ws 2 (fun p => f (bit p 0) (bit p 1) (bit p 2) (bit p 3)) (flp A (x, y)) + b
  rify at e ⊢
  --> ⊢ ws 2 (fun p => ↑(f (bit p 0) (bit p 1) (bit p 2) (bit p 3))) A + ↑a = ws 2 (fun p => ↑(f (bit p 0) (bit p 1) (bit p 2) (bit p 3))) (flp A (x, y)) + ↑b
  rw [eq_add_of_sub_eq (ws_flp (by simpa))]
  norm_num [sum_range_succ, bit_code]
  simp only [show ∀ x : ℤ, x - 1 + 2 = x + 1 by omega] at e
  linarith

variable [Ok]

theorem cls_lt : cls A z < 256 := (a_cls _ code_lt).1
theorem cls_mod : cls A z % 12 < 10 := (a_cls _ code_lt).2.1
theorem dies_cls : Dies (cls A z) = ind A z := (a_cls _ code_lt).2.2.1.trans (by simp [bit_code])
theorem cc_cls : Cc (cls A z) = rate A z :=
  (a_cls _ code_lt).2.2.2.1.trans ((prate_code (K := 3) (i := 0) (j := 0) (by simp) (by simp)).trans (by simp))
theorem cell_flp : cell A + Off (cls A z) - 2048 = cell (flp A z) :=
  Nat.sub_eq_of_eq_add (stat_flp A z _ rfl (by simp [cell2_eq, plaq_eq]) (a_cls _ code_lt).2.2.2.2.1)
theorem dgr_flp : dgr A + Dd (cls A z) - 5 = dgr (flp A z) :=
  Nat.sub_eq_of_eq_add (stat_flp A z _ rfl (by simp [deg2_eq]) (a_cls _ code_lt).2.2.2.2.2)

end CP
end
end

section -- A.Val


/-! Sums over 5x5 windows obey inclusion and exclusion. -/
open Finset Problem
noncomputable section
set_option maxHeartbeats 200000
namespace CP

structure Val (g : ℤ → ℤ → ℤ) : Prop where
  nil (a) : g a a = 0
  split (a b c d : ℤ) (h : a ≤ b ∧ b + 4 ≤ c ∧ c ≤ d := by omega) : g a d = g a c + g b d - g b c

def cl (a : ℕ) : ℤ := if a = 0 then 0 else if a = 1 then 5 else 1
def cr (a : ℕ) : ℤ := if a = 0 then 4 else 5
def dif (a : ℕ) (x : ℤ) (g : ℤ → ℤ → ℤ) : ℤ := g x (x + 5) - g (x + cl a) (x + cr a)

variable {A B : Conf} {x y : ℤ} {g : ℤ → ℤ → ℤ} {φ T : ℕ → ℕ} {a b : ℕ}

theorem Val.grid (h : Val g) (w : ℕ) (x : ℤ) : ∑ i ∈ range (w + 1), dif (if i < w then 2 else 1) (x + i) g = g x (x + w + 5) := by
  induction w generalizing x with
  --> ⊢ ∑ i ∈ range (0 + 1), dif (if i < 0 then 2 else 1) (x + ↑i) g = g x (x + ↑0 + 5)
  | zero => simp [dif, cl, cr, h.nil]
  | succ w ih =>
    --> ih : ∀ (x : ℤ), ∑ i ∈ range (w + 1), dif (if i < w then 2 else 1) (x + ↑i) g = g x (x + ↑w + 5)
    --> ⊢ ∑ i ∈ range (w + 1 + 1), dif (if i < w + 1 then 2 else 1) (x + ↑i) g = g x (x + ↑(w + 1) + 5)
    rw [sum_range_succ', h.split x (x + 1) (x + 5) (x + ↑(w + 1) + 5)]
    --> ⊢ ∑ k ∈ range (w + 1), dif (if k + 1 < w + 1 then 2 else 1) (x + ↑(k + 1)) g + dif (if 0 < w + 1 then 2 else 1) (x + ↑0) g = g x (x + 5) + g (x + 1) (x + ↑(w + 1) + 5) - g (x + 1) (x + 5)
    simp only [add_lt_add_iff_right, Nat.cast_succ, ← add_assoc, ← add_right_comm x 1, ih]
    --> ⊢ g (x + 1) (x + 1 + ↑w + 5) + … = g x (x + 5) + g (x + 1) (x + 1 + ↑w + 5) - g (x + 1) (x + 5)
    simp [dif, cl, cr]; /-> ⊢ g (x + 1) (x + 1 + ↑w + 5) + (g x (x + 5) - g (x + 1) (x + 5)) = … -/ ring

theorem Val.cross (h : Val g) : ∑ i ∈ range 5, dif (min (i - 1) 2) (x - i) g = g (x - 4) (x + 5) := by
  rw [h.split (x - 4) x (x + 4) (x + 5), h.split (x - 4) (x - 1) (x + 3) (x + 4), h.split (x - 4) (x - 2) (x + 2) (x + 3),
    h.split (x - 4) (x - 3) (x + 1) (x + 2)]
  --> ⊢ … = g (x - 4) (x + 1) + g (x - 3) (x + 2) - g (x - 3) (x + 1) + g (x - 2) (x + 3) - g (x - 2) (x + 2) + g (x - 1) (x + 4) - g (x - 1) (x + 3) + g x (x + 5) - g x (x + 4)
  simp [sum_range_succ, dif, cl, cr, h.nil]; /-> ⊢ g x (x + 5) + g (x - 1) (x - 1 + 5) + g (x - 2) (x - 2 + 5) + g (x - 3) (x - 3 + 5) + g (x - 4) (x - 4 + 5) - (g x (x + 4) + g (x - 1) (x - 1 + 4) + g (x - 3 + 1) (x - 3 + 5) + g (x - 4 + 1) (x - 4 + 5)) = … -/ ring_nf

theorem sum_dif (s : Finset ℕ) (g : ℕ → ℤ → ℤ → ℤ) : ∑ i ∈ s, dif a x (g i) = dif a x fun u v => ∑ i ∈ s, g i u v :=
  sum_sub_distrib ..

@[irreducible] def tot (φ : ℕ → ℕ) (A : Conf) : ℤ := ws 5 (fun p => φ p - φ 0) A
notation "EE" => tot PhiE
notation "FF" => tot PhiF

theorem code25 : code 5 5 A x y < B%25 := code_lt

@[simp] theorem tot_empty : tot φ ∅ = 0 := by rw [tot, ws_empty]

theorem sum2_tot (φ A) : Sum2 (fun x y => φ (code 5 5 A x y) - φ 0) (tot φ A) := by
  simpa [tot, ws] using sum2_ws 5 A (fun p => φ p - φ 0) (by simp)

theorem tot_zero (h : ∀ x y, (x, y) ∉ A) : tot φ A = 0 := by rw [conf_ext (A := A) (B := ∅) (by simpa), tot_empty]

theorem tot_split {U I L R : Conf} (P : ℤ → ℤ → Prop)
    (h : ∀ x y, P x y → code 5 5 U x y = code 5 5 L x y ∧ code 5 5 I x y = code 5 5 R x y := by intros; constructor <;> ccg)
    (e : ∀ x y, ¬P x y → code 5 5 U x y = code 5 5 R x y ∧ code 5 5 I x y = code 5 5 L x y := by intros; constructor <;> ccg) :
    tot φ U = tot φ L + tot φ R - tot φ I := by
  rify
  --> ⊢ ↑(tot φ U) = ↑(tot φ L) + ↑(tot φ R) - ↑(tot φ I)
  refine (sum2_tot _ _).eq (((sum2_tot _ _).add (sum2_tot _ _)).sub (sum2_tot _ _)) fun x y => ?_
  --> x y : ℤ
  --> ⊢ ↑(φ (code 5 5 U x y)) - ↑(φ 0) = ↑(φ (code 5 5 L x y)) - ↑(φ 0) + (↑(φ (code 5 5 R x y)) - ↑(φ 0)) - (↑(φ (code 5 5 I x y)) - ↑(φ 0))
  by_cases c : P x y
  --> c : P x y
  · simp [h x y c]
  --> c : ¬P x y
  · simp [e x y c]

theorem val_x (φ A c d) : Val fun a b => tot φ (cut A a b c d) :=
  ⟨fun _ => tot_zero (by grind), fun _ b _ _ _ => tot_split fun x _ => x < b⟩
theorem val_y (φ A a b) : Val fun c d => tot φ (cut A a b c d) :=
  ⟨fun _ => tot_zero (by grind), fun _ b _ _ _ => tot_split fun _ y => y < b⟩

def mixed (φ : ℕ → ℕ) (A : Conf) (a b : ℕ) (x y : ℤ) : ℤ := dif a x fun u v => dif b y fun c d => tot φ (cut A u v c d)

theorem mixed_grid (φ A x y) (w h : ℕ) : ∑ i ∈ range (w + 1), ∑ j ∈ range (h + 1),
    mixed φ A (if i < w then 2 else 1) (if j < h then 2 else 1) (x + i) (y + j) = tot φ (cut A x (x + w + 5) y (y + h + 5)) := by
  simp only [mixed, sum_dif, (val_y ..).grid, (val_x ..).grid]

theorem tot_flp : tot φ A - tot φ (flp A (x, y)) = ∑ i ∈ range 5, ∑ j ∈ range 5,
    (mixed φ A (min (i - 1) 2) (min (j - 1) 2) (x - i) (y - j) - mixed φ (flp A (x, y)) (min (i - 1) 2) (min (j - 1) 2) (x - i) (y - j)) := by
  simp only [sum_sub_distrib, mixed, sum_dif, (val_y ..).cross, (val_x ..).cross]
  --> ⊢ tot φ A - tot φ (flp A (x, y)) = tot φ (cut A (x - 4) (x + 5) (y - 4) (y + 5)) - tot φ (cut (flp A (x, y)) (x - 4) (x + 5) (y - 4) (y + 5))
  rw [tot_split (L := flp A (x, y)) (R := cut A (x - 4) (x + 5) (y - 4) (y + 5))
    (I := cut (flp A (x, y)) (x - 4) (x + 5) (y - 4) (y + 5)) fun u v => u < x - 4 ∨ x < u ∨ v < y - 4 ∨ y < v]
  --> ⊢ tot φ (flp A (x, y)) + … - … - tot φ (flp A (x, y)) = tot φ (cut A (x - 4) (x + 5) (y - 4) (y + 5)) - tot φ (cut (flp A (x, y)) (x - 4) (x + 5) (y - 4) (y + 5))
  ring

theorem tot_bound (h : ∀ p < B%25, φ p < B%31) (n : #A ≤ 112) : |tot φ A| < B%43 := by
  unfold tot ws near
  --> ⊢ |∑ z ∈ Finset.biUnion A fun z => Ioc (z.1 - ↑5) z.1 ×ˢ Ioc (z.2 - ↑5) z.2, (fun p => ↑(φ p) - ↑(φ 0)) (code 5 5 A z.1 z.2)| < 8796093022208
  grw [abs_sum_le_sum_abs, sum_le_card_nsmul _ _ B%31 fun z _ => by
    --> z : Site;  x✝ : z ∈ Finset.biUnion A fun z => Ioc (z.1 - ↑5) z.1 ×ˢ Ioc (z.2 - ↑5) z.2
    --> ⊢ |(fun p => ↑(φ p) - ↑(φ 0)) (code 5 5 A z.1 z.2)| ≤ 2147483648
    have := h (code 5 5 A z.1 z.2) code_lt; have := h 0; simp only [abs_le]; omega, nsmul_eq_mul, card_biUnion_le]
  --> ⊢ ↑(∑ a ∈ A, #(Ioc (a.1 - ↑5) a.1 ×ˢ Ioc (a.2 - ↑5) a.2)) * 2147483648 < 8796093022208
  simp; /-> ⊢ ↑(#A) * 25 * 2147483648 < 8796093022208 -/ omega

theorem cropx_code : cropx a (code 5 5 A x y) = code 5 5 (cut A (x + cl a) (x + cr a) y (y + 5)) (x + cl a) y := by
  have this (x) : code 5 4 A x y = code 5 5 (cut A x (x + 4) y (y + 5)) x y := by
    rw [code_add 5 4 1, code_zero (w := 1) (by grind), zero_mul, add_zero]; /-> ⊢ code 5 4 A x y = code 5 4 (cut A x (x + 4) y (y + 5)) x y -/ ccg
  rw [cropx_eq, cl, cr]
  --> ⊢ (if a = 0 then code 5 5 A x y % 1048576 else if a = 1 then 0 else code 5 5 A x y / 32) = code 5 5 (cut A (x + if a = 0 then 0 else if a = 1 then 5 else 1) (x + if a = 0 then 4 else 5) y (y + 5)) (x + if a = 0 then 0 else if a = 1 then 5 else 1) y
  split_ifs
  --> h✝ : a = 0  ⊢ code 5 5 A x y % 1048576 = code 5 5 (cut A (x + 0) (x + 4) y (y + 5)) (x + 0) y
  · exact (code_mod (K := 5) (i := 4) (by simp)).trans (by simp [this])
  --> h✝¹ : ¬a = 0;  h✝ : a = 1  ⊢ 0 = code 5 5 (cut A (x + 5) (x + 5) y (y + 5)) (x + 5) y
  · rw [code_zero (by grind)]
  --> h✝¹ : ¬a = 0;  h✝ : ¬a = 1
  --> ⊢ code 5 5 A x y / 32 = code 5 5 (cut A (x + 1) (x + 5) y (y + 5)) (x + 1) y
  · exact (code_div (K := 5) (i := 1)).trans (by simp [this, add_assoc])

theorem cropy_code : cropy a (code 5 5 A x y) = code 5 5 (cut A x (x + 5) (y + cl a) (y + cr a)) x (y + cl a) := by
  rw [cropy_eq, cl, cr]
  --> ⊢ (if a = 0 then shift 8 9 (shift 8 7 (code 5 5 A x y)) else if a = 1 then 0 else shift 8 9 (code 5 5 A x y)) = code 5 5 (cut A x (x + 5) (y + if a = 0 then 0 else if a = 1 then 5 else 1) (y + if a = 0 then 4 else 5)) x (y + if a = 0 then 0 else if a = 1 then 5 else 1)
  split_ifs
  --> h✝ : a = 0
  --> ⊢ shift 8 9 (shift 8 7 (code 5 5 A x y)) = code 5 5 (cut A x (x + 5) (y + 0) (y + 4)) x (y + 0)
  · simp [shift_code]; /-> ⊢ code 5 5 (cut (cut A x (x + 5) y (y + 5)) x (x + 5) (y + -1) (y + -1 + 5)) x y = code 5 5 (cut A x (x + 5) y (y + 4)) x y -/ ccg
  --> h✝¹ : ¬a = 0;  h✝ : a = 1  ⊢ 0 = code 5 5 (cut A x (x + 5) (y + 5) (y + 5)) x (y + 5)
  · rw [code_zero (by grind)]
  --> h✝¹ : ¬a = 0;  h✝ : ¬a = 1
  --> ⊢ shift 8 9 (code 5 5 A x y) = code 5 5 (cut A x (x + 5) (y + 1) (y + 5)) x (y + 1)
  · simp [shift_code]; /-> ⊢ code 5 5 (cut A x (x + 5) y (y + 5)) x (y + 1) = code 5 5 (cut A x (x + 5) (y + 1) (y + 5)) x (y + 1) -/ ccg

theorem cropx_zero : code 5 5 A x y % B%20 = code 5 5 (cut A x (x + 4) y (y + 5)) x y := by
  simpa [cropx_eq, cl, cr] using @cropx_code A x y 0
theorem cropx_two : code 5 5 A x y / 32 = code 5 5 (cut A (x + 1) (x + 5) y (y + 5)) (x + 1) y := by
  simpa [cropx_eq, cl, cr] using @cropx_code A x y 2

/-- `T` tabulates `tot φ`, with the bias `b`. -/
structure Win (φ T : ℕ → ℕ) (b : ℕ) : Prop where
  lt : ∀ p < B%25, φ p < B%31 ∧ T p < B%38
  eq (A : Conf) (x y : ℤ) : T (code 5 5 A x y) = b + tot φ (cut A x (x + 5) y (y + 5))

theorem twopass {row wing : ℕ → ℕ} (hr : ∀ p, row p = ∑ i ∈ range 9, φ (shift 8 (i + 4) p))
    (hw : ∀ i, wing i = ∑ u ∈ range 4, row (shift (4 + 4 * (i / B%20) + u) 8 (i % B%20))) (A x y) :
    (wing (code 5 5 A x y % B%20) + row (code 5 5 A x y) + wing (code 5 5 A x y / 32 + B%20) : ℕ) =
      81 * φ 0 + tot φ (cut A x (x + 5) y (y + 5)) := by
  let B := cut A x (x + 5) y (y + 5)
  have l : code 5 5 A x y < B%25 := code_lt
  trans ((∑ i ∈ range (4 + 1 + 4), row (code 5 5 B (x - 4 + i) y) : ℕ) : ℤ)
  --> ⊢ … = ↑(∑ i ∈ range (4 + 1 + 4), row (code 5 5 B (x - 4 + ↑i) y))
  · rw [sum_range_add, sum_range_succ, hw, hw, Nat.mod_mod, Nat.mod_div_self, show (_ / 32 + _) / _ = 1 by omega,
      Nat.add_mod_right, Nat.mod_eq_of_lt (a := _ / 32) (by omega), cropx_zero, cropx_two]
    --> ⊢ ↑(∑ u ∈ range 4, row (shift (4 + 4 * 0 + u) 8 (code 5 5 (cut A x (x + 4) y (y + 5)) x y)) + row (code 5 5 A x y) + ∑ u ∈ range 4, row (shift (4 + 4 * 1 + u) 8 (code 5 5 (cut A (x + 1) (x + 5) y (y + 5)) (x + 1) y))) = ↑(∑ x_1 ∈ range 4, row (code 5 5 B (x - 4 + ↑x_1) y) + row (code 5 5 B (x - 4 + ↑4) y) + ∑ x_1 ∈ range 4, row (code 5 5 B (x - 4 + ↑(4 + 1 + x_1)) y))
    clear hr hw l
    refine congr_arg _ (congr_arg₂ _ (congr_arg₂ _ (sum_congr rfl fun u _ => congr_arg _ ?_) (congr_arg _ ?_))
      (sum_congr rfl fun u _ => congr_arg _ ?_)) <;> simp [shift_code, B] <;> ccg
  --> ⊢ ↑(∑ i ∈ range (4 + 1 + 4), row (code 5 5 B (x - 4 + ↑i) y)) = 81 * ↑(φ 0) + tot φ (cut A x (x + 5) y (y + 5))
  rify
  --> ⊢ ∑ x_1 ∈ range (4 + 1 + 4), ↑(row (code 5 5 B (x - 4 + ↑x_1) y)) = 81 * ↑(φ 0) + ↑(tot φ (cut A x (x + 5) y (y + 5)))
  rw [(sum2_tot φ B).eq (.rect (f := fun u v => φ (code 5 5 B u v) - φ 0) (x - 4) (y - 4) 9 9 fun u v e => by
    --> u v : ℤ;  e : u < x - 4 ∨ x - 4 + ↑9 ≤ u ∨ v < y - 4 ∨ y - 4 + ↑9 ≤ v
    --> ⊢ ↑(φ (code 5 5 B u v)) - ↑(φ 0) = 0
    clear hr hw l; rw [code_zero (by grind), sub_self]) fun _ _ => rfl]
  --> ⊢ … = 81 * ↑(φ 0) + ∑ i ∈ range 9, ∑ j ∈ range 9, (↑(φ (code 5 5 B (x - 4 + ↑i) (y - 4 + ↑j))) - ↑(φ 0))
  have e (u) : row (code 5 5 B u y) = ∑ j ∈ range 9, φ (code 5 5 B u (y - 4 + j)) :=
    (hr _).trans (sum_congr rfl fun j _ => congr_arg _ (by clear hr hw l; rw [shift_code (by grind)]; /-> u : ℤ;  j : ℕ;  x✝ : j ∈ range 9  ⊢ code 5 5 (cut B u (u + 5) y (y + 5)) (u + (↑8 - 8)) (y + (↑(j + 4) - 8)) = code 5 5 B u (y - 4 + ↑j) -/ ccg))
  simp [e]; /-> ⊢ ∑ x_1 ∈ range 9, ∑ x_2 ∈ range 9, ↑(φ (code 5 5 B (x - 4 + ↑x_1) (y - 4 + ↑x_2))) = 81 * ↑(φ 0) + (∑ x_1 ∈ range 9, ∑ x_2 ∈ range 9, ↑(φ (code 5 5 B (x - 4 + ↑x_1) (y - 4 + ↑x_2))) - 9 * (9 * ↑(φ 0))) -/ ring

theorem cut_cut {a b c d a' b' c' d' : ℤ} :
    cut (cut A a b c d) a' b' c' d' = cut A (max a a') (min b b') (max c c') (min d d') := conf_ext (by grind)

theorem Win.mix {c} (h : Win φ T c) {p} (e : p = code 5 5 A x y) :
    (T p + T (cropx a (cropy b p)) + B%40 - (T (cropx a p) + T (cropy b p)) : ℕ) = B%40 + mixed φ A a b x y := by
  have l (A x y) := (h.lt (code 5 5 A x y) code_lt).2
  --> l : ∀ (A : Conf) (x y : ℤ), T (code 5 5 A x y) < 274877906944
  have u (a) : 0 ≤ cl a ∧ cr a ≤ 5 ∧ cr a ≤ cl a + 5 := by unfold cl cr; /-> ⊢ (0 ≤ if a = 0 then 0 else if a = 1 then 5 else 1) ∧ (if a = 0 then 4 else 5) ≤ 5 ∧ (if a = 0 then 4 else 5) ≤ (if a = 0 then 0 else if a = 1 then 5 else 1) + 5 -/ omg
  simp only [e, cropy_code, cropx_code]
  --> ⊢ ↑(T (code 5 5 A x y) + T (code 5 5 (cut (cut A x (x + 5) (y + cl b) (y + cr b)) (x + cl a) (x + cr a) (y + cl b) (y + cl b + 5)) (x + cl a) (y + cl b)) + 1099511627776 - (T (code 5 5 (cut A (x + cl a) (x + cr a) y (y + 5)) (x + cl a) y) + T (code 5 5 (cut A x (x + 5) (y + cl b) (y + cr b)) x (y + cl b)))) = 1099511627776 + mixed φ A a b x y
  rw [Nat.cast_sub (le_add_left (by grw [l, l]; /-> ⊢ 274877906944 + 274877906944 ≤ 1099511627776 -/ simp))]
  --> ⊢ ↑(… + 1099511627776) - ↑… = 1099511627776 + mixed φ A a b x y
  simp [h.eq, mixed, dif, cut_cut, add_assoc, u]
  --> ⊢ tot φ (cut A x (x + 5) y (y + 5)) + (↑c + (tot φ (cut A (x + cl a) (x + cr a) (y + cl b) (y + cr b)) + 1099511627776)) - (tot φ … + (↑c + tot φ …)) = 1099511627776 + (tot φ (cut A x (x + 5) y (y + 5)) - tot φ (cut A x (x + 5) (y + cl b) (y + cr b)) - (tot φ (cut A (x + cl a) (x + cr a) y (y + 5)) - tot φ (cut A (x + cl a) (x + cr a) (y + cl b) (y + cr b))))
  ring

variable [Ok]

theorem winE : Win PhiE TabE 0 := by
  refine ⟨fun p h => by have := a_tabE p h; omega, fun A x y => ?_⟩
  --> A : Conf;  x y : ℤ  ⊢ ↑(TabE (code 5 5 A x y)) = ↑0 + EE (cut A x (x + 5) y (y + 5))
  have := twopass (φ := PhiE) (by simp [RowE_eq, sum_range_succ, add_assoc]) WingE_eq A x y
  --> this : ↑(WingE (code 5 5 A x y % 1048576) + RowE (code 5 5 A x y) + WingE (code 5 5 A x y / 32 + 1048576)) = 81 * ↑(PhiE 0) + EE (cut A x (x + 5) y (y + 5))
  rw [← allE_eq, (a_tabE _ code_lt).2.1] at this
  --> this : ↑(TabE (code 5 5 A x y) + 81 * PhiE 0) = 81 * ↑(PhiE 0) + EE (cut A x (x + 5) y (y + 5))
  omega

theorem winF : Win PhiF TabF 86973087744 := by
  refine ⟨a_tabF.2, fun A x y => ?_⟩
  --> A : Conf;  x y : ℤ  ⊢ ↑(TabF (code 5 5 A x y)) = ↑86973087744 + FF (cut A x (x + 5) y (y + 5))
  rw [TabF_eq, Nat.mod_eq_of_lt code25, allF_eq,
    twopass (φ := PhiF) (by simp [RowF_eq, sum_range_succ, add_assoc]) WingF_eq, a_tabF.1]
  --> ⊢ 81 * ↑1073741824 + FF (cut A x (x + 5) y (y + 5)) = ↑86973087744 + FF (cut A x (x + 5) y (y + 5))
  simp

theorem mixE_code : mixE a b (code 5 5 A x y) = B%40 + mixed PhiE A a b x y := by rw [mixE_eq, ← winE.mix rfl]
theorem mixF_code : mixF a b (code 5 5 A x y) = B%40 + mixed PhiF A a b x y := by rw [mixF_eq, ← winF.mix rfl]

theorem phi_swap (h : ∀ x y, (x, y) ∈ B ↔ (y, x) ∈ A) : PhiE (code 5 5 B x y) = PhiE (code 5 5 A y x) := by
  rw [← a_swap (code 5 5 A y x) code_lt, SwT_eq, SwT_eq, if_pos (by omega), if_neg (by omega)]
  --> ⊢ PhiE (code 5 5 B x y) = PhiE (swap (code 5 5 A y x % 8192) + swap ((code 5 5 A y x / 8192 % 4096 + 8192 - 8192) * 8192))
  simp only [swap_eq, ← sum_add_distrib, ← mul_add, add_tsub_cancel_right, bit_split (code_lt (K := 5) (w := 5))]
  --> ⊢ PhiE (code 5 5 B x y) = PhiE (∑ x_1 ∈ range 25, P2 x_1 * bit (code 5 5 A y x) (5 * (x_1 % 5) + x_1 / 5))
  rw [code, bits]
  --> ⊢ PhiE (∑ k ∈ range (5 * 5), if (x + ↑(k / 5), y + ↑(k % 5)) ∈ B then 2 ^ k else 0) = …
  refine congr_arg PhiE (sum_congr rfl fun k e => ?_)
  --> k : ℕ;  e : k ∈ range 25
  --> ⊢ (if (x + ↑(k / 5), y + ↑(k % 5)) ∈ B then 2 ^ k else 0) = P2 k * bit (code 5 5 A y x) (5 * (k % 5) + k / 5)
  rw [bit_at (by omega) (by grind)]
  --> ⊢ (if (x + ↑(k / 5), y + ↑(k % 5)) ∈ B then 2 ^ k else 0) = P2 k * ind A (y + ↑(k % 5), x + ↑(k / 5))
  simp [h, ind, P2_eq]

/-- What the proof uses about a set. -/
structure Same (B A : Conf) : Prop where
  card : #B = #A
  cel : cell B = cell A
  deg : dgr B = dgr A
  ext : ext B = ext A
  log : EE B = EE A

omit [Ok] in
theorem Same.trans {C} (h : Same C B) (e : Same B A) : Same C A := ⟨h.1.trans e.1, h.2.trans e.2, h.3.trans e.3, h.4.trans e.4, h.5.trans e.5⟩

theorem same_iso (A : Conf) (c t) : Same (A.image (iso false false c t)) A := by
  refine ⟨card_image_of_injective _ (iso_inj _ _ _ _), stat_iso A cell2 c t ?_ ?_, stat_iso A deg2 c t ?_ ?_, ext_iso _ _ _ _ _, ?_⟩
  --> ⊢ ∀ (a b c d : ℕ), cell2 a b c d = cell2 a c b d
  · intros; simp only [cell2_eq, plaq_eq]; /-> a✝ b✝ c✝ d✝ : ℕ  ⊢ 4 * a✝ * (b✝ + c✝) + 2 * (a✝ * d✝ + b✝ * c✝) + a✝ * b✝ * c✝ * d✝ - (a✝ * d✝ * (b✝ + c✝) + b✝ * c✝ * (a✝ + d✝)) + 1024 * a✝ = 4 * a✝ * (c✝ + b✝) + 2 * (a✝ * d✝ + c✝ * b✝) + a✝ * c✝ * b✝ * d✝ - (a✝ * d✝ * (c✝ + b✝) + c✝ * b✝ * (a✝ + d✝)) + 1024 * a✝ -/ ring_nf
  --> ⊢ cell2 0 0 0 0 = 0
  · simp [cell2_eq, plaq_eq]
  --> ⊢ ∀ (a b c d : ℕ), deg2 a b c d = deg2 a c b d
  · intros; /-> a✝ b✝ c✝ d✝ : ℕ  ⊢ deg2 a✝ b✝ c✝ d✝ = deg2 a✝ c✝ b✝ d✝ -/ rw [deg2_eq, deg2_eq, Nat.sub_right_comm]
  --> ⊢ deg2 0 0 0 0 = 0
  · simp [deg2_eq]
  --> ⊢ EE (image (iso false false c t) A) = EE A
  have : (EE (A.image (iso false false false t)) : ℝ) = EE A :=
    (sum2_tot _ _).eq ((sum2_tot _ _).back t.1 t.2) fun x y => by
      --> x y : ℤ
      --> ⊢ ↑(PhiE (code 5 5 (image (iso false false false t) A) x y)) - ↑(PhiE 0) = ↑(PhiE (code 5 5 A (x - t.1) (y - t.2))) - ↑(PhiE 0)
      rw [code_congr (B := A) (x' := x - t.1) (y' := y - t.2) fun _ _ _ _ _ _ => by rw [mem_iso]; /-> x✝³ : 0 ≤ x✝⁵;  x✝² : x✝⁵ < ↑5;  x✝¹ : 0 ≤ x✝⁴;  x✝ : x✝⁴ < ↑5  ⊢ (if false = true then (y + x✝⁴ - t.1, x + x✝⁵ - t.2) else (x + x✝⁵ - t.1, y + x✝⁴ - t.2)) ∈ A ↔ (x - t.1 + x✝⁵, y - t.2 + x✝⁴) ∈ A -/ simp [add_sub_right_comm]]
  rify
  --> ⊢ ↑(EE (image (iso false false c t) A)) = ↑(EE A)
  rw [← this]
  --> ⊢ ↑(EE (image (iso false false c t) A)) = ↑(EE (image (iso false false false t) A))
  cases c
  --> ⊢ ↑(EE (image (iso false false false t) A)) = ↑(EE (image (iso false false false t) A))
  · rfl
  --> ⊢ ↑(EE (image (iso false false true t) A)) = ↑(EE (image (iso false false false t) A))
  · exact (sum2_tot _ _).eq (sum2_tot _ _).swap fun x y => by
      --> x y : ℤ
      --> ⊢ ↑(PhiE (code 5 5 (image (iso false false true t) A) x y)) - ↑(PhiE 0) = ↑(PhiE (code 5 5 (image (iso false false false t) A) y x)) - ↑(PhiE 0)
      rw [phi_swap (A := A.image (iso false false false t)) (by simp only [mem_iso]; /-> ⊢ ∀ (x y : ℤ), (if True then (y - t.1, x - t.2) else (x - t.1, y - t.2)) ∈ A ↔ (if false = true then (x - t.1, y - t.2) else (y - t.1, x - t.2)) ∈ A -/ simp)]

end CP
end
end

section -- A.Exp

/-! The exponential in fixed point. -/
open Finset Real
namespace CP

open Lean in
/-- Names the `let`s, each `x` with its equation `x_`. -/
macro "lets" xs:(ppSpace colGt ident)* l:(Parser.Tactic.location)? : tactic => do
  xs.foldrM (fun (x : Ident) t => `(tactic| ($t; clear_value ($(mkIdent (x.getId.appendAfter "_")):ident : $x = _))))
    (← `(tactic| extract_lets $[$xs:ident]* $[$l:location]?))

theorem div_bounds (a b : ℕ) : (a / b : ℕ) ≤ (a / b : ℝ) ∧ (a / b : ℝ) ≤ (a / b : ℕ) + 1 :=
  ⟨Nat.cast_div_le, Nat.floor_div_eq_div (K := ℝ) a b ▸ (Nat.lt_floor_add_one _).le⟩

theorem le_cdiv (a c b : ℕ) (h : b = c + 1) : (a / b : ℝ) ≤ ((a + c) / b : ℕ) := by
  refine div_le_of_le_mul₀ (by simp) (by simp) (mod_cast ?_)
  --> ⊢ a ≤ (a + c) / b * b
  have := Nat.div_add_mod' (a + c) b
  --> this : (a + c) / b * b + (a + c) % b = a + c
  have := Nat.mod_lt (a + c) (show 0 < b by omega)
  --> this : (a + c) % b < b
  omega

theorem le_tsub (a b : ℕ) : (a - b : ℝ) ≤ (a - b : ℕ) := sub_le_iff_le_add.2 (mod_cast le_tsub_add)

theorem cast_mod (a b : ℕ) : ((a % b : ℕ) : ℝ) = a - b * (a / b : ℕ) := eq_sub_of_add_eq (mod_cast Nat.mod_add_div a b)

theorem sides : sd = 0 ∧ sg = -1 ∨ sd = 1 ∧ sg = 1 := by obtain h | h := sd_cases <;> norm_num [sg_eq, h]

variable [Ok]

theorem ex_spec {z : ℕ} (h : z < 100663296) : |ex z - B%46 * exp (z / B%24 - 3)| ≤ 300 := by
  obtain ⟨a, a'⟩ := a_exT (z / 8192) (by omega)
  --> a : |↑(ExT (z / 8192)) - 70368744177664 * rexp (↑(z / 8192) / 2048 - 3)| ≤ 1
  --> a' : ExT (z / 8192) ≤ 1416170976575488
  obtain ⟨b, b'⟩ := a_exU (z % 8192) (by omega)
  --> b : |↑(ExU (z % 8192)) - 4398046511104 * (rexp (↑(z % 8192) / 16777216) - 1)| ≤ 0.52
  --> b' : ExU (z % 8192) ≤ 2164260864
  rw [show (z / B%24 - 3 : ℝ) = (z / 8192 : ℕ) / 2048 - 3 + (z % 8192 : ℕ) / B%24 by rw [cast_mod]; ring, exp_add, ex_eq]
  --> ⊢ |↑(have t := ExT (z / 8192); t + t / 262144 * ExU (z % 8192) / 16777216) - 70368744177664 * (rexp (↑(z / 8192) / 2048 - 3) * rexp (↑(z % 8192) / 16777216))| ≤ 300
  generalize ExT _ = t, ExU _ = u, exp (_ - _) = T, exp (_ / _) = U at *
  --> t u : ℕ;  T U : ℝ;  a : |↑t - 70368744177664 * T| ≤ 1;  a' : t ≤ 1416170976575488
  --> b : |↑u - 4398046511104 * (U - 1)| ≤ 0.52;  b' : u ≤ 2164260864
  --> ⊢ |↑(have t := t; t + t / 262144 * u / 16777216) - 70368744177664 * (T * U)| ≤ 300
  have c := div_bounds t 262144
  --> c : ↑(t / 262144) ≤ ↑t / ↑262144 ∧ ↑t / ↑262144 ≤ ↑(t / 262144) + 1
  have d := div_bounds (t / 262144 * u) B%24
  --> d : ↑(t / 262144 * u / 16777216) ≤ ↑(t / 262144 * u) / ↑16777216 ∧ ↑(t / 262144 * u) / ↑16777216 ≤ ↑(t / 262144 * u / 16777216) + 1
  rify at a' b'
  --> a' : ↑t ≤ 1416170976575488;  b' : ↑u ≤ 2164260864
  rw [abs_le] at *
  --> a : -1 ≤ ↑t - 70368744177664 * T ∧ ↑t - 70368744177664 * T ≤ 1
  --> b : -0.52 ≤ ↑u - 4398046511104 * (U - 1) ∧ ↑u - 4398046511104 * (U - 1) ≤ 0.52
  --> ⊢ -300 ≤ … ∧ ↑(have t := t; t + t / 262144 * u / 16777216) - 70368744177664 * (T * U) ≤ 300
  push_cast at *
  --> c : ↑(t / 262144) ≤ ↑t / 262144 ∧ ↑t / 262144 ≤ ↑(t / 262144) + 1
  --> d : ↑(t / 262144 * u / 16777216) ≤ ↑(t / 262144) * ↑u / 16777216 ∧ ↑(t / 262144) * ↑u / 16777216 ≤ ↑(t / 262144 * u / 16777216) + 1
  --> ⊢ -300 ≤ ↑t + ↑(t / 262144 * u / 16777216) - 70368744177664 * (T * U) ∧ ↑t + ↑(t / 262144 * u / 16777216) - 70368744177664 * (T * U) ≤ 300
  have t0 : (0 : ℝ) ≤ t := by simp
  have u0 : (0 : ℝ) ≤ u := by simp
  have U0 : 0 ≤ U := by linarith
  constructor
  --> ⊢ -300 ≤ ↑t + ↑(t / 262144 * u / 16777216) - 70368744177664 * (T * U)
  · linear_combination U * a.1 + (t / B%42 + 1 / B%42) * b.1 + u / B%24 * c.2 + d.2 + 0.52 / B%42 * a' + (1 / B%24 + 1 / B%42) * b'
  --> ⊢ ↑t + ↑(t / 262144 * u / 16777216) - 70368744177664 * (T * U) ≤ 300
  · linear_combination U * a.2 + t / B%42 * b.2 + b.1 / B%42 + u / B%24 * c.1 + d.1 + 0.52 / B%42 * a' + b' / B%42

theorem scale_spec (t y : ℕ) : B%40 * t * exp (1 - y / B%24) + 1 / 256 ≤ scale t y := by
  have a := (a_exN (min (y / 65536) 10240) (by omega)).1
  --> a : 72057594037927936 * rexp (1 - ↑(min (y / 65536) 10240) / 256) ≤ ↑(ExN (min (y / 65536) 10240))
  grw [show ((min (y / 65536) 10240 : ℕ) / 256 : ℝ) ≤ y / B%24 by grw [min_le_left, Nat.cast_div_le]; push_cast; linarith] at a
  --> a : 72057594037927936 * rexp (1 - ↑y / 16777216) ≤ ↑(ExN (min (y / 65536) 10240))
  rw [scale_eq]
  --> ⊢ … ≤ ↑(have e := ExN (min (y / 65536) 10240); have s := t / 256 + 1; e / 256 * s + e % 256 * s / 256 + 1)
  generalize ExN _ = e at *
  --> e : ℕ;  a : 72057594037927936 * rexp (1 - ↑y / 16777216) ≤ ↑e  ⊢ … ≤ ↑(have e := e; …)
  have b := (div_bounds t 256).2
  --> b : ↑t / ↑256 ≤ ↑(t / 256) + 1
  have c := Nat.add_one_le_iff.2 (Nat.lt_mul_div_succ (e % 256 * (t / 256 + 1)) (b := 256) (by simp))
  --> c : e % 256 * (t / 256 + 1) + 1 ≤ 256 * (e % 256 * (t / 256 + 1) / 256 + 1)
  rw [← Nat.cast_le (α := ℝ)] at c
  --> c : ↑(e % 256 * (t / 256 + 1) + 1) ≤ ↑(256 * (e % 256 * (t / 256 + 1) / 256 + 1))
  push_cast [cast_mod] at *
  --> b : ↑t / 256 ≤ ↑(t / 256) + 1
  --> c : (↑e - 256 * ↑(e / 256)) * (↑(t / 256) + 1) + 1 ≤ 256 * (↑(e % 256 * (t / 256 + 1) / 256) + 1)
  --> ⊢ … ≤ ↑(e / 256) * (↑(t / 256) + 1) + ↑(e % 256 * (t / 256 + 1) / 256) + 1
  linear_combination t / 65536 * a + e / 256 * b + c / 256
theorem scale_pos (t y : ℕ) : 0 < scale t y := by rw [scale_eq]; /-> ⊢ 0 < have e := ExN (min (y / 65536) 10240); have s := t / 256 + 1; e / 256 * s + e % 256 * s / 256 + 1 -/ exact Nat.succ_pos _

end CP
end

section -- A.Share


open Finset Problem
noncomputable section
set_option maxHeartbeats 200000
seal Nat.add Nat.sub Nat.mul
namespace CP
/-! The shares of the windows in a sum, and in its change. -/
open Real

def quad (A : Conf) (x y : ℤ) : Conf := {z ∈ A | x ≤ z.1 ∧ y ≤ z.2}

theorem sum2_quad (A : Conf) (f : Conf → ℝ) :
    Sum2 (fun x y => f (quad A x y) - f (quad A (x + 1) y) - (f (quad A x (y + 1)) - f (quad A (x + 1) (y + 1)))) (f A - f ∅) := by
  obtain ⟨N, h⟩ := exists_box A
  --> N : ℕ;  h : Box A (-↑N) (↑N) (-↑N) ↑N
  unfold Box at h
  --> h : ∀ (x y : ℤ), (x, y) ∈ A → -↑N ≤ x ∧ x < ↑N ∧ -↑N ≤ y ∧ y < ↑N
  refine (Sum2.rect (-N) (-N) (2 * N) (2 * N) fun x y e => ?_).conv (fun _ _ => rfl) ?_
  --> x y : ℤ;  e : x < -↑N ∨ -↑N + ↑(2 * N) ≤ x ∨ y < -↑N ∨ -↑N + ↑(2 * N) ≤ y
  --> ⊢ f (quad A x y) - f (quad A (x + 1) y) - (f (quad A x (y + 1)) - f (quad A (x + 1) (y + 1))) = 0
  · obtain e | e := or_assoc.2 e
    --> e : x < -↑N ∨ -↑N + ↑(2 * N) ≤ x
    · simp [show ∀ y, quad A (x + 1) y = quad A x y from fun _ => conf_ext (by grind [quad])]
    --> e : y < -↑N ∨ -↑N + ↑(2 * N) ≤ y
    · simp [show ∀ x, quad A x (y + 1) = quad A x y from fun _ => conf_ext (by grind [quad])]
  --> ⊢ f A - f ∅ = ∑ i ∈ range (2 * N), ∑ j ∈ range (2 * N), (f (quad A (-↑N + ↑i) (-↑N + ↑j)) - f (quad A (-↑N + ↑i + 1) (-↑N + ↑j)) - (f (quad A (-↑N + ↑i) (-↑N + ↑j + 1)) - f (quad A (-↑N + ↑i + 1) (-↑N + ↑j + 1))))
  have a (x) := telescope fun y => f (quad A x y) - f (quad A (x + 1) y)
  --> a : ∀ (x a : ℤ) (n : ℕ), ∑ i ∈ range n, (f (quad A x (a + ↑i)) - f (quad A (x + 1) (a + ↑i)) - (f (quad A x (a + ↑i + 1)) - f (quad A (x + 1) (a + ↑i + 1)))) = f (quad A x a) - f (quad A (x + 1) a) - (f (quad A x (a + ↑n)) - f (quad A (x + 1) (a + ↑n)))
  have b (x) : quad A x (-N + (2 * N : ℕ)) = ∅ ∧ quad A (-N + (2 * N : ℕ)) x = ∅ ∧ quad A (-N) (-N) = A := by
    clear a; and_intros <;> exact conf_ext (by grind [quad])
  simp only [a, b, b 0, sub_self, sub_zero, telescope fun x => f (quad A x (-N))]

theorem sum2_mixed (φ A) : Sum2 (fun x y => mixed φ A 2 2 x y) (tot φ A) := by
  refine (sum2_quad A (tot φ ·)).conv (fun x y => ?_) (by simp)
  --> x y : ℤ
  --> ⊢ ↑(mixed φ A 2 2 x y) = ↑(tot φ (quad A x y)) - ↑(tot φ (quad A (x + 1) y)) - (↑(tot φ (quad A x (y + 1))) - ↑(tot φ (quad A (x + 1) (y + 1))))
  obtain ⟨N, h⟩ := exists_box A
  --> N : ℕ;  h : Box A (-↑N) (↑N) (-↑N) ↑N
  have this (u v) : quad A u v = cut A u (max N (x + 5)) v (max N (y + 5)) := conf_ext (by unfold Box at h; /-> h : ∀ (x y : ℤ), (x, y) ∈ A → -↑N ≤ x ∧ x < ↑N ∧ -↑N ≤ y ∧ y < ↑N;  u v : ℤ  ⊢ ∀ (x_1 y_1 : ℤ), (x_1, y_1) ∈ quad A u v ↔ (x_1, y_1) ∈ cut A u (max (↑N) (x + 5)) v (max (↑N) (y + 5)) -/ grind [quad])
  simp only [this]
  --> ⊢ ↑(mixed φ A 2 2 x y) = ↑(tot φ (cut A x (max (↑N) (x + 5)) y (max (↑N) (y + 5)))) - ↑(tot φ (cut A (x + 1) (max (↑N) (x + 5)) y (max (↑N) (y + 5)))) - (↑(tot φ (cut A x (max (↑N) (x + 5)) (y + 1) (max (↑N) (y + 5)))) - ↑(tot φ (cut A (x + 1) (max (↑N) (x + 5)) (y + 1) (max (↑N) (y + 5)))))
  have a (c d) := (val_x φ A c d).split x (x + 1) (x + 5) (max N (x + 5))
  --> a : ∀ (c d : ℤ), tot φ (cut A x (max (↑N) (x + 5)) c d) = tot φ (cut A x (x + 5) c d) + tot φ (cut A (x + 1) (max (↑N) (x + 5)) c d) - tot φ (cut A (x + 1) (x + 5) c d)
  have b (c d) := (val_y φ A c d).split y (y + 1) (y + 5) (max N (y + 5))
  --> b : ∀ (c d : ℤ), tot φ (cut A c d y (max (↑N) (y + 5))) = tot φ (cut A c d y (y + 5)) + tot φ (cut A c d (y + 1) (max (↑N) (y + 5))) - tot φ (cut A c d (y + 1) (y + 5))
  simp [a, b, mixed, dif, cl, cr]; ring

variable {p o : ℕ} {A : Conf} {x y : ℤ}

theorem auxin_lin (h : p < B%25) (t : ℕ) :
    auxin t p = auxI (t % 25) (if t < 25 then 2 else offset (t % 25 / 5)) (if t < 25 then 2 else offset (t % 25 % 5)) p + auxB (t % 25) := by
  have a (r) (h : r < 12360) : (t * 12360 + r) / 12360 = t ∧ (t * 12360 + r) % 12360 = r := by omega
  simp only [auxin_eq, AuxT_eq, a (p % 8192) (by omega), a (p / 8192 % 4096 + 8192) (by omega), show p % 8192 < 8192 by omega,
    (Nat.le_add_left _ _).not_gt, if_true, if_false, add_tsub_cancel_right, add_zero]
  --> ⊢ auxI (t % 25) … … (p % 8192) + auxB (t % 25) + auxI (t % 25) (if t < 25 then 2 else offset (t % 25 / 5)) (if t < 25 then 2 else offset (t % 25 % 5)) (p / 8192 % 4096 * 8192) = auxI (t % 25) (if t < 25 then 2 else offset (t % 25 / 5)) (if t < 25 then 2 else offset (t % 25 % 5)) p + auxB (t % 25)
  rw [add_right_comm]
  --> ⊢ … + … + auxB (t % 25) = …
  simp only [auxI_eq, ← sum_add_distrib, ← ite_add_zero, ← mul_add, bit_split h]

theorem auxin_code (h : o < 25) : auxin (o + 25) (code 5 5 A (x - offset (o / 5)) (y - offset (o % 5))) = auxin o (code 5 5 A (x - 2) (y - 2)) := by
  simp only [auxin_lin code25, if_pos h, if_neg (Nat.le_add_left _ _).not_gt, Nat.add_mod_right, Nat.mod_eq_of_lt h, auxI_eq, add_left_inj]
  refine sum_congr rfl fun i hi => sum_congr rfl fun j hj => ite_congr rfl (fun _ => ?_) fun _ => rfl
  --> i : ℕ;  hi : i ∈ range 5;  j : ℕ;  hj : j ∈ range 5
  --> x✝ : 2 ≤ i + offset (o / 5) ∧ i + offset (o / 5) < 7 ∧ 2 ≤ j + offset (o % 5) ∧ j + offset (o % 5) < 7
  --> ⊢ auxW o i j * bit … (5 * (i + offset (o / 5) - 2) + (j + offset (o % 5) - 2)) = auxW o i j * bit (code 5 5 A (x - 2) (y - 2)) (5 * (i + 2 - 2) + (j + 2 - 2))
  rw [mem_range] at hi hj
  --> hi : i < 5;  hj : j < 5
  simp (disch := omega) only [bit_at]
  --> ⊢ auxW o i j * ind A (x - ↑(offset (o / 5)) + ↑(i + offset (o / 5) - 2), y - ↑(offset (o % 5)) + ↑(j + offset (o % 5) - 2)) = auxW o i j * ind A (x - 2 + ↑(i + 2 - 2), y - 2 + ↑(j + 2 - 2))
  congr 3 <;> omega

def win (A : Conf) (x y : ℤ) (o : ℕ) := code 5 5 A (x - (o / 5 : ℕ)) (y - (o % 5 : ℕ))
def dlt (o p : ℕ) : ℝ := mixo o p - mixo o (tog p o)

theorem prate_mid : prate 5 12 (code 5 5 A (x - 2) (y - 2)) = rate A (x, y) :=
  (prate_code (K := 5) (i := 1) (j := 1) (by simp) (by simp)).trans (by simp)

theorem sum2_win (A) (f : ℕ → ℕ → ℝ) (q : ℕ → ℕ) :
    Sum2 (fun x y => ∑ o ∈ range 25, (f o (win A x y (q o)) - f o (code 5 5 A (x - 2) (y - 2)))) 0 := by
  have a (o) := (sum2_ws 5 A (f o · - f o 0) (by simp)).back
  --> a : ∀ (o : ℕ) (a b : ℤ), Sum2 (fun x y => f o (code 5 5 A (x - a) (y - b)) - f o 0) (ws 5 (fun x => f o x - f o 0) A)
  simpa only [sub_sub_sub_cancel_right, sub_self, sum_const_zero, win] using
    Sum2.sum 25 fun o _ => (a o (q o / 5 : ℕ) (q o % 5 : ℕ)).sub (a o 2 2)

variable [Ok]

theorem log_nonneg (A) : 0 ≤ EE A := by
  have h := (sum2_ind A).shift 0
  --> h : ∀ (b : ℤ), Sum2 (fun x y => ↑(ind A (x + 0, y + b))) ↑(#A)
  have := ((h 0).mul B%23).le ((sum2_tot PhiE A).add (((((h 1).add (h 2)).add (h 3)).add (h 4)).mul B%21)) fun x y => by
    --> x y : ℤ
    --> ⊢ 8388608 * ↑(ind A (x + 0, y + 0)) ≤ ↑(PhiE (code 5 5 A x y)) - ↑(PhiE 0) + 2097152 * (↑(ind A (x + 0, y + 1)) + ↑(ind A (x + 0, y + 2)) + ↑(ind A (x + 0, y + 3)) + ↑(ind A (x + 0, y + 4)))
    have e (k) := @bit_code A x y 5 5 k
    --> e : ∀ k < 5 * 5, bit (code 5 5 A x y) k = ind A (x + ↑(k / 5), y + ↑(k % 5))
    simp [↓Nat.forall_lt_succ_right, bit_eq, P2_eq] at e
    have := a_pos (code 5 5 A x y) code25
    --> this : PhiE 0 + 8388608 * (code 5 5 A x y % 2) ≤ PhiE (code 5 5 A x y) + 2097152 * (code 5 5 A x y / 2 % 2 + code 5 5 A x y / 4 % 2 + code 5 5 A x y / 8 % 2 + code 5 5 A x y / 16 % 2)
    simp only [e, add_zero] at this ⊢
    --> this : PhiE 0 + 8388608 * ind A (x, y) ≤ PhiE (code 5 5 A x y) + 2097152 * (ind A (x, y + 1) + ind A (x, y + 2) + ind A (x, y + 3) + ind A (x, y + 4))
    --> ⊢ 8388608 * ↑(ind A (x, y)) ≤ … + 2097152 * (↑(ind A (x, y + 1)) + ↑(ind A (x, y + 2)) + ↑(ind A (x, y + 3)) + ↑(ind A (x, y + 4)))
    rify at this; /-> this : ↑(PhiE 0) + 8388608 * ↑(ind A (x, y)) ≤ ↑(PhiE (code 5 5 A x y)) + 2097152 * (↑(ind A (x, y + 1)) + ↑(ind A (x, y + 2)) + ↑(ind A (x, y + 3)) + ↑(ind A (x, y + 4))) -/ linarith
  --> this : 8388608 * ↑(#A) ≤ ↑(EE A) + 2097152 * (↑(#A) + ↑(#A) + ↑(#A) + ↑(#A))
  rify; /-> ⊢ 0 ≤ ↑(EE A) -/ linarith

theorem mixo_code : mixo o (code 5 5 A x y) = (B%40 + mixed PhiE A (min (o / 5 - 1) 2) (min (o % 5 - 1) 2) x y : ℝ) := by
  norm_cast
  --> ⊢ ↑(mixo o (code 5 5 A x y)) = 1099511627776 + mixed PhiE A (min (o / 5 - 1) 2) (min (o % 5 - 1) 2) x y
  rw [← mixE_code, mixo_eq, mixE_eq, show min (o / 5 - 1) 2 = if o < 10 then 0 else if o < 15 then 1 else 2 by omg,
    show min (o % 5 - 1) 2 = if o % 5 < 2 then 0 else if o % 5 = 2 then 1 else 2 by omg]
  split_ifs <;> simp [cropx_eq, cropy_eq]

theorem sum_dlt : ∑ o ∈ range 25, dlt o (win A x y o) = EE A - EE (flp A (x, y)) := by
  rw [← Int.cast_sub, tot_flp, sum_grid _ 5 5]; push_cast
  --> ⊢ ∑ i ∈ range 5, ∑ j ∈ range 5, dlt (5 * i + j) (win A x y (5 * i + j)) = ∑ x_1 ∈ range 5, ∑ x_2 ∈ range 5, (↑(mixed PhiE A (min (x_1 - 1) 2) (min (x_2 - 1) 2) (x - ↑x_1) (y - ↑x_2)) - ↑(mixed PhiE (flp A (x, y)) (min (x_1 - 1) 2) (min (x_2 - 1) 2) (x - ↑x_1) (y - ↑x_2)))
  refine sum_congr rfl fun i hi => sum_congr rfl fun j hj => ?_
  --> i : ℕ;  hi : i ∈ range 5;  j : ℕ;  hj : j ∈ range 5
  --> ⊢ … = ↑(mixed PhiE A (min (i - 1) 2) (min (j - 1) 2) (x - ↑i) (y - ↑j)) - ↑(mixed PhiE (flp A (x, y)) (min (i - 1) 2) (min (j - 1) 2) (x - ↑i) (y - ↑j))
  rw [mem_range] at hi hj
  --> hi : i < 5;  hj : j < 5
  simp only [dlt, win, tog_at hi hj, mixo_code, show (5 * i + j) / 5 = i ∧ (5 * i + j) % 5 = j by omega]; /-> ⊢ 1099511627776 + … - (1099511627776 + ↑(mixed PhiE (flp A (x - ↑i + ↑i, y - ↑j + ↑j)) (min (i - 1) 2) (min (j - 1) 2) (x - ↑i) (y - ↑j))) = ↑(mixed PhiE A (min (i - 1) 2) (min (j - 1) 2) (x - ↑i) (y - ↑j)) - … -/ simp

theorem dlt_mid : (TabE (code 5 5 A (x - 2) (y - 2)) - TabE (tog (code 5 5 A (x - 2) (y - 2)) 12) : ℝ) = dlt 12 (win A x y 12) := by
  have e (A x y) := congr_arg (Int.cast (R := ℝ)) (winE.eq A x y)
  --> e : ∀ (A : Conf) (x y : ℤ), ↑↑(TabE (code 5 5 A x y)) = ↑(↑0 + EE (cut A x (x + 5) y (y + 5)))
  push_cast at e
  --> e : ∀ (A : Conf) (x y : ℤ), ↑(TabE (code 5 5 A x y)) = 0 + ↑(EE (cut A x (x + 5) y (y + 5)))
  simp [dlt, win, mixo_code, tog_code, e, mixed, dif, cl, cr, (val_x ..).nil, (val_y ..).nil]


end CP
end
end

section -- A.Sym

open Finset Problem
noncomputable section
set_option maxHeartbeats 200000
seal Nat.add Nat.sub Nat.mul
namespace CP
/-! The tables are symmetric, so `phi` need only be computed once in each orbit. -/

variable {A B : Conf} {x y : ℤ} {g p o : ℕ}

theorem view_bits (h : p < B%25) : view g p = bits 25 fun k => p.testBit (perm g k) := by
  rw [view_eq, lin_table (fun g p => ∑ k ∈ range 25, P2 k * bit p (perm g k)) PermT_eq, bits]
  --> ⊢ ∑ k ∈ range 25, P2 k * bit (p % 8192) (perm g k) + ∑ k ∈ range 25, P2 k * bit (p / 8192 % 4096 * 8192) (perm g k) = ∑ k ∈ range 25, if p.testBit (perm g k) = true then 2 ^ k else 0
  simp only [← sum_add_distrib, ← mul_add, bit_split h]
  --> ⊢ ∑ x ∈ range 25, P2 x * bit p (perm g x) = ∑ k ∈ range 25, if p.testBit (perm g k) = true then 2 ^ k else 0
  exact sum_congr rfl fun k _ => by simp [bit_test, P2_eq]

theorem view_lt (h : p < B%25) : view g p < B%25 := view_bits h ▸ bits_lt ..
theorem bit_view (h : p < B%25) (k) : bit (view g p) k = if k < 25 then bit p (perm g k) else 0 := by simp [view_bits h, bit_test, ite_and]
theorem bits_self (h : p < B%25) : bits 25 (p.testBit ·) = p :=
  .trans (bit_ext fun k => by rw [Nat.testBit_mod_two_pow]; simp) (Nat.mod_eq_of_lt (b := 2 ^ 25) h)
theorem tog_eq_bits (h : p < B%25) (e : o < 25) : tog p o = bits 25 fun i => p.testBit i ↔ i ≠ o := by rw [← tog_bits e, bits_self h]
theorem tog_lt (h : p < B%25) (e : o < 25) : tog p o < B%25 := tog_eq_bits h e ▸ bits_lt ..

theorem exists_code (h : p < B%25) : ∃ A, code 5 5 A 0 0 = p := by
  refine ⟨{z ∈ Ico 0 5 ×ˢ Ico 0 5 | p.testBit (5 * z.1 + z.2).toNat}, .trans ?_ (bits_self h)⟩
  --> ⊢ code 5 5 ({z ∈ Ico 0 5 ×ˢ Ico 0 5 | p.testBit (5 * z.1 + z.2).toNat = true}) 0 0 = bits 25 fun x => p.testBit x = true
  rw [code]; /-> ⊢ (bits (5 * 5) fun k => (0 + ↑(k / 5), 0 + ↑(k % 5)) ∈ {z ∈ Ico 0 5 ×ˢ Ico 0 5 | …}) = bits 25 fun x => p.testBit x = true -/ exact bits_congr fun k _ => by simp [Int.mul_ediv_add_emod]; /-> k : ℕ;  x✝ : k < 5 * 5  ⊢ p.testBit k = true → (0 ≤ ↑k / 5 ∧ ↑k / 5 < 5) ∧ 0 ≤ ↑k % 5 ∧ ↑k % 5 < 5 -/ omega

variable [Ok]

theorem perm_odd (hg : g % 2 = 1 ∧ g < 8) (h : o < 25) : perm g o < 25 ∧ perm g (perm g o) = o :=
  (show 2 * (g / 2) + 1 = g by omega) ▸ (a_perm o h).2.2.2.2.1 (g / 2) (by omega)

theorem view_view {a b} (h : p < B%25) (e : ∀ k < 25, perm a k < 25 ∧ perm b (perm a k) = perm g k) : view a (view b p) = view g p := by
  rw [view_bits (view_lt h), view_bits h, view_bits h]; /-> ⊢ (bits 25 fun k => (bits 25 fun k => p.testBit (perm b k) = true).testBit (perm a k) = true) = bits 25 fun k => p.testBit (perm g k) = true -/ exact bits_congr fun k c => by simp [e k c]
theorem view_zero (h : p < B%25) : view 0 p = p :=
  (view_bits h).trans (.trans (bits_congr fun k c => by rw [(a_perm k c).1]) (bits_self h))

theorem code_mirror (h : ∀ x y, (x, y) ∈ B ↔ (4 - x, y) ∈ A) : view 7 (code 5 5 A (-x) y) = code 5 5 B x y := by
  rw [view_bits code25, code, code]
  --> ⊢ (bits 25 fun k => (bits (5 * 5) fun k => (-x + ↑(k / 5), y + ↑(k % 5)) ∈ A).testBit (perm 7 k) = true) = bits (5 * 5) fun k => (x + ↑(k / 5), y + ↑(k % 5)) ∈ B
  refine bits_congr fun k c => ?_
  --> k : ℕ;  c : k < 25  ⊢ … ↔ (x + ↑(k / 5), y + ↑(k % 5)) ∈ B
  rw [testBit_bits, h, (a_perm k c).2.2.1, and_iff_right (by omega)]; /-> ⊢ (-x + ↑((5 * (4 - k / 5) + k % 5) / 5), y + ↑((5 * (4 - k / 5) + k % 5) % 5)) ∈ A ↔ (4 - (x + ↑(k / 5)), y + ↑(k % 5)) ∈ A -/ congr! 2 <;> omega

theorem code_swap (h : ∀ x y, (x, y) ∈ B ↔ (y, x) ∈ A) : view 1 (code 5 5 A 0 0) = code 5 5 B 0 0 := by
  rw [view_bits code25, code, code]
  --> ⊢ (bits 25 fun k => (bits (5 * 5) fun k => (0 + ↑(k / 5), 0 + ↑(k % 5)) ∈ A).testBit (perm 1 k) = true) = bits (5 * 5) fun k => (0 + ↑(k / 5), 0 + ↑(k % 5)) ∈ B
  refine bits_congr fun k c => ?_
  --> k : ℕ;  c : k < 25  ⊢ … ↔ (0 + ↑(k / 5), 0 + ↑(k % 5)) ∈ B
  rw [testBit_bits, h, (a_perm k c).2.1, and_iff_right (by omega)]; /-> ⊢ (0 + ↑((5 * (k % 5) + k / 5) / 5), 0 + ↑((5 * (k % 5) + k / 5) % 5)) ∈ A ↔ (0 + ↑(k % 5), 0 + ↑(k / 5)) ∈ A -/ congr! 2 <;> omega

theorem log_mirror (h : ∀ x y, (x, y) ∈ B ↔ (4 - x, y) ∈ A) : EE B = EE A := by
  have R (u v c d : ℤ) (e : v ≤ u + 5 ∧ d ≤ c + 5) : EE (cut B u v c d) = EE (cut A (5 - v) (5 - u) c d) := by
    have := a_mirror (code 5 5 (cut A (5 - v) (5 - u) c d) (-u) c) code25
    --> this : TabE (view 7 (code 5 5 (cut A (5 - v) (5 - u) c d) (-u) c)) = TabE (code 5 5 (cut A (5 - v) (5 - u) c d) (-u) c)
    rw [code_mirror (B := cut B u v c d) fun _ _ => by simp only [mem_cut, h]; clear h; grind] at this
    --> this : TabE (code 5 5 (cut B u v c d) u c) = TabE (code 5 5 (cut A (5 - v) (5 - u) c d) (-u) c)
    zify at this
    --> this : ↑(TabE (code 5 5 (cut B u v c d) u c)) = ↑(TabE (code 5 5 (cut A (5 - v) (5 - u) c d) (-u) c))
    simp only [winE.eq, cut_cut, add_right_inj] at this
    --> this : EE (cut B (max u u) (min v (u + 5)) (max c c) (min d (c + 5))) = EE (cut A (max (5 - v) (-u)) (min (5 - u) (-u + 5)) (max c c) (min d (c + 5)))
    convert this using 3 <;> omega
  have S := sum2_ws 5 A (fun p => mixE 1 2 p - mixE 0 2 p - (mixE 1 2 0 - mixE 0 2 0)) (by simp)
  --> S : Sum2 (fun x y => ↑(mixE 1 2 (code 5 5 A x y)) - ↑(mixE 0 2 (code 5 5 A x y)) - (↑(mixE 1 2 0) - ↑(mixE 0 2 0))) (ws 5 (fun p => ↑(mixE 1 2 p) - ↑(mixE 0 2 p) - (↑(mixE 1 2 0) - ↑(mixE 0 2 0))) A)
  have N {f s} (h : Sum2 f s) : Sum2 (fun x y => f (-x) y) s := ⟨((Equiv.neg ℤ).prodCongr (.refl ℤ)).hasSum_iff.2 h.1⟩
  rify
  --> ⊢ ↑(EE B) = ↑(EE A)
  refine ((sum2_mixed _ B).eq (N ((sum2_mixed PhiE A).add ((S.shift 1 0).sub S))) fun x y => ?_).trans (by simp)
  --> x y : ℤ
  --> ⊢ ↑(mixed PhiE B 2 2 x y) = ↑(mixed PhiE A 2 2 (-x) y) + (↑(mixE 1 2 (code 5 5 A (-x + 1) (y + 0))) - ↑(mixE 0 2 (code 5 5 A (-x + 1) (y + 0))) - (↑(mixE 1 2 0) - ↑(mixE 0 2 0)) - (↑(mixE 1 2 (code 5 5 A (-x) y)) - ↑(mixE 0 2 (code 5 5 A (-x) y)) - (↑(mixE 1 2 0) - ↑(mixE 0 2 0))))
  rw [sub_sub_sub_cancel_right]
  --> ⊢ ↑(mixed PhiE B 2 2 x y) = ↑(mixed PhiE A 2 2 (-x) y) + (… - (↑(mixE 1 2 (code 5 5 A (-x) y)) - ↑(mixE 0 2 (code 5 5 A (-x) y))))
  simp only [← Int.cast_natCast (R := ℝ), mixE_code]
  --> ⊢ ↑(mixed PhiE B 2 2 x y) = ↑(mixed PhiE A 2 2 (-x) y) + (↑(1099511627776 + mixed PhiE A 1 2 (-x + 1) (y + 0)) - ↑(1099511627776 + mixed PhiE A 0 2 (-x + 1) (y + 0)) - (↑(1099511627776 + mixed PhiE A 1 2 (-x) y) - ↑(1099511627776 + mixed PhiE A 0 2 (-x) y)))
  simp [mixed, dif, cl, cr, (val_x ..).nil]
  simp (disch := omega) only [R]; ring_nf

theorem mix_view (hg : g = 1 ∨ g = 7) (h : p < B%25) (e : o < 25) : mixo (perm g o) (view g p) = mixo o p := by
  obtain ⟨A, rfl⟩ := exists_code h
  --> A : Conf;  h : code 5 5 A 0 0 < 33554432
  --> ⊢ mixo (perm g o) (view g (code 5 5 A 0 0)) = mixo o (code 5 5 A 0 0)
  rify
  --> ⊢ ↑(mixo (perm g o) (view g (code 5 5 A 0 0))) = ↑(mixo o (code 5 5 A 0 0))
  obtain rfl | rfl := hg
  --> ⊢ ↑(mixo (perm 1 o) (view 1 (code 5 5 A 0 0))) = ↑(mixo o (code 5 5 A 0 0))
  · have R (u v c d) : EE (cut (A.image (iso false false true 0)) u v c d) = EE (cut A c d u v) :=
      .trans (congr_arg _ (conf_ext (by simp [-mem_image, mem_iso]; omega))) (same_iso _ true 0).log
    rw [code_swap (B := A.image (iso false false true 0)) (by simp [-mem_image, mem_iso]), mixo_code, mixo_code, (a_perm o e).2.1,
      show (5 * _ + _) / 5 = o % 5 by omega, show (5 * _ + _) % 5 = o / 5 by omega]
    --> ⊢ 1099511627776 + ↑(mixed PhiE (image (iso false false true 0) A) (min (o % 5 - 1) 2) (min (o / 5 - 1) 2) 0 0) = 1099511627776 + ↑(mixed PhiE A (min (o / 5 - 1) 2) (min (o % 5 - 1) 2) 0 0)
    push_cast [mixed, dif, R]; ring
  --> ⊢ ↑(mixo (perm 7 o) (view 7 (code 5 5 A 0 0))) = ↑(mixo o (code 5 5 A 0 0))
  obtain ⟨B, b⟩ : ∃ B : Conf, ∀ x y, (x, y) ∈ B ↔ (4 - x, y) ∈ A := ⟨A.map ((Equiv.subLeft 4).prodCongr (.refl ℤ)).symm.toEmbedding, fun _ _ => mem_map_equiv⟩
  have R (u v c d) : EE (cut B u v c d) = EE (cut A (5 - v) (5 - u) c d) := log_mirror fun _ _ => by simp only [mem_cut, b]; clear * -; /-> u v c d x✝¹ x✝ : ℤ  ⊢ (4 - x✝¹, x✝) ∈ A ∧ u ≤ x✝¹ ∧ x✝¹ < v ∧ c ≤ x✝ ∧ x✝ < d ↔ (4 - x✝¹, x✝) ∈ A ∧ 5 - v ≤ 4 - x✝¹ ∧ 4 - x✝¹ < 5 - u ∧ c ≤ x✝ ∧ x✝ < d -/ grind
  have := code_mirror (x := 0) (y := 0) b
  --> this : view 7 (code 5 5 A (-0) 0) = code 5 5 B 0 0
  rw [neg_zero] at this
  --> this : view 7 (code 5 5 A 0 0) = code 5 5 B 0 0
  rw [this, mixo_code, mixo_code, (a_perm o e).2.2.1, show (5 * _ + _) / 5 = 4 - o / 5 by omega, Nat.mul_add_mod, Nat.mod_mod]
  --> ⊢ 1099511627776 + ↑(mixed PhiE B (min (4 - o / 5 - 1) 2) (min (o % 5 - 1) 2) 0 0) = 1099511627776 + ↑(mixed PhiE A (min (o / 5 - 1) 2) (min (o % 5 - 1) 2) 0 0)
  have : o / 5 < 5 := by omega
  interval_cases o / 5 <;> simp [mixed, dif, cl, cr, R, (val_x ..).nil]

theorem tab_view (hg : g = 1 ∨ g = 7) (h : p < B%25) : TabE (view g p) = TabE p := by
  have := mix_view hg h (o := 12) (by simp)
  --> this : mixo (perm g 12) (view g p) = mixo 12 p
  have l := (a_tabE 0 (by simp)).1.2
  --> l : TabE 0 < 274877906944
  obtain rfl | rfl := hg <;> simp [a_perm 12, mixo_eq] at this <;> omega

theorem perm_mid (hg : g = 1 ∨ g = 7) (h : o < 25) : perm g o = 12 ↔ o = 12 := by
  obtain ⟨-, a, b, -⟩ := a_perm o h
  --> a : perm 1 o = 5 * (o % 5) + o / 5;  b : perm 7 o = 5 * (4 - o / 5) + o % 5
  obtain rfl | rfl := hg <;> omega

theorem tog_view (hg : g = 1 ∨ g = 7) (h : p < B%25) (e : o < 25) : tog (view g p) (perm g o) = view g (tog p o) := by
  have a {k} := @perm_odd g k _ (by omega)
  --> a : ∀ {k : ℕ}, k < 25 → perm g k < 25 ∧ perm g (perm g k) = k
  rw [view_bits h, tog_bits (a e).1, view_bits (tog_lt h e), tog_eq_bits h e]
  --> ⊢ (bits 25 fun i => p.testBit (perm g i) = true ↔ i ≠ perm g o) = bits 25 fun k => (bits 25 fun i => p.testBit i = true ↔ i ≠ o).testBit (perm g k) = true
  exact bits_congr fun k c => by have := a c; replace a := a e; rw [testBit_bits]; /-> k : ℕ;  c : k < 25;  this : perm g k < 25 ∧ perm g (perm g k) = k;  a : perm g o < 25 ∧ perm g (perm g o) = o  ⊢ (p.testBit (perm g k) = true ↔ k ≠ perm g o) ↔ perm g k < 25 ∧ (p.testBit (perm g k) = true ↔ perm g k ≠ o) -/ grind

theorem aux_view (hg : g = 1 ∨ g = 7) (h : p < B%25) (ho : o < 25) (e) (he : e < 2) :
    Aux (auxin (perm g o + 25 * e) (view g p)) = Aux (auxin (o + 25 * e) p) := by
  obtain ⟨l, a⟩ := (a_perm o ho).2.2.2.2.2 e he (g / 6) (by omega)
  --> l : 13 ≤ Blind (o + 25 * e) / 4
  --> a : auxsame (1 + 6 * (g / 6)) (o + 25 * e) (perm (1 + 6 * (g / 6)) o + 25 * e) (2 * (Blind (o + 25 * e) % 4) + 1) (P2 (Blind (o + 25 * e) / 4)) = 0
  rw [show 1 + 6 * (g / 6) = g by omega, auxsame_eq, P2_eq] at a
  generalize hr : 2 * (Blind _ % 4) + 1 = r, Blind _ / 4 = b at a l
  --> r b : ℕ;  hr : 2 * (Blind (o + 25 * e) % 4) + 1 = r
  --> a : (have low := fun p => if Aux (auxin (perm g o + 25 * e) (view g p)) = Aux (auxin (o + 25 * e) p) then 0 else 1; have high := fun p => if auxin (perm g o + 25 * e) (view g p) = auxB ((perm g o + 25 * e) % 25) ∧ auxin (o + 25 * e) p = auxB ((o + 25 * e) % 25) then 0 else 1; ∑ i ∈ range (2 ^ b), (low (view r i) + if i * 2 ^ b < 33554432 then high (view r (i * 2 ^ b)) else 0)) = 0
  --> l : 13 ≤ b
  rw [← view_zero h, ← view_view (a := r) (b := r) h fun k c => by rw [(a_perm k c).1]; /-> k : ℕ;  c : k < 25  ⊢ perm r k < 25 ∧ perm r (perm r k) = k -/ exact perm_odd (by omega) c]
  --> ⊢ Aux (auxin (perm g o + 25 * e) (view g (view r (view r p)))) = Aux (auxin (o + 25 * e) (view r (view r p)))
  replace h := view_lt (g := r) h
  --> h : view r p < 33554432
  generalize view r p = q at *
  --> q : ℕ;  h : q < 33554432
  --> ⊢ Aux (auxin (perm g o + 25 * e) (view g (view r q))) = Aux (auxin (o + 25 * e) (view r q))
  have u : q % 2 ^ b < B%25 := (Nat.mod_le ..).trans_lt h
  have v : q / 2 ^ b * 2 ^ b < B%25 := (Nat.div_mul_le_self ..).trans_lt h
  have s (k) : bit (q % 2 ^ b) k + bit (q / 2 ^ b * 2 ^ b) k = bit q k := by
    simp only [bit_test, Nat.testBit_mod_two_pow, Nat.testBit_mul_two_pow, Nat.testBit_div_two_pow]
    --> ⊢ ((if (decide (k < b) && q.testBit k) = true then 1 else 0) + if (decide (b ≤ k) && q.testBit (k - b + b)) = true then 1 else 0) = if q.testBit k = true then 1 else 0
    obtain h | h := lt_or_ge k b
    --> h : k < b
    · simp [h, h.not_ge]
    --> h : b ≤ k
    · simp [h, h.not_gt]
  have S {u v q t} (a : u < B%25) (b : v < B%25) (c : q < B%25) (e : auxin t v = auxB (t % 25)) (s : ∀ k, bit u k + bit v k = bit q k) : auxin t q = auxin t u := by
    rw [auxin_lin b, add_eq_right, auxI_eq] at e
    --> e : (∑ x ∈ range 5, ∑ y ∈ range 5, if 2 ≤ x + offset (t % 25 / 5) ∧ x + offset (t % 25 / 5) < 7 ∧ 2 ≤ y + offset (t % 25 % 5) ∧ y + offset (t % 25 % 5) < 7 then auxW (t % 25) x y * bit v (5 * ((x + if t < 25 then 2 else offset (t % 25 / 5)) - 2) + ((y + if t < 25 then 2 else offset (t % 25 % 5)) - 2)) else 0) = 0
    simp only [auxin_lin a, auxin_lin c, auxI_eq, ← s, mul_add (auxW ..), ite_add_zero, sum_add_distrib, e, add_zero]
  simp only [sum_eq_zero_iff, mem_range, Nat.add_eq_zero_iff, ite_eq_left_iff, ite_eq_right_iff, one_ne_zero, imp_false, not_not] at a
  --> a : ∀ i < 2 ^ b, Aux (auxin (perm g o + 25 * e) (view g (view r i))) = Aux (auxin (o + 25 * e) (view r i)) ∧ (i * 2 ^ b < 33554432 → auxin (perm g o + 25 * e) (view g (view r (i * 2 ^ b))) = auxB ((perm g o + 25 * e) % 25) ∧ auxin (o + 25 * e) (view r (i * 2 ^ b)) = auxB ((o + 25 * e) % 25))
  obtain ⟨c, d⟩ := (a _ (Nat.div_lt_of_lt_mul (by grw [← l] <;> omega))).2 v
  --> c : auxin (perm g o + 25 * e) (view g (view r (q / 2 ^ b * 2 ^ b))) = auxB ((perm g o + 25 * e) % 25)
  --> d : auxin (o + 25 * e) (view r (q / 2 ^ b * 2 ^ b)) = auxB ((o + 25 * e) % 25)
  rw [S (view_lt (g := g) (view_lt (g := r) u)) (view_lt (view_lt v)) (view_lt (view_lt h)) c, S (view_lt (g := r) u) (view_lt v) (view_lt h) d,
    (a _ (Nat.mod_lt _ (by simp))).1] <;> simp only [bit_view, view_lt, u, v, h, ← ite_add_zero, s, implies_true]

theorem sum_perm (hg : g = 1 ∨ g = 7) {f h : ℕ → ℕ} (e : ∀ o < 25, f (perm g o) = h o) : ∑ o ∈ range 25, f o = ∑ o ∈ range 25, h o := by
  have a (k) := @perm_odd g k _ (by omega)
  --> a : ∀ k < 25, perm g k < 25 ∧ perm g (perm g k) = k
  symm; /-> ⊢ ∑ o ∈ range 25, h o = ∑ o ∈ range 25, f o -/ apply sum_nbij' (perm g) (perm g) <;> simp +contextual [a, e]

theorem at_view (hg : g = 1 ∨ g = 7) (h : p < B%25) (e : o < 25) : mixo (perm g o) (view g p) = mixo o p ∧
    mixo (perm g o) (tog (view g p) (perm g o)) = mixo o (tog p o) ∧ bit (view g p) (perm g o) = bit p o ∧ xmax (perm g o) = xmax o ∧
    Aux (auxin (perm g o) (view g p)) = Aux (auxin o p) ∧ Aux (auxin (perm g o + 25) (view g p)) = Aux (auxin (o + 25) p) ∧ (perm g o = 12 ↔ o = 12) :=
  ⟨mix_view hg h e, by rw [tog_view hg h e, mix_view hg (tog_lt h e) e], by simp [bit_view h, @perm_odd g o _ (by omega) e],
    (show g - 1 + 1 = g by omega) ▸ ((a_perm o e).2.2.2.1 (g - 1) (by omega)).2, by simpa using aux_view hg h e 0, by simpa using aux_view hg h e 1, perm_mid hg e⟩

theorem mid_view (hg : g = 1 ∨ g = 7) (h : p < B%25) :
    TabE (view g p) = TabE p ∧ TabE (tog (view g p) 12) = TabE (tog p 12) ∧ crate (view g p) = crate p ∧ pop (view g p) = pop p := by
  have e : 12 < 25 := by simp
  refine ⟨tab_view hg h, by rw [← tab_view hg (tog_lt h e), ← tog_view hg h e, (perm_mid hg e).2 rfl], ?_, ?_⟩
  --> ⊢ crate (view g p) = crate p
  · have c (p) : crate p = prate 5 12 p := by simp [crate_eq, prate_eq, bit_eq, P2_eq]
    obtain rfl | rfl := hg <;> simp [c, prate_eq, bit_view h, (a_perm · · |>.2.1), (a_perm · · |>.2.2.1)] <;> ring_nf
  --> ⊢ pop (view g p) = pop p
  have c {p} (h : p < B%25) : pop p = ∑ k ∈ range 25, bit p k := by simp [pop_eq, PcT_eq, Nat.mod_lt, ← sum_add_distrib, bit_split h]
  rw [c h, c (view_lt h), sum_perm hg fun o e => (at_view hg h e).2.2.1]

theorem phiF_of (H : ∀ {g p}, g = 1 ∨ g = 7 → p < B%25 → phi (view g p) = phi p) (h : p < B%25) : PhiF p = phi p := by
  have a (g) (l : g < 8) : phi (view g p) = phi p := by
    induction g with
    --> l : 0 < 8  ⊢ phi (view 0 p) = phi p
    | zero => rw [view_zero h]
    | succ g ih =>
      --> ih : g < 8 → phi (view g p) = phi p;  l : g + 1 < 8  ⊢ phi (view (g + 1) p) = phi p
      rw [← view_view h fun k c => ⟨(perm_odd (by omega) c).1, ((a_perm k c).2.2.2.1 g (by omega)).1.symm⟩, H (by omega) (view_lt h), ih (by omega)]
  have := (a_tabF.2 p h).1
  --> this : PhiF p < 2147483648
  rw [PhiF_eq, PhiC_eq, a _ (by omega)] at this ⊢
  --> this : (if lesser 7 (view (turnof p % 8) p) = 0 then phi p else 2147483648) < 2147483648
  --> ⊢ (if lesser 7 (view (turnof p % 8) p) = 0 then phi p else 2147483648) = phi p
  omg

end CP
end
end

section -- A.AMGM


open Finset Problem
noncomputable section
set_option maxHeartbeats 200000
seal Nat.add Nat.sub Nat.mul
namespace CP
/-! `FF` bounds the generator. -/
open Real

theorem exp_le_quad {s : ℝ} (h : sd * s ≤ 0.5) : sg * exp (sg * s) ≤ sg + s + 0.6 * sd * s ^ 2 := by
  obtain a | a := sides <;> simp [a] at h ⊢
  --> a : sd = 0 ∧ sg = -1;  h : 0 ≤ 0.5  ⊢ 1 ≤ s + rexp (-s)
  · linarith [add_one_le_exp (-s)]
  --> a : sd = 1 ∧ sg = 1;  h : s ≤ 0.5  ⊢ rexp s ≤ 1 + s + 0.6 * s ^ 2
  obtain e | e := le_total 0 s
  --> e : 0 ≤ s
  · have := exp_bound' e (by linarith) (n := 4) (by simp)
    --> this : rexp s ≤ ∑ m ∈ range 4, s ^ m / ↑m.factorial + s ^ 4 * (↑4 + 1) / (↑(Nat.factorial 4) * ↑4)
    norm_num [sum_range_succ, Nat.factorial] at this
    --> this : rexp s ≤ 1 + s + s ^ 2 / 2 + s ^ 3 / 6 + s ^ 4 * 5 / 96
    linear_combination this + (s ^ 2 / 5 + s ^ 3 / 15) * h + 7 / 480 * pow_nonneg e 4
  --> e : s ≤ 0
  have := quadratic_le_exp_of_nonneg (neg_nonneg.2 e)
  --> this : 1 + -s + (-s) ^ 2 / 2 ≤ rexp (-s)
  have b : exp s * exp (-s) = 1 := by simp [← exp_add]
  linear_combination ((s + 1) ^ 2 + 1) / 2 * (exp s * this + b) + (exp s * s ^ 2 / 4 + 0.1) * sq_nonneg s

theorem sg_exp {a b : ℝ} (h : sg * a ≤ sg * b) : sg * exp a ≤ sg * exp b := by obtain a | a := sides <;> simpa [a] using h

def cost (w : ℕ) (x : ℝ) : ℝ := (w / B%24 % B%20 : ℕ) / 65536 * x + (w / B%44 + 1 : ℕ) / 16 * (x * x)

theorem cost_ge (i : ℕ) (b x : ℝ) :
    b * x ≤ cost (Aux i) x + b ^ 2 / B%22 * AuxM (4 * i + 0) - b / B%37 * AuxM (4 * i + 1) + AuxM (4 * i + 2) / B%54 := by
  simp only [AuxM_eq, Nat.mul_add_div four_pos, Nat.mul_add_mod, Nat.reduceMod, Nat.reduceDiv, Nat.reduceEqDiff, if_false, add_zero i, cost]
  have a := le_cdiv B%24 _ _ (Nat.sub_add_cancel (Nat.le_add_left 1 (Aux i / B%44))).symm
  --> a : ↑16777216 / ↑(Aux i / 17592186044416 + 1) ≤ ↑((16777216 + (Aux i / 17592186044416 + 1 - 1)) / (Aux i / 17592186044416 + 1))
  --> ⊢ (long)
  have k : (0 : ℝ) < (Aux i / B%44 + 1 : ℕ) := by positivity
  generalize Aux i / B%44 + 1 = K, Aux i / B%24 % B%20 = R at *
  --> K R : ℕ;  a : ↑16777216 / ↑K ≤ ↑((16777216 + (K - 1)) / K);  k : 0 < ↑K
  --> ⊢ b * x ≤ ↑R / 65536 * x + ↑K / 16 * (x * x) + b ^ 2 / 4194304 * ↑((16777216 + (K - 1)) / K * R ^ 0) - b / 137438953472 * ↑((16777216 + (K - 1)) / K * R ^ 1) + ↑((16777216 + (K - 1)) / K * R ^ 2) / 18014398509481984
  generalize (_ + _) / K = I at *
  --> I : ℕ;  a : ↑16777216 / ↑K ≤ ↑I
  --> ⊢ b * x ≤ ↑R / 65536 * x + ↑K / 16 * (x * x) + b ^ 2 / 4194304 * ↑(I * R ^ 0) - b / 137438953472 * ↑(I * R ^ 1) + ↑(I * R ^ 2) / 18014398509481984
  rw [div_le_iff₀ k] at a
  --> a : ↑16777216 ≤ ↑I * ↑K
  refine le_of_mul_le_mul_left ?_ k
  --> ⊢ ↑K * (b * x) ≤ ↑K * (… + ↑(I * R ^ 2) / 18014398509481984)
  push_cast at *
  --> a : 16777216 ≤ ↑I * ↑K
  --> ⊢ ↑K * (b * x) ≤ ↑K * (↑R / 65536 * x + ↑K / 16 * (x * x) + b ^ 2 / 4194304 * (↑I * ↑R ^ 0) - b / 137438953472 * (↑I * ↑R ^ 1) + ↑I * ↑R ^ 2 / 18014398509481984)
  linear_combination (b - R / 65536) ^ 2 / B%22 * a + sq_nonneg (K / 4 * x - 2 * (b - R / 65536))

variable {p o : ℕ} {A : Conf} {x y : ℤ}

theorem offset_id : offset o = o := by rw [offset_eq, if_pos sd_eq]

theorem auxin_congr {q} (h : p < B%25) (e : q < B%25) (ho : o < 25)
    (c : ∀ k, 2 ≤ k / 5 + o / 5 → k / 5 + o / 5 < 7 → p.testBit k = q.testBit k) : auxin o p = auxin o q := by
  simp only [auxin_lin h, auxin_lin e, if_pos ho, Nat.mod_eq_of_lt ho, auxI_eq, offset_id, bit_test, add_left_inj]
  --> ⊢ (∑ x ∈ range 5, ∑ x_1 ∈ range 5, if 2 ≤ x + o / 5 ∧ x + o / 5 < 7 ∧ 2 ≤ x_1 + o % 5 ∧ x_1 + o % 5 < 7 then auxW o x x_1 * if p.testBit (5 * (x + 2 - 2) + (x_1 + 2 - 2)) = true then 1 else 0 else 0) = ∑ x ∈ range 5, ∑ x_1 ∈ range 5, if 2 ≤ x + o / 5 ∧ x + o / 5 < 7 ∧ 2 ≤ x_1 + o % 5 ∧ x_1 + o % 5 < 7 then auxW o x x_1 * if q.testBit (5 * (x + 2 - 2) + (x_1 + 2 - 2)) = true then 1 else 0 else 0
  refine sum_congr rfl fun x _ => sum_congr rfl fun y hy => ite_congr rfl (fun _ => ?_) fun _ => rfl
  --> x : ℕ;  x✝¹ : x ∈ range 5;  y : ℕ;  hy : y ∈ range 5
  --> x✝ : 2 ≤ x + o / 5 ∧ x + o / 5 < 7 ∧ 2 ≤ y + o % 5 ∧ y + o % 5 < 7
  --> ⊢ (auxW o x y * if p.testBit (5 * (x + 2 - 2) + (y + 2 - 2)) = true then 1 else 0) = auxW o x y * if q.testBit (5 * (x + 2 - 2) + (y + 2 - 2)) = true then 1 else 0
  rw [mem_range] at hy
  --> hy : y < 5
  rw [c] <;> omega

theorem mom_sum {e} (h : p < B%25) (he : e < 4) :
    Mom (4 * (p / 32) + e) + ∑ o ∈ range 5, AuxM (4 * auxin (10 + o) p + e) + Mom (4 * (p % B%20) + e + B%22) =
      ∑ o ∈ range 25, AuxM (4 * auxin o p + e) := by
  rw [sum_range_add _ 15 10, sum_range_add _ 10 5, Mom_eq, Mom_eq]
  refine congr_arg₂ _ (congr_arg₂ _ ?_ rfl) ?_ <;>
    refine sum_congr rfl fun o ho => congr_arg _ (congr_arg₂ _ (congr_arg _ ?_) (by omega)) <;> rw [mem_range] at ho
  --> o : ℕ;  ho : o < 10
  --> ⊢ (if 4 * (p / 32) + e < 4194304 then auxin o (32 * ((4 * (p / 32) + e) / 4 % 1048576)) else auxin (o + 15) ((4 * (p / 32) + e) / 4 % 1048576)) = auxin o p
  · rw [if_pos (by omega), show 32 * (_ % _) = p / 2 ^ 5 * 2 ^ 5 by omega]
    --> ⊢ auxin o (p / 2 ^ 5 * 2 ^ 5) = auxin o p
    refine auxin_congr (by omega) h (by omega) fun k _ _ => ?_
    --> k : ℕ;  x✝¹ : 2 ≤ k / 5 + o / 5;  x✝ : k / 5 + o / 5 < 7
    --> ⊢ (p / 2 ^ 5 * 2 ^ 5).testBit k = p.testBit k
    rw [Nat.testBit_mul_two_pow, Nat.testBit_div_two_pow]; /-> ⊢ (decide (5 ≤ k) && p.testBit (k - 5 + 5)) = p.testBit k -/ simp [show 5 ≤ k by omega]
  --> o : ℕ;  ho : o < 10
  --> ⊢ (if 4 * (p % 1048576) + e + 4194304 < 4194304 then auxin o (32 * ((4 * (p % 1048576) + e + 4194304) / 4 % 1048576)) else auxin (o + 15) ((4 * (p % 1048576) + e + 4194304) / 4 % 1048576)) = auxin (15 + o) p
  · rw [if_neg (by omega), show _ / 4 % _ = p % 2 ^ 20 by omega, add_comm]
    --> ⊢ auxin (15 + o) (p % 2 ^ 20) = auxin (15 + o) p
    refine auxin_congr (by omega) h (by omega) fun k _ _ => ?_
    --> k : ℕ;  x✝¹ : 2 ≤ k / 5 + (15 + o) / 5;  x✝ : k / 5 + (15 + o) / 5 < 7
    --> ⊢ (p % 2 ^ 20).testBit k = p.testBit k
    rw [Nat.testBit_mod_two_pow]; /-> ⊢ (decide (k < 20) && p.testBit k) = p.testBit k -/ simp [show k < 20 by omega]

theorem outside_spec (h : outside2 o p < B%56) {w} (hw : Aux (auxin (o + 25) p) = w) {t : ℝ}
    (ht : t = sg * ((dlt o p - ((w % B%24 : ℕ) - B%22)) / B%24)) :
    sd * t ≤ sd * (xmax o / B%24) ∧ cost w t ≤ outside2 o p / B%40 - 4 := by
  have e := outside_eq o p (mixo o p) (mixo o (tog p o))
  rw [← auxin_eq, hw, show outside .. = outside2 o p by rw [outside2_eq, tog_eq]] at e
  --> e : outside2 o p = have w := w; have s := mixo o p + 4194304; have t := mixo o (tog p o) + w % 16777216; have u := if sd = 1 then s else t; have v := if sd = 1 then t else s; have x := max u v - min u v; if sd = 0 ∨ u ≤ v + xmax o then 4398046511104 + ((w / 17592186044416 + 1) * x * x + 4095) / 4096 + w / 16777216 % 1048576 * (u + x - v) - w / 16777216 % 1048576 * x else 72057594037927936
  extract_lets w' s t' u v X at e
  --> w' s t' u v X : ℕ
  --> e : outside2 o p = if sd = 0 ∨ u ≤ v + xmax o then 4398046511104 + ((w' / 17592186044416 + 1) * X * X + 4095) / 4096 + w' / 16777216 % 1048576 * (u + X - v) - w' / 16777216 % 1048576 * X else 72057594037927936
  obtain rfl : t = (u - v) / B%24 := by obtain a | a := sides <;> simp [ht, u, v, s, t', dlt, w', a] <;> ring
  --> ⊢ ↑sd * ((↑u - ↑v) / 16777216) ≤ ↑sd * (↑(xmax o) / 16777216) ∧ cost w ((↑u - ↑v) / 16777216) ≤ ↑(outside2 o p) / 1099511627776 - 4
  have a : (X : ℝ) ^ 2 = (u - v) ^ 2 := by simp [X, Nat.cast_sub min_le_max, max_sub_min_eq_abs']
  have c : v ≤ u + X := by omega
  clear ht; clear_value X u v
  split_ifs at e with d
  swap; /-> d : ¬(sd = 0 ∨ u ≤ v + xmax o);  e : outside2 o p = 72057594037927936 -/ omega
  --> d : sd = 0 ∨ u ≤ v + xmax o;  e : outside2 o p = …
  constructor
  --> ⊢ ↑sd * ((↑u - ↑v) / 16777216) ≤ ↑sd * (↑(xmax o) / 16777216)
  · obtain d | d := d
    --> d : sd = 0
    · simp [d]
    --> d : u ≤ v + xmax o
    · grw [d]; /-> ⊢ ↑sd * ((↑(v + xmax o) - ↑v) / 16777216) ≤ ↑sd * (↑(xmax o) / 16777216) -/ simp
  --> ⊢ cost w ((↑u - ↑v) / 16777216) ≤ ↑(outside2 o p) / 1099511627776 - 4
  grw [e, ← le_tsub, Nat.cast_add, Nat.cast_add, ← le_cdiv _ 4095 4096 rfl, cost]
  --> ⊢ ↑(w / 16777216 % 1048576) / 65536 * ((↑u - ↑v) / 16777216) + ↑(w / 17592186044416 + 1) / 16 * ((↑u - ↑v) / 16777216 * ((↑u - ↑v) / 16777216)) ≤ (↑4398046511104 + ↑((w' / 17592186044416 + 1) * X * X) / ↑4096 + ↑(w' / 16777216 % 1048576 * (u + X - v)) - ↑(w' / 16777216 % 1048576 * X)) / 1099511627776 - 4
  push_cast [c, w']
  --> ⊢ … + (↑(w / 17592186044416) + 1) / 16 * … ≤ (4398046511104 + (↑(w / 17592186044416) + 1) * ↑X * ↑X / 4096 + ↑(w / 16777216 % 1048576) * (↑u + ↑X - ↑v) - ↑(w / 16777216 % 1048576) * ↑X) / 1099511627776 - 4
  linear_combination -((w / B%44 : ℕ) + 1 : ℝ) / B%52 * a

def outs (o p : ℕ) : ℝ := if o = 12 then 0 else outside2 o p / B%40 - 4

variable [Ok]

theorem outsides_sum : outsides p = ∑ o ∈ range 25, if o = 12 then 0 else outside2 o p := by simp [outsides_eq, sum_range_succ, add_assoc]

theorem phiF_phi : p < B%25 → PhiF p = phi p := phiF_of fun {g p} hg h => by
  --> ⊢ phi (view g p) = phi p
  have m (e) (he : e < 4) : moment e (view g p) = moment e p := by
    rw [moment_eq, moment_eq, mom_sum h he, mom_sum (view_lt h) he]
    --> ⊢ ∑ o ∈ range 25, AuxM (4 * auxin o (view g p) + e) = ∑ o ∈ range 25, AuxM (4 * auxin o p + e)
    exact sum_perm hg fun o c => by simp only [AuxM_eq, Nat.mul_add_div four_pos, Nat.mul_add_mod, Nat.div_eq_of_lt he, add_zero, at_view hg h c]
  have s : outsides (view g p) = outsides p := by
    have e (o p) : outside2 o p = outside o p (mixo o p) (mixo o (tog p o)) := by rw [outside2_eq, tog_eq]
    rw [outsides_sum, outsides_sum]
    --> ⊢ (∑ o ∈ range 25, if o = 12 then 0 else outside2 o (view g p)) = ∑ o ∈ range 25, if o = 12 then 0 else outside2 o p
    exact sum_perm hg fun o c => by simp only [e, outside_eq, ← auxin_eq, at_view hg h c]
  rw [phi_eq, phi_eq]
  simp -zeta only [m, s, mid_view hg h, Nat.reduceLT]

theorem phiF_spec (h : p < B%25) : (∀ o < 25, o ≠ 12 → outside2 o p < B%56) ∧ ∀ (x : ℕ → ℝ) (S : ℝ), ∑ o ∈ range 25, x o = S → sd * S ≤ 0.5 →
    prate 5 12 p * (sg * exp ((TabE p - TabE (tog p 12) + ∑ o ∈ range 25, ((Aux (auxin o p) % B%24 : ℕ) - B%22 : ℝ)) / B%24 + sg * S) - sg) ≤
      (PhiF p - B%30) / B%24 - ∑ o ∈ range 25, outs o p + ∑ o ∈ range 25, cost (Aux (auxin o p)) (x o) := by
  have e := (phiF_phi h).trans (phi_eq p)
  extract_lets c z r m0 m1 a den s t at e
  --> c z r m0 m1 a den s t : ℕ
  --> e : PhiF p = if 0 < z ∧ z < 100663296 ∧ 0 < den ∧ s < 72057594037927936 then (1073741824 + t + if sd = 1 then r * 256 else c * 16777216) - ((if sd = 1 then c * 16777216 else r * 256) + 1610612736) else 2147483648
  have ok : 0 < z ∧ z < 100663296 ∧ 0 < den ∧ s < B%56 := by_contra fun c => (a_tabF.2 p h).1.ne (e.trans (if_neg c))
  rw [if_pos ok] at e
  --> e : PhiF p = …
  have hs : s = ∑ o ∈ range 25, if o = 12 then 0 else outside2 o p := outsides_sum
  refine ⟨fun o a b => lt_of_le_of_lt ?_ ok.2.2.2, fun x S hS small => ?_⟩
  --> o : ℕ;  a : o < 25;  b : o ≠ 12  ⊢ outside2 o p ≤ s
  · grw [hs, ← single_le_sum (by simp) (mem_range.2 a), if_neg b]
  --> x : ℕ → ℝ;  S : ℝ;  hS : ∑ o ∈ range 25, x o = S;  small : ↑sd * S ≤ 0.5
  have hm (e) (he : e < 4) : ∑ o ∈ range 25, (AuxM (4 * auxin o p + e) : ℝ) = moment e p := by
    rw [← Nat.cast_sum, ← mom_sum h he, moment_eq]
  have hz : (z : ℝ) = _ := Nat.cast_sub (Nat.lt_of_sub_pos ok.1).le
  --> hz : ↑z = ↑(50331648 + TabE p + moment 3 p) - ↑(TabE (tog p 12) + 104857600)
  rw [show prate 5 12 p = c by simp [c, crate_eq, prate_eq, bit_eq, P2_eq], exp_add, show (_ + _ : ℝ) / B%24 = z / B%24 - 3 by
    simp [hz, ← hm, AuxM_eq, Nat.mul_add_div]; /-> ⊢ (↑(TabE p) - ↑(TabE (tog p 12)) + (∑ x ∈ range 25, ↑(Aux (auxin x p) % 16777216) - 25 * 4194304)) / 16777216 = (50331648 + ↑(TabE p) + ∑ x ∈ range 25, ↑(Aux (auxin x p) % 16777216) - (↑(TabE (tog p 12)) + 104857600)) / 16777216 - 3 -/ ring,
    show ∑ o ∈ range 25, outs o p = s / B%40 - 96 by simp [s, outsides_eq, sum_range_succ, outs]; ring]
  --> ⊢ ↑c * (sg * (rexp (↑z / 16777216 - 3) * rexp (sg * S)) - sg) ≤ (↑(PhiF p) - 1073741824) / 16777216 - (↑s / 1099511627776 - 96) + …
  have hr : sg * (c * exp (z / B%24 - 3)) ≤ sg * (r / 65536) := by
    have := abs_le.1 (ex_spec ok.2.1)
    --> this : -300 ≤ ↑(ex z) - 70368744177664 * rexp (↑z / 16777216 - 3) ∧ ↑(ex z) - 70368744177664 * rexp (↑z / 16777216 - 3) ≤ 300
    obtain a | a := sides <;> simp only [r, a, if_true, zero_ne_one, if_false, neg_mul, one_mul]
    --> a : sd = 0 ∧ sg = -1
    --> ⊢ -(↑c * rexp (↑z / 16777216 - 3)) ≤ -(↑(c * (ex z - 300) / 1073741824) / 65536)
    · grw [Nat.cast_div_le, Nat.cast_mul, show ((ex z - 300 : ℕ) : ℝ) ≤ B%46 * exp (z / B%24 - 3) by
        obtain c | c := le_total (ex z) 300 <;> simp [c, exp_nonneg]; /-> e : PhiF p = (1073741824 + t + if sd = 1 then r * 256 else c✝ * 16777216) - ((if sd = 1 then c✝ * 16777216 else r * 256) + 1610612736);  c : 300 ≤ ex z  ⊢ ↑(ex z) ≤ 70368744177664 * rexp (↑z / 16777216 - 3) + 300 -/ linarith]
      --> ⊢ -(↑c * rexp (↑z / 16777216 - 3)) ≤ -(↑c * (70368744177664 * rexp (↑z / 16777216 - 3)) / ↑1073741824 / 65536)
      push_cast; /-> ⊢ -(↑c * rexp (↑z / 16777216 - 3)) ≤ -(↑c * (70368744177664 * rexp (↑z / 16777216 - 3)) / 1073741824 / 65536) -/ linarith
    --> a : sd = 1 ∧ sg = 1
    --> ⊢ ↑c * rexp (↑z / 16777216 - 3) ≤ ↑((c * (ex z + 300) + 1073741823) / 1073741824) / 65536
    · grw [← le_cdiv _ 1073741823 B%30 rfl]; push_cast; /-> ⊢ ↑c * rexp (↑z / 16777216 - 3) ≤ ↑c * (↑(ex z) + 300) / 1073741824 / 65536 -/ linear_combination c / B%46 * this.1
  have ha : |(r * m0 - m1 : ℝ)| / B%20 ≤ a := by
    refine le_trans ?_ (le_cdiv _ 1048575 B%20 rfl)
    --> ⊢ |↑r * ↑m0 - ↑m1| / 1048576 ≤ ↑(r * m0 - m1 + (m1 - r * m0)) / ↑1048576
    rw [Nat.cast_ofNat]; gcongr; norm_cast; rw [Int.subNatNat_eq_coe, abs_le]; /-> ⊢ -↑(r * m0 - m1 + (m1 - r * m0)) ≤ ↑(r * m0) - ↑m1 ∧ ↑(r * m0) - ↑m1 ≤ ↑(r * m0 - m1 + (m1 - r * m0)) -/ omega
  have hd : (den : ℝ) ≤ (5 * B%38 - 12 * sd * r * m0) / 1024 := by
    rw [le_div_iff₀ (by simp), le_sub_iff_add_le]; norm_cast; have := ok.2.2.1; clear * - this; /-> this : 0 < den  ⊢ den * 1024 + 12 * sd * r * m0 ≤ 5 * 274877906944 -/ omega
  have ht : (s / 65536 + (r * r * m0 + moment 2 p - 2 * r * m1) / B%30 + 12 * sd * r * a * a / den : ℝ) ≤ t := by
    simp only [t, Nat.cast_add]
    --> ⊢ … ≤ ↑((s + 65535) / 65536) + ↑((r * r * m0 + moment 2 p - 2 * r * m1 + 1073741823) / 1073741824) + ↑((12 * sd * r * a * a + (den - 1)) / den)
    grw [← le_cdiv s 65535 65536 rfl, ← le_cdiv _ 1073741823 B%30 rfl, ← le_cdiv _ _ den (Nat.sub_add_cancel ok.2.2.1).symm, ← le_tsub]
    --> ⊢ … ≤ ↑s / ↑65536 + (↑(r * r * m0 + moment 2 p) - ↑(2 * r * m1)) / ↑1073741824 + ↑(12 * sd * r * a * a) / ↑den
    simp
  have hf : B%30 + t + sg * (r * 256 - c * B%24) - 1610612736 ≤ PhiF p := by
    grw [e, ← le_tsub]; /-> ⊢ … ≤ ↑(1073741824 + t + if sd = 1 then r * 256 else c * 16777216) - ↑((if sd = 1 then c * 16777216 else r * 256) + 1610612736) -/ obtain a | a := sides <;> simp [a] <;> clear * - <;> linarith
  have := sum_le_sum fun o (_ : o ∈ range 25) => cost_ge (auxin o p) (r / 65536 * (1 + 1.2 * sd * S)) (x o)
  --> this : ∑ i ∈ range 25, ↑r / 65536 * (1 + 1.2 * ↑sd * S) * x i ≤ ∑ i ∈ range 25, (cost (Aux (auxin i p)) (x i) + (↑r / 65536 * (1 + 1.2 * ↑sd * S)) ^ 2 / 4194304 * ↑(AuxM (4 * auxin i p + 0)) - ↑r / 65536 * (1 + 1.2 * ↑sd * S) / 137438953472 * ↑(AuxM (4 * auxin i p + 1)) + ↑(AuxM (4 * auxin i p + 2)) / 18014398509481984)
  simp only [sum_add_distrib, sum_sub_distrib, ← mul_sum, ← sum_div, hS, show _ = (m1 : ℝ) from hm 1 (by simp), hm 2 (by simp)] at this
  --> this : ↑r / 65536 * (1 + 1.2 * ↑sd * S) * S ≤ ∑ x_1 ∈ range 25, cost (Aux (auxin x_1 p)) (x x_1) + … * ∑ i ∈ range 25, ↑(AuxM (4 * auxin i p + 0)) - … * ↑m1 + ↑(moment 2 p) / 18014398509481984
  have hq : S * (r * m0 - m1) / (5 * B%30) - den * (S / 10240) ^ 2 ≤ a ^ 2 / den := by
    grw [le_div_iff₀ (mod_cast ok.2.2.1), ← ha, div_pow |_|, sq_abs]
    --> ⊢ (S * (↑r * ↑m0 - ↑m1) / (5 * 1073741824) - ↑den * (S / 10240) ^ 2) * ↑den ≤ (↑r * ↑m0 - ↑m1) ^ 2 / 1048576 ^ 2
    linear_combination sq_nonneg ((r * m0 - m1) / B%20 - den * S / 10240)
  have h0 : _ = (m0 : ℝ) := hm 0 (by simp)
  --> h0 : ∑ o ∈ range 25, ↑(AuxM (4 * auxin o p + 0)) = ↑m0
  rw [h0] at this
  --> this : … ≤ … + … * ↑m0 - … + ↑(moment 2 p) / 18014398509481984
  linear_combination exp (sg * S) * hr + r / 65536 * exp_le_quad small + this + (ht + hf + 12 * sd * r * (hq + (S / 10240) ^ 2 * hd)) / B%24

theorem aux_mid : Aux (auxin 12 (code 5 5 A (x - 2) (y - 2))) = AuxK (kcl (code 3 3 A (x - 1) (y - 1))) := by
  rw [← (a_kcl (code 3 3 _ _ _) code_lt).2.2.2, auxin_lin code25]
  --> ⊢ Aux (auxI (12 % 25) (if 12 < 25 then 2 else offset (12 % 25 / 5)) (if 12 < 25 then 2 else offset (12 % 25 % 5)) (code 5 5 A (x - 2) (y - 2)) + auxB (12 % 25)) = Aux (code 3 3 A (x - 1) (y - 1) + auxB 12)
  refine congr_arg _ (congr_arg₂ _ ?_ rfl)
  --> ⊢ … = code 3 3 A (x - 1) (y - 1)
  rw [code.eq_1 3, bits]
  --> ⊢ … = ∑ k ∈ range (3 * 3), if (x - 1 + ↑(k / 3), y - 1 + ↑(k % 3)) ∈ A then 2 ^ k else 0
  simp [auxI_eq, offset_id, sum_range_succ, a_mid, bit_code, ind, P2_eq, sub_add, add_assoc]

theorem site_bound {n ρ} (hn : n < 112) {d : ℝ} (hd : sg * d ≤ keff n (cls A (x, y)) ρ) :
    rate A (x, y) * (sg * exp ((EE A - EE (flp A (x, y))) / B%24 + d) - sg) ≤ 1 / B%24 * (PhiF (code 5 5 A (x - 2) (y - 2)) - PhiF 0) +
      ∑ o ∈ range 25, (outs o (win A x y o) - outs o (code 5 5 A (x - 2) (y - 2))) +
      kcost n (kcl (code 3 3 A (x - 1) (y - 1))) ρ := by
  let P := win A x y
  let w (o : ℕ) := Aux (auxin o (code 5 5 A (x - 2) (y - 2)))
  let D (o : ℕ) : ℝ := dlt o (P o)
  let t (o : ℕ) : ℝ := sg * ((D o - ((w o % B%24 : ℕ) - B%22)) / B%24)
  let k := if rate A (x, y) = 0 then 0 else keff n (cls A (x, y)) ρ
  let u (o : ℕ) := t o + if o = 12 then k - t 12 else 0
  have hk := a_kcl (code 3 3 A (x - 1) (y - 1)) code_lt
  --> hk : kcl (code 3 3 A (x - 1) (y - 1)) < 102 ∧ Cls (krep (kcl (code 3 3 A (x - 1) (y - 1)))) = Cls (code 3 3 A (x - 1) (y - 1)) ∧ AuxK (kcl (code 3 3 A (x - 1) (y - 1))) % 16777216 = 4194304 ∧ Aux (code 3 3 A (x - 1) (y - 1) + auxB 12) = AuxK (kcl (code 3 3 A (x - 1) (y - 1)))
  have h (o) (h : o ∈ range 25) : sd * u o ≤ sd * (xmax o / B%24 + if o = 12 then max 0 (keff n (cls A (x, y)) ρ) else 0) ∧
      cost (w o) (u o) ≤ outs o (P o) + if o = 12 then kcost n (kcl (code 3 3 A (x - 1) (y - 1))) ρ else 0 := by
    rw [mem_range] at h
    --> h : o < 25
    by_cases e : o = 12 <;> simp only [u, outs, e, if_true, if_false, add_zero, zero_add, add_sub_cancel]
    --> e : o = 12
    --> ⊢ ↑sd * k ≤ ↑sd * (↑(xmax 12) / 16777216 + max 0 (keff n (cls A (x, y)) ρ)) ∧ cost (w 12) k ≤ …
    · refine ⟨mul_le_mul_of_nonneg_left (le_add_of_nonneg_of_le (by positivity) (ite_le_sup _ _ _)) (by simp), ?_⟩
      --> ⊢ cost (w 12) k ≤ kcost n (kcl (code 3 3 A (x - 1) (y - 1))) ρ
      simp only [kcost_eq, hk, w, aux_mid, k, ← cc_cls, cls, cost, le_refl]
    --> e : ¬o = 12
    --> ⊢ ↑sd * t o ≤ ↑sd * (↑(xmax o) / 16777216) ∧ cost (w o) (t o) ≤ ↑(outside2 o (P o)) / 1099511627776 - 4
    · exact outside_spec ((phiF_spec code25).1 o h e) (congr_arg _ (by rw [← auxin_code h, offset_id, offset_id, ← win])) rfl
  have b := (phiF_spec (@code25 A (x - 2) (y - 2))).2 u _ rfl <| by
    --> ⊢ ↑sd * ∑ o ∈ range 25, u o ≤ 0.5
    grw [mul_sum, sum_le_sum fun o e => (h o e).1, ← mul_sum, ← a_range n hn _ (cls_lt A (x, y)), ← show keff n (cls A (x, y)) ρ ≤ keff n _ 0 by rw [keff_eq, keff_eq]; gcongr; /-> ⊢ 0 ≤ ρ -/ simp]
    --> ⊢ ↑sd * ∑ i ∈ range 25, (↑(xmax i) / 16777216 + if i = 12 then max 0 (keff n (cls A (x, y)) ρ) else 0) ≤ ↑sd * (↑(∑ o ∈ range 25, xmax o) / 16777216 + max 0 (keff n (cls A (x, y)) ρ))
    simp [sum_add_distrib, sum_div]
  have s : ∑ o ∈ range 25, D o = _ := sum_dlt
  --> s : ∑ o ∈ range 25, D o = ↑(EE A) - ↑(EE (flp A (x, y)))
  rw [show (TabE _ - TabE _ : ℝ) = D 12 from dlt_mid, prate_mid] at b
  --> b : ↑(rate A (x, y)) * (sg * rexp ((D 12 + ∑ o ∈ range 25, (↑(Aux (auxin o (code 5 5 A (x - 2) (y - 2))) % 16777216) - 4194304)) / 16777216 + sg * ∑ o ∈ range 25, u o) - sg) ≤ (↑(PhiF (code 5 5 A (x - 2) (y - 2))) - 1073741824) / 16777216 - ∑ o ∈ range 25, outs o (code 5 5 A (x - 2) (y - 2)) + ∑ o ∈ range 25, cost (Aux (auxin o (code 5 5 A (x - 2) (y - 2)))) (u o)
  refine le_trans ?_ (b.trans ?_)
  --> ⊢ … ≤ ↑(rate A (x, y)) * (sg * rexp ((D 12 + ∑ o ∈ range 25, (↑(Aux (auxin o (code 5 5 A (x - 2) (y - 2))) % 16777216) - 4194304)) / 16777216 + sg * ∑ o ∈ range 25, u o) - sg)
  · by_cases c : rate A (x, y) = 0
    --> c : rate A (x, y) = 0
    · simp [c]
    --> c : ¬rate A (x, y) = 0
    refine mul_le_mul_of_nonneg_left (sub_le_sub_right (sg_exp ?_) _) (by simp)
    --> ⊢ sg * … ≤ sg * …
    clear * - s c hd hk
    obtain a | a := sides <;> simp [u, t, k, c, w, a, sum_add_distrib, ← sum_div, s, aux_mid, hk] at hd ⊢ <;> linarith
  --> ⊢ (… - 1073741824) / 16777216 - ∑ o ∈ range 25, outs o (code 5 5 A (x - 2) (y - 2)) + ∑ o ∈ range 25, cost (Aux (auxin o (code 5 5 A (x - 2) (y - 2)))) (u o) ≤ 1 / 16777216 * (↑(PhiF (code 5 5 A (x - 2) (y - 2))) - ↑(PhiF 0)) + … + …
  · have := sum_le_sum fun o e => (h o e).2
    --> this : ∑ i ∈ range 25, cost (w i) (u i) ≤ ∑ i ∈ range 25, (outs i (P i) + if i = 12 then kcost n (kcl (code 3 3 A (x - 1) (y - 1))) ρ else 0)
    simp only [sum_add_distrib, sum_ite_eq', mem_range, Nat.reduceLT, if_true, w, P] at this
    --> this : ∑ x_1 ∈ range 25, cost (Aux (auxin x_1 (code 5 5 A (x - 2) (y - 2)))) (u x_1) ≤ ∑ x_1 ∈ range 25, outs x_1 (win A x y x_1) + …
    rw [sum_sub_distrib, a_tabF.1, Nat.cast_ofNat]
    --> ⊢ … ≤ 1 / 16777216 * (… - 1073741824) + (∑ x_1 ∈ range 25, outs x_1 (win A x y x_1) - ∑ x_1 ∈ range 25, outs x_1 (code 5 5 A (x - 2) (y - 2))) + …
    linear_combination this

theorem flux_bound {n} (hn : n < 112) {d : Site → ℝ} {ρ : Site → ℕ} (hd : ∀ z, sg * d z ≤ keff n (cls A z) (ρ z)) {f s} (h : Sum2 f s)
    (e : ∀ x y, kcost n (kcl (code 3 3 A (x - 1) (y - 1))) (ρ (x, y)) ≤ f x y) :
    flux A (fun z => sg * exp ((EE A - EE (flp A z)) / B%24 + d z) - sg) ≤ FF A / B%24 + s := by
  refine ((sum2_flux _ _).le (((((sum2_tot PhiF A).back 2 2).mul (1 / B%24)).add
    (sum2_win A outs id)).add h) fun x y => ?_).trans (by simp [div_eq_inv_mul])
  --> x y : ℤ
  --> ⊢ ↑(rate A (x, y)) * (sg * rexp ((↑(EE A) - ↑(EE (flp A (x, y)))) / 16777216 + d (x, y)) - sg) ≤ 1 / 16777216 * (↑(PhiF (code 5 5 A (x - 2) (y - 2))) - ↑(PhiF 0)) + ∑ o ∈ range 25, (outs o (win A x y (id o)) - outs o (code 5 5 A (x - 2) (y - 2))) + f x y
  grw [site_bound hn (hd _), e]
  --> ⊢ … + ∑ o ∈ range 25, (outs o (win A x y o) - outs o (code 5 5 A (x - 2) (y - 2))) + f x y ≤ 1 / 16777216 * (↑(PhiF (code 5 5 A (x - 2) (y - 2))) - ↑(PhiF 0)) + … + f x y
  simp only [id, le_refl]

end CP
end
end

section -- A.Cuts



open Finset Problem
noncomputable section
set_option maxHeartbeats 200000
seal Nat.add Nat.sub Nat.mul
namespace CP
/-! Linear inequalities for the numbers of 3x3 windows. -/

variable [Ok] {A : Conf}

theorem cut_le {t} (ht : t < cuts) (hn : #A ≤ cutN t) : ws 3 (fun p => (cutV t (kcl p) - B%20 : ℝ)) A ≤ cutB t #A - B%30 := by
  obtain ⟨f, g, h⟩ := cutok_eq t
  --> f g : ℕ → ℕ
  have := (a_cut (cuts - 1 - t) (by omega)).2
  --> this : cutok (cuts - 1 - (cuts - 1 - t)) = 0
  rw [Nat.sub_sub_self (by omega), h] at this
  clear h
  extract_lets n a eight along gg ff rowok at this
  --> n : ℕ;  a : ℕ → ℕ;  eight along gg ff : ℕ → ℕ → ℕ → ℕ;  rowok : ℕ → ℕ → ℕ → ℕ → ℕ
  --> this : ∑ y ∈ range (n + 1), ∑ x ∈ range (n + 1 - y), ∑ z ∈ range (n + 1 - x - y), rowok x y z (ff x y z) + ∑ r ∈ range (n + 1), (gg 0 0 r + 1073741824 - (gg 0 0 0 + cutB t r)) + (1099511627776 - ff 0 0 0) = 0
  simp only [Nat.add_eq_zero_iff, sum_eq_zero_iff, mem_range, rowok, along, eight, ite_eq_left_iff, Nat.sub_eq_zero_iff_le] at this
  obtain ⟨⟨h, h1⟩, h0⟩ := this
  --> h0 : 1099511627776 ≤ ff 0 0 0;  h1 : ∀ i < n + 1, gg 0 0 i + 1073741824 ≤ gg 0 0 0 + cutB t i
  obtain ⟨N, hN⟩ := exists_box A
  --> N : ℕ;  hN : Box A (-↑N) (↑N) (-↑N) ↑N
  unfold Box at hN
  --> hN : ∀ (x y : ℤ), (x, y) ∈ A → -↑N ≤ x ∧ x < ↑N ∧ -↑N ≤ y ∧ y < ↑N
  let c (x y : ℤ) := #{z ∈ A | x + 2 ≤ z.1 ∧ z.2 = y}
  let r (y : ℤ) := #{z ∈ A | z.2 = y}
  let u (y : ℤ) := #{z ∈ A | y + 2 ≤ z.2}
  let F (x y) : ℝ := f (64 * tet (c x y) (c x (y + 1)) (c x (y + 1 + 1)) + 8 + code 3 2 A x y)
  let G (y) : ℝ := gg (r y) (r (y + 1)) (u y)
  have s1 (x y) : cutV t (kcl (code 3 3 A x y)) - B%20 ≤ F x y - F (x + 1) y := by
    have e (y) : c x y = c (x + 1) y + ind A (x + 1 + 1, y) := by
      simp only [c, card_filter, ind, ← sum_ite_eq A _ fun _ => 1, ← sum_add_distrib]
      --> ⊢ (∑ i ∈ A, if x + 2 ≤ i.1 ∧ i.2 = y then 1 else 0) = ∑ x_1 ∈ A, ((if x + 1 + 2 ≤ x_1.1 ∧ x_1.2 = y then 1 else 0) + if (x + 1 + 1, y) = x_1 then 1 else 0)
      clear * -; exact sum_congr rfl (by grind)
    have b : c x y + c x (y + 1) + c x (y + 1 + 1) ≤ #A := by
      simp only [c, card_filter, card_eq_sum_ones A, ← sum_add_distrib]
      --> ⊢ ∑ x_1 ∈ A, (((if x + 2 ≤ x_1.1 ∧ x_1.2 = y then 1 else 0) + if x + 2 ≤ x_1.1 ∧ x_1.2 = y + 1 then 1 else 0) + if x + 2 ≤ x_1.1 ∧ x_1.2 = y + 1 + 1 then 1 else 0) ≤ ∑ x ∈ A, 1
      clear * -; exact sum_le_sum (by grind)
    simp only [e] at b
    --> b : c (x + 1) y + ind A (x + 1 + 1, y) + (c (x + 1) (y + 1) + ind A (x + 1 + 1, y + 1)) + (c (x + 1) (y + 1 + 1) + ind A (x + 1 + 1, y + 1 + 1)) ≤ #A
    have := (h (c (x + 1) (y + 1)) (by omega) (c (x + 1) y) (by omega) (c (x + 1) (y + 1 + 1)) (by omega)).1
      (seg 3 A (x + 1 + 1) y) (seg_lt ..)
    have s (x) : seg 3 A x y % 2 = ind A (x, y) ∧ seg 3 A x y / 2 % 2 = ind A (x, y + 1) ∧ seg 3 A x y / 4 % 2 = ind A (x, y + 1 + 1) := by
      simp only [seg_succ, seg_nil, ind]; split_ifs <;> simp
    simp only [s] at this
    have l (x) : seg 3 A x y / 4 < 2 := Nat.div_lt_of_lt_mul (seg_lt ..)
    have := this (by omega) _ (l (x + 1)) _ (Nat.mod_lt (seg 3 A (x + 1) y) four_pos) _ (l x) _ (Nat.mod_lt (seg 3 A x y) four_pos)
    simp only [Nat.div_add_mod] at this
    --> this : a (8 * seg 3 A (x + 1) y + 64 * seg 3 A (x + 1 + 1) y + seg 3 A x y) + f (64 * tet (c (x + 1) y) (c (x + 1) (y + 1)) (c (x + 1) (y + 1 + 1)) + 8 + 8 * seg 3 A (x + 1 + 1) y + seg 3 A (x + 1) y) ≤ f (64 * tet (c (x + 1) y + ind A (x + 1 + 1, y)) (c (x + 1) (y + 1) + ind A (x + 1 + 1, y + 1)) (c (x + 1) (y + 1 + 1) + ind A (x + 1 + 1, y + 1 + 1)) + 8 + 8 * seg 3 A (x + 1) y + seg 3 A x y) + 1048576
    simp only [F, e, code_succ, code_nil, sub_le_sub_iff]
    norm_cast
    convert this using 3 <;> ring_nf
  have s2 (y) : F (-N - 2) y - F (-N - 2 + (2 * N + 2 : ℕ)) y ≤ G y - G (y + 1) := by
    have e : u y = u (y + 1) + r (y + 1 + 1) ∧ r y + r (y + 1) + u y ≤ #A := by
      simp only [u, r, card_filter, card_eq_sum_ones A, ← sum_add_distrib]
      --> ⊢ (∑ i ∈ A, if y + 2 ≤ i.2 then 1 else 0) = ∑ x ∈ A, ((if y + 1 + 2 ≤ x.2 then 1 else 0) + if x.2 = y + 1 + 1 then 1 else 0) ∧ ∑ x ∈ A, (((if x.2 = y then 1 else 0) + if x.2 = y + 1 then 1 else 0) + if y + 2 ≤ x.2 then 1 else 0) ≤ ∑ x ∈ A, 1
      clear * -; exact ⟨sum_congr rfl (by grind), sum_le_sum (by grind)⟩
    have := (h (r (y + 1)) (by omega) (r y) (by omega) (r (y + 1 + 1)) (by omega)).2 (u (y + 1)) (by omega)
    --> this : ff (r y) (r (y + 1)) (r (y + 1 + 1)) + gg (r (y + 1)) (r (y + 1 + 1)) (u (y + 1)) ≤ 1099511627776 + gg (r y) (r (y + 1)) (u (y + 1) + r (y + 1 + 1))
    have s (y) : c (-N - 2) y = r y ∧ c (-N - 2 + (2 * N + 2 : ℕ)) y = 0 ∧ code 3 2 A (-N - 2) y = 0 ∧
        code 3 2 A (-N - 2 + (2 * N + 2 : ℕ)) y = 0 := by
      clear * - hN
      exact ⟨congr_arg card (filter_congr (by grind)), card_filter_eq_zero_iff.2 (by grind), code_zero (by grind), code_zero (by grind)⟩
    simp only [F, G, s, e.1, add_zero, sub_le_sub_iff]
    --> ⊢ ↑(f (64 * tet (r y) (r (y + 1)) (r (y + 1 + 1)) + 8)) + ↑(gg (r (y + 1)) (r (y + 1 + 1)) (u (y + 1))) ≤ ↑(gg (r y) (r (y + 1)) (u (y + 1) + r (y + 1 + 1))) + ↑(f (64 * tet 0 0 0 + 8))
    grw [h0, add_comm _ (gg _ _ (_ + _))] at this
    --> this : … ≤ … + ff 0 0 0
    exact mod_cast this
  rw [(sum2_ws 3 A (fun p => cutV t (kcl p) - B%20) (by simp [a_cut t ht])).eq
    (.rect (f := fun x y => cutV t (kcl (code 3 3 A x y)) - B%20) (-N - 2) (-N - 2) (2 * N + 2) (2 * N + 2) fun x y e => by
      --> x y : ℤ;  e : x < -↑N - 2 ∨ -↑N - 2 + ↑(2 * N + 2) ≤ x ∨ y < -↑N - 2 ∨ -↑N - 2 + ↑(2 * N + 2) ≤ y
      --> ⊢ ↑(cutV t (kcl (code 3 3 A x y))) - 1048576 = 0
      rw [code_zero (by clear * - hN e; grind)]; simp [a_cut t ht]) fun _ _ => rfl, sum_comm]
  --> ⊢ ∑ y ∈ range (2 * N + 2), ∑ x ∈ range (2 * N + 2), (↑(cutV t (kcl (code 3 3 A (-↑N - 2 + ↑x) (-↑N - 2 + ↑y)))) - 1048576) ≤ ↑(cutB t #A) - 1073741824
  have s3 (y) := (sum_le_sum fun (x : ℕ) _ => s1 (-N - 2 + x) y).trans ((telescope (F · y) (-N - 2) (2 * N + 2)).trans_le (s2 y))
  --> s3 : ∀ (y : ℤ), ∑ i ∈ range (2 * N + 2), (↑(cutV t (kcl (code 3 3 A (-↑N - 2 + ↑i) y))) - 1048576) ≤ G y - G (y + 1)
  grw [sum_le_sum fun (y : ℕ) _ => s3 (-N - 2 + y), telescope G]
  --> ⊢ G (-↑N - 2) - G (-↑N - 2 + ↑(2 * N + 2)) ≤ ↑(cutB t #A) - 1073741824
  have s : (∀ y : ℤ, y < -N ∨ N ≤ y → r y = 0) ∧ u (-N - 2) = #A ∧ u (-N - 2 + (2 * N + 2 : ℕ)) = 0 := by
    simp only [r, u, card_filter_eq_zero_iff, card_filter_eq_iff]; clear * - hN; /-> ⊢ (∀ (y : ℤ), y < -↑N ∨ ↑N ≤ y → ∀ x ∈ A, ¬x.2 = y) ∧ (∀ x ∈ A, -↑N - 2 + 2 ≤ x.2) ∧ ∀ x ∈ A, ¬-↑N - 2 + ↑(2 * N + 2) + 2 ≤ x.2 -/ grind
  simp (disch := omega) only [G, s.1, s.2, sub_le_sub_iff]
  --> ⊢ ↑(gg 0 0 #A) + 1073741824 ≤ ↑(cutB t #A) + ↑(gg 0 0 0)
  exact mod_cast (h1 _ (by omega)).trans_eq (add_comm _ _)

theorem row_le (A : Conf) (j) : RowV #A (kcl 0) j = B%20 ∧
    ws 3 (fun p => (RowV #A (kcl p) j - B%20 : ℝ)) A ≤ RowB #A j + (if j < 36 then locC j 1 else 0) * stat plaq A := by
  simp only [RowV_eq, RowB_eq]
  split_ifs with h e
  --> h : j < 36
  --> ⊢ locV j (kcl 0) = 1048576 ∧ ws 3 (fun p => ↑(locV j (kcl p)) - 1048576) A ≤ locC j 0 * ↑(#A) - locC j 2 * (2 * √↑(#A)) + locC j 1 * ↑(stat plaq A)
  · obtain ⟨a, b, c⟩ := a_loc j h
    --> a : 0 ≤ locC j 2;  b : locV j (kcl 0) = 1048576
    --> c : ∀ p < 512, p = 0 ∨ ↑(locV j (kcl p)) - 1048576 - locC j 0 * ↑(bit p 0) - locC j 1 * ↑(plaq (bit p 0) (bit p 1) (bit p 3) (bit p 4)) + locC j 2 * ↑(rim 3 p) + (locT j 0 (sub 3 3 9 8 p) - locT j 0 (sub 3 3 9 8 (sub 3 3 7 8 p)) + (locT j 1 (sub 3 3 8 9 p) - locT j 1 (sub 3 3 8 9 (sub 3 3 8 7 p)))) ≤ 0
    have := certify 3 A (locT j 0) (locT j 1) (fun p => locV j (kcl p) - B%20 - locC j 0 * bit p 0 -
      locC j 1 * plaq (bit p 0) (bit p 1) (bit p 3) (bit p 4) + locC j 2 * rim 3 p) (by simp [b, plaq_eq, rim_eq])
      fun x y p e => c p (e.trans_lt code_lt)
    --> this : ws 3 (fun p => ↑(locV j (kcl p)) - 1048576 - locC j 0 * ↑(bit p 0) - locC j 1 * ↑(plaq (bit p 0) (bit p 1) (bit p 3) (bit p 4)) + locC j 2 * ↑(rim 3 p)) A ≤ 0
    grw [ws_add, ws_sub, ws_sub, ws_mul, ws_mul, ws_mul, ws_bit three_pos, ← rim_ge (.inl rfl),
      (sum2_ws 3 A (fun p => plaq (bit p 0) (bit p 1) (bit p 3) (bit p 4)) (by simp [plaq_eq])).eq (sum2_stat A plaq) (by simp [bit_code])] at this
    --> this : ws 3 (fun p => ↑(locV j (kcl p)) - 1048576) A - locC j 0 * ↑(#A) - locC j 1 * ↑(stat plaq A) + locC j 2 * (2 * √↑(#A)) ≤ 0
    exact ⟨b, by linarith⟩
  --> h : ¬j < 36;  e : cutOf (#A) j < cuts ∧ #A ≤ cutN (cutOf (#A) j)
  --> ⊢ cutV (cutOf (#A) j) (kcl 0) = 1048576 ∧ ws 3 (fun p => ↑(cutV (cutOf (#A) j) (kcl p)) - 1048576) A ≤ ↑(cutB (cutOf (#A) j) #A) - 1073741824 + 0 * ↑(stat plaq A)
  · exact ⟨(a_cut _ e.1).1, by simpa using cut_le e.1 e.2⟩
  --> h : ¬j < 36;  e : ¬(cutOf (#A) j < cuts ∧ #A ≤ cutN (cutOf (#A) j))
  --> ⊢ 1048576 = 1048576 ∧ ws 3 (fun p => ↑1048576 - 1048576) A ≤ 0 + 0 * ↑(stat plaq A)
  · simp [ws]

theorem rows_le (A : Conf) (w : ℕ → ℕ) : ∃ s ≤ ∑ j ∈ range 49, w j * (RowB #A j + (if j < 36 then locC j 1 else 0) * stat plaq A),
    Sum2 (fun x y => (∑ j ∈ range 49, w j * RowV #A (kcl (code 3 3 A x y)) j : ℕ) - ((∑ j ∈ range 49, w j) * B%20 : ℕ)) s := by
  refine ⟨_, sum_le_sum fun j _ => mul_le_mul_of_nonneg_left (row_le A j).2 (by simp), ?_⟩
  --> ⊢ Sum2 … (∑ i ∈ range 49, ↑(w i) * ws 3 (fun p => ↑(RowV (#A) (kcl p) i) - 1048576) A)
  exact (Sum2.sum 49 fun j _ => (sum2_ws 3 A (fun p => RowV #A (kcl p) j - B%20) (by simp [row_le])).mul (w j)).conv
    (by simp [mul_sub, sum_mul])

end CP
end
end

section -- A.Five


/-! The certificates on 5x5 windows. -/
open Finset Problem
noncomputable section
set_option maxHeartbeats 200000
namespace CP

theorem chain_le (f : ℕ → ℤ) {a b : ℕ} (e : a ≤ b) (h : ∀ n < b, f n ≤ f (n + 1)) : f a ≤ f b := by
  induction b, e using Nat.le_induction <;> grind

theorem convex_le {q : ℕ → ℤ} {N : ℕ} (h : ∀ n < N, 2 * q (n + 1) ≤ q n + q (n + 2)) (a b c d : ℕ)
    (e : a ≤ b ∧ a ≤ c ∧ a + d = b + c ∧ d ≤ N := by omega) : q b + q c ≤ q a + q d := by
  obtain ⟨k, rfl⟩ := Nat.exists_eq_add_of_le e.1
  --> k : ℕ;  e : a ≤ a + k ∧ a ≤ c ∧ a + d = a + k + c ∧ d ≤ N  ⊢ q (a + k) + q c ≤ q a + q d
  obtain rfl : d = c + k := by omega
  --> ⊢ q (a + k) + q c ≤ q a + q (c + k)
  have := chain_le (fun n => q (n + k) - q n) e.2.1 fun n _ => by
    --> n : ℕ;  x✝ : n < c  ⊢ q (n + k) - q n ≤ q (n + 1 + k) - q (n + 1)
    have := chain_le (fun n => q (n + 1) - q n) (n.le_add_right k) fun m _ => by linarith [h m (by omega)]
    --> this : q (n + 1) - q n ≤ q (n + k + 1) - q (n + k)
    rw [add_right_comm] at this; /-> this : q (n + 1) - q n ≤ q (n + 1 + k) - q (n + k) -/ linarith
  --> this : q (a + k) - q a ≤ q (c + k) - q c
  linarith

theorem mixed_mono {q : ℕ → ℤ} (h : ∀ n < 113, 2 * q (n + 1) ≤ q n + q (n + 2) ∧ 3 * q (n + 2) + q n ≤ q (n + 3) + 3 * q (n + 1))
    {a b c d a' b' c' d' : ℕ} (n : a' ≤ 112) (e : d ≤ d' ∧ d ≤ b ∧ d ≤ c ∧ b + d' ≤ b' + d ∧ c + d' ≤ c' + d ∧ b + c ≤ a + d ∧
      a + d + b' + c' ≤ a' + d' + b + c ∧ a' + d' + b + c ≤ a + d + b' + c') :
    q a - q b - (q c - q d) ≤ q a' - q b' - (q c' - q d') := by
  obtain ⟨k, rfl⟩ := Nat.exists_eq_add_of_le e.1
  --> k : ℕ
  --> e : d ≤ d + k ∧ d ≤ b ∧ d ≤ c ∧ b + (d + k) ≤ b' + d ∧ c + (d + k) ≤ c' + d ∧ b + c ≤ a + d ∧ a + d + b' + c' ≤ a' + (d + k) + b + c ∧ a' + (d + k) + b + c ≤ a + d + b' + c'
  --> ⊢ q a - q b - (q c - q d) ≤ q a' - q b' - (q c' - q (d + k))
  have h1 n e := (h n e).1
  --> h1 : ∀ n < 113, 2 * q (n + 1) ≤ q n + q (n + 2)
  have := convex_le (q := fun n => q (n + k) - q n) (N := 113 - k) (fun n _ => by
    --> n : ℕ;  x✝ : n < 113 - k
    --> ⊢ 2 * (q (n + 1 + k) - q (n + 1)) ≤ q (n + k) - q n + (q (n + 2 + k) - q (n + 2))
    have := chain_le (fun n => q n + q (n + 2) - 2 * q (n + 1)) (n.le_add_right k) fun m _ => by linarith [h m (by omega)]
    --> this : q n + q (n + 2) - 2 * q (n + 1) ≤ q (n + k) + q (n + k + 2) - 2 * q (n + k + 1)
    simp only [add_right_comm n k] at this; linarith) d b c (b + c - d)
  --> this : q (b + k) - q b + (q (c + k) - q c) ≤ q (d + k) - q d + (q (b + c - d + k) - q (b + c - d))
  linarith [convex_le h1 (b + c - d) a (b + c - d + k) (a + k), convex_le h1 (b + k) b' (a + k) (a + b' - b),
    convex_le h1 (c + k) c' (a + b' - b) a']

variable [Ok]

theorem le_bound {A : Conf} {j : ℕ} (n : #A ≤ 112) (hn : j < Qc #A) :
    B%46 + (Qa j * FF A - 64 * EE A) ≤ 64 * bound j (cell A) := by
  have mono (k) (h : k ≤ #A) := hn.trans_le (a_order.2.2.2 #A (by omega) k (by omega))
  --> mono : ∀ k ≤ #A, j < Qc k
  have hj := (mono 0 (by simp)).trans_eq a_order.2.1
  --> hj : j < 24
  let q (n : ℕ) : ℤ := 64 * Qq (n * 24 + j)
  let m (p : ℕ) : ℤ := Qa j * (mixF 2 2 p - B%40) - 64 * (mixE 2 2 p - B%40)
  let φ (p : ℕ) : ℤ := m p - 64 * ((Qb j - B%24) * plaq (bit p 0) (bit p 1) (bit p 5) (bit p 6)) -
    (q (pop p) - q (pop (p / 32)) - (q (pop (cropy 2 p)) - q (pop (cropy 2 p / 32))))
  have hm (A x y) : m (code 5 5 A x y) = Qa j * mixed PhiF A 2 2 x y - 64 * mixed PhiE A 2 2 x y := by
    simp [m, mixE_code, mixF_code]
  have h0 : (φ 0 : ℝ) = 0 := by simpa [φ, mixed, dif, cut, plaq_eq, cropy_eq, shift_sub] using hm ∅ 0 0
  have hp (A x y) : pop (code 5 5 A x y) ≤ 25 := by
    rw [pop_code, card_eq_sum_ones]
    --> ⊢ ∑ x ∈ cut A x (x + 5) y (y + 5), 1 ≤ 25
    refine (sum_cut A x y 5 5 _).trans_le ?_
    --> ⊢ ∑ i ∈ range 5, ∑ j ∈ range 5, ind A (x + ↑i, y + ↑j) * 1 ≤ 25
    grw [sum_le_sum fun _ _ => sum_le_sum fun _ _ => (mul_one _).trans_le (ind_le _ _)]; /-> ⊢ ∑ i ∈ range 5, ∑ i ∈ range 5, 1 ≤ 25 -/ simp
  have c := certify 5 A (fun p => 64 * Theta (p * 24 + j)) (fun p => 64 * Theta (narrow p * 24 + j)) (φ ·) h0 fun x y p e => .inr <| by
    --> x y : ℤ;  p : ℕ;  e : p = code 5 5 A x y
    --> ⊢ ↑(φ p) + (64 * ↑(Theta (sub 5 5 9 8 p * 24 + j)) - 64 * ↑(Theta (sub 5 5 9 8 (sub 5 5 7 8 p) * 24 + j)) + (64 * ↑(Theta (narrow (sub 5 5 8 9 p) * 24 + j)) - 64 * ↑(Theta (narrow (sub 5 5 8 9 (sub 5 5 8 7 p)) * 24 + j)))) ≤ 0
    have l : p < B%25 := e ▸ code_lt
    have h := a_cert5 p l
    --> h : cert5 p = 0
    simp only [cert5_eq, certs_eq] at h
    replace h := sum_eq_zero_iff.1 h j (mem_range.2 (mono _ (by grw [e, pop_code, cut, card_filter_le])))
    have b : pop p ≤ 25 ∧ pop (p / 32) ≤ 25 ∧ pop (cropy 2 p) ≤ 25 ∧ pop (cropy 2 p / 32) ≤ 25 := by
      simp only [e, cropy_code, cropx_two, hp, and_self]
    have s : sub 5 5 9 8 p = p / 32 ∧ sub 5 5 9 8 (sub 5 5 7 8 p) = p % B%20 ∧ sub 5 5 8 9 p = cropy 2 p ∧
        sub 5 5 8 9 (sub 5 5 8 7 p) = cropy 0 p := by
      subst e; clear * -; simp [sub_code, cropx_two, cropx_zero, cropy_code, cl, cr]; and_intros <;> ccg
    simp only [s, φ, q, m, bit_eq, P2_eq, Nat.reducePow, Nat.div_one]
    clear * - h b hj
    generalize hk : (_ + pop (cropy 2 p / 32)) = k at h
    --> k : ℕ;  hk : pop p * 32768 + pop (p / 32) * 1024 + pop (cropy 2 p) * 32 + pop (cropy 2 p / 32) = k
    --> h : Qa j * mixF 2 2 p + 64 * (2199023255552 - mixE 2 2 p + 16777216 * plaq (p % 2) (p / 2 % 2) (p / 32 % 2) (p / 64 % 2) + Theta (p / 32 * 24 + j) + Theta (narrow (cropy 2 p) * 24 + j)) - 64 * (Theta (p % 1048576 * 24 + j) + Theta (narrow (cropy 0 p) * 24 + j) + Qmix (k * 24 + j) + Qb j * plaq (p % 2) (p / 2 % 2) (p / 32 % 2) (p / 64 % 2)) + (1 - Qmix (k * 24 + j)) = 0
    --> ⊢ (long)
    have t := Qmix_eq (k * 24 + j)
    --> t : Qmix (k * 24 + j) = have k_1 := (k * 24 + j) / 24; have j := (k * 24 + j) % 24; if k_1 / 32768 % 32 - 9 > k_1 % 32 ∨ k_1 / 32768 % 32 < k_1 % 32 then 0 else Qa j * 17179869184 + 1099511627776 + Qq (k_1 / 32768 % 32 * 24 + j) + Qq (k_1 % 32 * 24 + j) - (Qq (k_1 / 1024 % 32 * 24 + j) + Qq (k_1 / 32 % 32 * 24 + j))
    --> ⊢ (long)
    simp only [show (k * 24 + j) / 24 = k ∧ (k * 24 + j) % 24 = j ∧ k / 32768 % 32 = pop p ∧ k / 1024 % 32 = pop (p / 32) ∧
      k / 32 % 32 = pop (cropy 2 p) ∧ k % 32 = pop (cropy 2 p / 32) by clear h t; omega] at t
    --> t : Qmix (k * 24 + j) = if pop p - 9 > pop (cropy 2 p / 32) ∨ pop p < pop (cropy 2 p / 32) then 0 else Qa j * 17179869184 + 1099511627776 + Qq (pop p * 24 + j) + Qq (pop (cropy 2 p / 32) * 24 + j) - (Qq (pop (p / 32) * 24 + j) + Qq (pop (cropy 2 p) * 24 + j))
    --> ⊢ (long)
    simp only [← Nat.cast_ofNat (R := ℝ), ← Nat.cast_mul]
    simp only [← Int.cast_natCast (R := ℝ), ← Int.cast_sub, ← Int.cast_add, Int.cast_nonpos, sub_mul, mul_sub, ← Nat.cast_mul]
    clear hk b
    omg
  --> c : ws 5 (fun x => ↑(φ x)) A ≤ 0
  have s : Sum2 (fun x y => m (code 5 5 A x y)) (Qa j * FF A - 64 * EE A : ℤ) := by
    simpa [hm] using ((sum2_mixed PhiF A).mul (Qa j)).sub ((sum2_mixed PhiE A).mul 64)
  have := (((s.sub (((sum2_stat A plaq).mul (Qb j - B%24 : ℤ)).mul 64)).sub (sum2_quad A (q #·))).le (sum2_ws 5 A _ h0) fun x y => ?_).trans c
  --> this : ↑(↑(Qa j) * FF A - 64 * EE A) - 64 * (↑(↑(Qb j) - 16777216) * ↑(stat plaq A)) - (↑(q #A) - ↑(q #∅)) ≤ 0
  · norm_cast at this
    --> this : ↑(Qa j) * FF A - 64 * EE A - 64 * (Int.subNatNat (Qb j) 16777216 * ↑(stat plaq A)) - (q #A - q #∅) ≤ 0
    simp only [q, card_empty, zero_mul, zero_add, Int.subNatNat_eq_coe, sub_mul, ← Nat.cast_mul] at this
    --> this : ↑(Qa j) * FF A - 64 * EE A - 64 * (↑(Qb j * stat plaq A) - ↑(16777216 * stat plaq A)) - (64 * ↑(Qq (#A * 24 + j)) - 64 * ↑(Qq j)) ≤ 0
    rw [bound_eq, cell_div n, cell_mod n]
    --> ⊢ … ≤ 64 * ↑(Qq (#A * 24 + j) + Qb j * stat plaq A + 1099511627776 - (Qq j + 16777216 * stat plaq A))
    omega
  --> x y : ℤ
  --> ⊢ ↑(m (code 5 5 A x y)) - 64 * (↑(↑(Qb j) - 16777216) * ↑(plaq (ind A (x, y)) (ind A (x, y + 1)) (ind A (x + 1, y)) (ind A (x + 1, y + 1)))) - (↑(q #(quad A x y)) - ↑(q #(quad A (x + 1) y)) - (↑(q #(quad A x (y + 1))) - ↑(q #(quad A (x + 1) (y + 1))))) ≤ ↑(φ (code 5 5 A x y))
  simp only [φ]
  --> ⊢ … ≤ ↑(m (code 5 5 A x y) - 64 * ((↑(Qb j) - 16777216) * ↑(plaq (bit (code 5 5 A x y) 0) (bit (code 5 5 A x y) 1) (bit (code 5 5 A x y) 5) (bit (code 5 5 A x y) 6))) - (q (pop (code 5 5 A x y)) - q (pop (code 5 5 A x y / 32)) - (q (pop (cropy 2 (code 5 5 A x y))) - q (pop (cropy 2 (code 5 5 A x y) / 32)))))
  rw [Int.cast_sub (_ - _)]
  --> ⊢ … ≤ ↑(m (code 5 5 A x y) - …) - ↑…
  refine sub_le_sub (by simp [bit_code]) (mod_cast mixed_mono (q := q) (fun n h => ?_) ((card_filter_le _ _).trans n) ?_)
  --> n : ℕ;  h : n < 113
  --> ⊢ 2 * q (n + 1) ≤ q n + q (n + 2) ∧ 3 * q (n + 2) + q n ≤ q (n + 3) + 3 * q (n + 1)
  · unfold q; have := a_convex j hj n h; /-> this : 2 * Qq ((n + 1) * 24 + j) ≤ Qq (n * 24 + j) + Qq ((n + 2) * 24 + j) ∧ 3 * Qq ((n + 2) * 24 + j) + Qq (n * 24 + j) ≤ Qq ((n + 3) * 24 + j) + 3 * Qq ((n + 1) * 24 + j)  ⊢ 2 * (64 * ↑(Qq ((n + 1) * 24 + j))) ≤ 64 * ↑(Qq (n * 24 + j)) + 64 * ↑(Qq ((n + 2) * 24 + j)) ∧ 3 * (64 * ↑(Qq ((n + 2) * 24 + j))) + 64 * ↑(Qq (n * 24 + j)) ≤ 64 * ↑(Qq ((n + 3) * 24 + j)) + 3 * (64 * ↑(Qq ((n + 1) * 24 + j))) -/ omega
  clear * -
  simp only [cropy_code, cropx_two, pop_code, cut_cut]
  simp only [cut, quad, card_filter, ← sum_add_distrib, show cl 2 = 1 from rfl, show cr 2 = 5 from rfl]
  and_intros <;> exact sum_le_sum fun z _ => by grind (splits := 40)

end CP
end
end

section -- A.HL

/-! The Holley–Liggett function of the projection on a diagonal. -/
open Finset Problem
noncomputable section
namespace CP.HL

def c (n : ℤ) : ℝ := if n < 0 then 0 else catalan n.toNat / 4 ^ (n.toNat + 1)
def w (n : ℤ) : ℝ := if 0 < n then (1 + n.toNat.centralBinom / 4 ^ n.toNat) / 2 else 0

theorem c_nat (n : ℕ) : c n = catalan n / 4 ^ (n + 1) := if_neg (by omega)
theorem c_nonneg (n : ℤ) : 0 ≤ c n := by unfold c; /-> ⊢ 0 ≤ if n < 0 then 0 else ↑(catalan n.toNat) / 4 ^ (n.toNat + 1) -/ positivity
theorem c_zero : c 0 = 1 / 4 := by simp [c]

theorem w_succ (n : ℤ) : w (n + 1) = w n + (if n = 0 then 1 else 0) - c n := by
  obtain h | rfl | h := lt_trichotomy n 0
  --> h : n < 0
  · grind [w, c]
  --> ⊢ w (0 + 1) = (w 0 + if 0 = 0 then 1 else 0) - c 0
  · norm_num [w, c, Nat.centralBinom]
  --> h : 0 < n
  lift n to ℕ using h.le
  --> n : ℕ;  h : 0 < ↑n  ⊢ w (↑n + 1) = (w ↑n + if ↑n = 0 then 1 else 0) - c ↑n
  rw [w, w, c_nat, if_pos h, if_pos (by omega), if_neg h.ne', Int.toNat_natCast_add_one, Int.toNat_natCast]
  --> ⊢ (1 + ↑(n + 1).centralBinom / 4 ^ (n + 1)) / 2 = (1 + ↑n.centralBinom / 4 ^ n) / 2 + 0 - ↑(catalan n) / 4 ^ (n + 1)
  have a := Nat.succ_mul_centralBinom_succ n
  --> a : (n + 1) * (n + 1).centralBinom = 2 * (2 * n + 1) * n.centralBinom
  have b := succ_mul_catalan_eq_centralBinom n
  --> b : (n + 1) * catalan n = n.centralBinom
  have e : (n + 1).centralBinom + 2 * catalan n = 4 * n.centralBinom := by nlinarith
  rify at e
  --> e : ↑(n + 1).centralBinom + 2 * ↑(catalan n) = 4 * ↑n.centralBinom
  rw [eq_sub_of_add_eq e]
  --> ⊢ (1 + (4 * ↑n.centralBinom - 2 * ↑(catalan n)) / 4 ^ (n + 1)) / 2 = …
  field

theorem c_conv (y z : ℤ) : HasSum (fun x => c (x - y) * c (z - (x + 1))) (c (z - y) - if z = y then 1 / 4 else 0) := by
  obtain h | h := le_or_gt z y
  --> h : z ≤ y
  · convert hasSum_zero with x
    --> x : ℤ  ⊢ c (x - y) * c (z - (x + 1)) = 0
    · grind [c]
    --> ⊢ (c (z - y) - if z = y then 1 / 4 else 0) = 0
    · obtain h | rfl := h.lt_or_eq <;> grind [c, c_zero]
  --> h : y < z
  obtain ⟨n, rfl⟩ := Int.le.dest (show y + 1 ≤ z from h)
  --> n : ℕ;  h : y < y + 1 + ↑n
  --> ⊢ HasSum (fun x => c (x - y) * c (y + 1 + ↑n - (x + 1))) (c (y + 1 + ↑n - y) - if y + 1 + ↑n = y then 1 / 4 else 0)
  convert hasSum_sum_of_ne_finset_zero (L := .unconditional _) (s := (range (n + 1)).image fun k : ℕ => y + k) fun x hx => ?_ using 1
  --> ⊢ … = ∑ b ∈ image (fun k => y + ↑k) (range (n + 1)), c (b - y) * c (y + 1 + ↑n - (b + 1))
  · rw [sum_image (by simp [Set.InjOn]), if_neg h.ne', show y + 1 + n - y = (n + 1 : ℕ) by omega, c_nat, catalan_succ,
      sum_range]
    --> ⊢ ↑(∑ i, catalan ↑i * catalan (n - ↑i)) / 4 ^ (n + 1 + 1) - 0 = ∑ i, c (y + ↑↑i - y) * c (y + 1 + ↑n - (y + ↑↑i + 1))
    push_cast
    --> ⊢ (∑ x, ↑(catalan ↑x) * ↑(catalan (n - ↑x))) / 4 ^ (n + 1 + 1) - 0 = …
    rw [sub_zero, sum_div]
    --> ⊢ ∑ i, ↑(catalan ↑i) * ↑(catalan (n - ↑i)) / 4 ^ (n + 1 + 1) = …
    refine sum_congr rfl fun k _ => ?_
    --> k : Fin n.succ;  x✝ : k ∈ univ
    --> ⊢ ↑(catalan ↑k) * ↑(catalan (n - ↑k)) / 4 ^ (n + 1 + 1) = c (y + ↑↑k - y) * c (y + 1 + ↑n - (y + ↑↑k + 1))
    rw [add_sub_cancel_left, show y + 1 + n - (y + k + 1) = (n - k : ℕ) by omega, c_nat, c_nat, div_mul_div_comm, ← pow_add]
    --> ⊢ … = ↑(catalan ↑k) * ↑(catalan (n - ↑k)) / 4 ^ (↑k + 1 + (n - ↑k + 1))
    congr 2; /-> ⊢ n + 1 + 1 = ↑k + 1 + (n - ↑k + 1) -/ omega
  --> x : ℤ;  hx : x ∉ image (fun k => y + ↑k) (range (n + 1))  ⊢ c (x - y) * c (y + 1 + ↑n - (x + 1)) = 0
  · have : x < y ∨ y + n < x := by
      by_contra
      --> this : ¬(x < y ∨ y + ↑n < x)  ⊢ False
      exact hx (mem_image.2 ⟨(x - y).toNat, by grind⟩)
    grind [c]

theorem below_lt {s : Finset ℤ} {x y : ℤ} (hy : y ∈ s) (h : y < x) : #{z ∈ s | z < y} < #{z ∈ s | z < x} :=
  card_lt_card ⟨by grind, fun e => by simpa using @e y (by simp [*])⟩

def L (s : Finset ℤ) (x : ℤ) : ℝ := 1 - ∑ y : s, if h : y < x then w (x - y) * L s y else 0
termination_by #{z ∈ s | z < x}
decreasing_by exact below_lt y.2 h

variable (s t : Finset ℤ) (x : ℤ)

theorem L_eq : L s x = 1 - ∑ y ∈ s, w (x - y) * L s y := by
  rw [L, ← sum_coe_sort s]
  --> ⊢ (1 - ∑ y, if h : ↑y < x then w (x - ↑y) * L s ↑y else 0) = 1 - ∑ i, w (x - ↑i) * L s ↑i
  congr! 2 with y
  --> y : ↥s;  a✝ : y ∈ univ  ⊢ (if h : ↑y < x then w (x - ↑y) * L s ↑y else 0) = w (x - ↑y) * L s ↑y
  grind [w]

theorem L_congr (s t : Finset ℤ) (x : ℤ) (h : ∀ y < x, y ∈ s ↔ y ∈ t) : L s x = L t x := by
  rw [L_eq, L_eq]
  --> ⊢ 1 - ∑ y ∈ s, w (x - y) * L s y = 1 - ∑ y ∈ t, w (x - y) * L t y
  congr 1
  --> ⊢ ∑ y ∈ s, w (x - y) * L s y = ∑ y ∈ t, w (x - y) * L t y
  refine sum_congr_of_eq_on_inter (by grind [w]) (by grind [w]) fun y hy _ => ?_
  --> y : ℤ;  hy : y ∈ s;  x✝ : y ∈ t  ⊢ w (x - y) * L s y = w (x - y) * L t y
  by_cases e : y < x
  --> e : y < x
  · rw [L_congr s t y fun z hz => h z (by omega)]
  --> e : ¬y < x
  · simp [w, e]
termination_by #{z ∈ s | z < x}
decreasing_by exact below_lt hy e

def P : ℝ := ∑ y ∈ s, c (x - y) * L s y

theorem L_succ : L s (x + 1) = (if x ∈ s then 0 else L s x) + P s x := by
  have := L_eq s x
  --> this : L s x = 1 - ∑ y ∈ s, w (x - y) * L s y
  rw [L_eq]
  --> ⊢ 1 - ∑ y ∈ s, w (x + 1 - y) * L s y = (if x ∈ s then 0 else L s x) + P s x
  simp only [add_sub_right_comm x, w_succ, P, add_mul, sub_mul, sum_add_distrib, sum_sub_distrib, sub_eq_zero, ite_mul,
    zero_mul, sum_ite_eq]
  --> ⊢ 1 - ((∑ x_1 ∈ s, w (x - x_1) * L s x_1 + if x ∈ s then 1 * L s x else 0) - ∑ x_1 ∈ s, c (x - x_1) * L s x_1) = (if x ∈ s then 0 else L s x) + ∑ y ∈ s, c (x - y) * L s y
  split_ifs <;> linarith

theorem L_ge : (1 / 4) ^ #{z ∈ s | z < x} ≤ L s x := by
  obtain ⟨m, hm⟩ := s.bddBelow
  --> m : ℤ;  hm : m ∈ lowerBounds ↑s
  induction x using Int.strongRec (m := m) with
  | lt x h =>
    --> h : x < m
    rw [L_eq, sum_eq_zero fun y hy => by grind [w, hm hy], sub_zero]
    --> ⊢ (1 / 4) ^ #({z ∈ s | z < x}) ≤ 1
    bound
  | ge x _ ih =>
    --> a✝ : x ≥ m;  ih : ∀ k < x, (1 / 4) ^ #({z ∈ s | z < k}) ≤ L s k
    obtain ⟨x, rfl⟩ : ∃ y, x = y + 1 := ⟨x - 1, by ring⟩
    --> ⊢ (1 / 4) ^ #({z ∈ s | z < x + 1}) ≤ L s (x + 1)
    have h (y) (_ : y ∈ s) : 0 ≤ c (x - y) * L s y := by
      by_cases e : x < y
      --> e : x < y
      · simp [c, e]
      --> e : ¬x < y
      · exact mul_nonneg (c_nonneg _) (le_trans (by positivity) (ih y (by omega)))
    have := ih x (by omega)
    --> this : (1 / 4) ^ #({z ∈ s | z < x}) ≤ L s x
    rw [L_succ, P]
    --> ⊢ (1 / 4) ^ #({z ∈ s | z < x + 1}) ≤ (if x ∈ s then 0 else L s x) + ∑ y ∈ s, c (x - y) * L s y
    split_ifs with e
    --> e : x ∈ s  ⊢ (1 / 4) ^ #({z ∈ s | z < x + 1}) ≤ 0 + ∑ y ∈ s, c (x - y) * L s y
    · grw [← single_le_sum h e, show {z ∈ s | z < x + 1} = insert x {z ∈ s | z < x} by grind,
        card_insert_of_notMem (by simp), sub_self, c_zero, pow_succ]
      --> ⊢ (1 / 4) ^ #({z ∈ s | z < x}) * (1 / 4) ≤ 0 + 1 / 4 * L s x
      linarith
    --> e : x ∉ s  ⊢ (1 / 4) ^ #({z ∈ s | z < x + 1}) ≤ L s x + ∑ y ∈ s, c (x - y) * L s y
    · rw [show {z ∈ s | z < x + 1} = {z ∈ s | z < x} by grind]
      --> ⊢ (1 / 4) ^ #({z ∈ s | z < x}) ≤ L s x + ∑ y ∈ s, c (x - y) * L s y
      linarith [sum_nonneg h]

theorem L_nonneg : 0 ≤ L s x := le_trans (by positivity) (L_ge s x)
theorem P_nonneg : 0 ≤ P s x := sum_nonneg fun _ _ => mul_nonneg (c_nonneg _) (L_nonneg _ _)

def R : ℝ := L (s.image (-·)) (-x)
def Q : ℝ := ∑ y ∈ s, c (y - x) * R s y

theorem R_eq : R s x = 1 - ∑ y ∈ s, w (y - x) * R s y := by
  rw [R, L_eq, sum_image neg_injective.injOn]; /-> ⊢ 1 - ∑ x_1 ∈ s, w (-x - -x_1) * L (image (fun x => -x) s) (-x_1) = 1 - ∑ y ∈ s, w (y - x) * R s y -/ simp only [neg_sub_neg, R]

theorem R_congr (h : ∀ y > x, y ∈ s ↔ y ∈ t) : R s x = R t x :=
  L_congr _ _ _ fun y e => by simpa [neg_eq_iff_eq_neg] using h (-y) (by omega)

theorem Q_eq : Q s x = P (s.image (-·)) (-x) := by
  rw [P, sum_image neg_injective.injOn]; /-> ⊢ Q s x = ∑ x_1 ∈ s, c (-x - -x_1) * L (image (fun x => -x) s) (-x_1) -/ simp only [neg_sub_neg, R, Q]

theorem R_pred : R s x = (if x + 1 ∈ s then 0 else R s (x + 1)) + Q s (x + 1) := by
  have := L_succ (s.image (-·)) (-(x + 1))
  --> this : L (image (fun x => -x) s) (-(x + 1) + 1) = (if -(x + 1) ∈ image (fun x => -x) s then 0 else L (image (fun x => -x) s) (-(x + 1))) + P (image (fun x => -x) s) (-(x + 1))
  simp only [neg_injective.mem_finset_image] at this
  --> this : … = (if x + 1 ∈ s then 0 else …) + …
  rw [Q_eq, R, R, ← this]; /-> ⊢ L (image (fun x => -x) s) (-x) = L (image (fun x => -x) s) (-(x + 1) + 1) -/ ring_nf

def d : ℝ := L s x * R s x
def h : ℝ := 2 - ∑ x ∈ s, L s x

theorem d_ge : (1 / 4) ^ #s ≤ d s x := by
  refine le_trans ?_ (mul_le_mul (L_ge _ _) (L_ge _ _) (by positivity) (L_nonneg _ _))
  --> ⊢ (1 / 4) ^ #s ≤ (1 / 4) ^ #({z ∈ s | z < x}) * (1 / 4) ^ #({z ∈ image (fun x => -x) s | z < -x})
  rw [← pow_add, filter_image]
  --> ⊢ (1 / 4) ^ #s ≤ (1 / 4) ^ (#({z ∈ s | z < x}) + #(image (fun x => -x) ({a ∈ s | -a < -x})))
  refine pow_le_pow_of_le_one (by norm_num) (by norm_num) ?_
  --> ⊢ #({z ∈ s | z < x}) + #(image (fun x => -x) ({a ∈ s | -a < -x})) ≤ #s
  grw [card_image_le, ← card_union_of_disjoint (by grind [disjoint_left])]
  --> ⊢ #({z ∈ s | z < x} ∪ {a ∈ s | -a < -x}) ≤ #s
  exact card_le_card (by grind)

theorem d_nonneg : 0 ≤ d s x := le_trans (by positivity) (d_ge s x)

theorem cross : ∑ x ∈ t, (R t x - L s x * R t x) = ∑ x ∈ s, (L s x - L s x * R t x) := by
  trans ∑ x ∈ t, ∑ y ∈ s, w (x - y) * L s y * R t x
  --> ⊢ ∑ x ∈ t, (R t x - L s x * R t x) = ∑ x ∈ t, ∑ y ∈ s, w (x - y) * L s y * R t x
  · congr! 1 with x; rw [L_eq, ← sum_mul]; /-> x : ℤ;  a✝ : x ∈ t  ⊢ R t x - (1 - ∑ y ∈ s, w (x - y) * L s y) * R t x = (∑ i ∈ s, w (x - i) * L s i) * R t x -/ ring
  --> ⊢ ∑ x ∈ t, ∑ y ∈ s, w (x - y) * L s y * R t x = ∑ x ∈ s, (L s x - L s x * R t x)
  · rw [sum_comm]; congr! 1 with x; simp only [mul_right_comm _ (L s x)]; rw [R_eq, ← sum_mul]; /-> x : ℤ;  a✝ : x ∈ s  ⊢ (∑ i ∈ t, w (i - x) * R t i) * L s x = L s x - L s x * (1 - ∑ y ∈ t, w (y - x) * R t y) -/ ring

theorem h_insert : h (insert x s) = h s - if x ∈ s then 0 else d s x := by
  split_ifs with e
  --> e : x ∈ s  ⊢ h (insert x s) = h s - 0
  · simp [e]
  --> e : x ∉ s  ⊢ h (insert x s) = h s - d s x
  have f : R (insert x s) x = R s x := R_congr _ _ _ (by grind)
  have a := cross s s
  --> a : ∑ x ∈ s, (R s x - L s x * R s x) = ∑ x ∈ s, (L s x - L s x * R s x)
  have b := cross (insert x s) (insert x s)
  --> b : ∑ x_1 ∈ insert x s, (R (insert x s) x_1 - L (insert x s) x_1 * R (insert x s) x_1) = ∑ x_1 ∈ insert x s, (L (insert x s) x_1 - L (insert x s) x_1 * R (insert x s) x_1)
  have c := cross s (insert x s)
  --> c : ∑ x_1 ∈ insert x s, (R (insert x s) x_1 - L s x_1 * R (insert x s) x_1) = ∑ x_1 ∈ s, (L s x_1 - L s x_1 * R (insert x s) x_1)
  simp only [sum_sub_distrib, sum_insert e, h, d, f] at *
  --> f : True;  a : ∑ x ∈ s, R s x - ∑ x ∈ s, L s x * R s x = ∑ x ∈ s, L s x - ∑ x ∈ s, L s x * R s x
  --> b : R s x - L (insert x s) x * R s x + (∑ x_1 ∈ s, R (insert x s) x_1 - ∑ x_1 ∈ s, …) = L (insert x s) x - L (insert x s) x * R s x + (∑ x_1 ∈ s, L (insert x s) x_1 - ∑ x_1 ∈ s, …)
  --> c : R s x - L s x * R s x + (∑ x_1 ∈ s, R (insert x s) x_1 - ∑ x_1 ∈ s, L s x_1 * R (insert x s) x_1) = ∑ x ∈ s, L s x - ∑ x_1 ∈ s, L s x_1 * R (insert x s) x_1
  --> ⊢ 2 - (L (insert x s) x + ∑ x_1 ∈ s, L (insert x s) x_1) = 2 - ∑ x ∈ s, L s x - L s x * R s x
  linarith

theorem h_le : h s ≤ 2 := sub_le_self _ (sum_nonneg fun _ _ => L_nonneg _ _)

theorem h_nonneg : 0 ≤ h s := by
  obtain ⟨m, hm⟩ := s.bddAbove
  --> m : ℤ;  hm : m ∈ upperBounds ↑s
  have : 1 / 2 * ∑ x ∈ s, L s x ≤ ∑ y ∈ s, w (m + 1 - y) * L s y := by
    rw [mul_sum]
    --> ⊢ ∑ i ∈ s, 1 / 2 * L s i ≤ ∑ y ∈ s, w (m + 1 - y) * L s y
    gcongr with y hy
    --> y : ℤ;  hy : y ∈ s  ⊢ 0 ≤ L s y
    · apply L_nonneg
    --> y : ℤ;  hy : y ∈ s  ⊢ 1 / 2 ≤ w (m + 1 - y)
    rw [w, if_pos (by linarith [hm hy])]
    --> ⊢ 1 / 2 ≤ (1 + ↑(m + 1 - y).toNat.centralBinom / 4 ^ (m + 1 - y).toNat) / 2
    gcongr; simp; /-> ⊢ 0 ≤ ↑(m + 1 - y).toNat.centralBinom / 4 ^ (m + 1 - y).toNat -/ positivity
  linarith [L_eq s (m + 1), L_nonneg s (m + 1), show h s = _ from h.eq_1 s]

theorem super : ∑ x ∈ s, d s x ≤
    ∑ x ∈ s, 2 * ((if x + 1 ∈ s then 0 else d s (x + 1)) + if x - 1 ∈ s then 0 else d s (x - 1)) := by
  have e : ∑ x ∈ s, P s x * R s x = ∑ x ∈ s, L s x * Q s x := by
    simp only [P, Q, sum_mul, mul_sum]; rw [sum_comm]; congr! 2; /-> x✝¹ : ℤ;  a✝¹ : x✝¹ ∈ s;  x✝ : ℤ;  a✝ : x✝ ∈ s  ⊢ c (x✝ - x✝¹) * L s x✝¹ * R s x✝ = L s x✝¹ * (c (x✝ - x✝¹) * R s x✝) -/ ring
  have a : HasSum (fun x => P s x * Q s (x + 1)) (∑ x ∈ s, (L s x * Q s x - d s x / 4)) := by
    have := hasSum_sum (s := s) fun y _ => hasSum_sum (s := s) fun z _ => ((c_conv y z).mul_right (R s z)).mul_left (L s y)
    --> this : HasSum (fun b => ∑ i ∈ s, ∑ i_1 ∈ s, L s i * (c (b - i) * c (i_1 - (b + 1)) * R s i_1)) (∑ i ∈ s, ∑ i_1 ∈ s, L s i * ((c (i_1 - i) - if i_1 = i then 1 / 4 else 0) * R s i_1))
    refine this.conv (fun x => ?_) (sum_congr rfl fun y hy => ?_)
    --> x : ℤ  ⊢ P s x * Q s (x + 1) = ∑ i ∈ s, ∑ i_1 ∈ s, L s i * (c (x - i) * c (i_1 - (x + 1)) * R s i_1)
    · rw [P, Q, sum_mul_sum]; congr! 2; /-> a✝¹ : x✝¹ ∈ s;  a✝ : x✝ ∈ s  ⊢ c (x - x✝¹) * L s x✝¹ * (c (x✝ - (x + 1)) * R s x✝) = L s x✝¹ * (c (x - x✝¹) * c (x✝ - (x + 1)) * R s x✝) -/ ring
    --> y : ℤ;  hy : y ∈ s
    --> ⊢ L s y * Q s y - d s y / 4 = ∑ i ∈ s, L s y * ((c (i - y) - if i = y then 1 / 4 else 0) * R s i)
    · simp [← mul_sum, sub_mul, hy, Q, d]; /-> ⊢ L s y * ∑ y_1 ∈ s, c (y_1 - y) * R s y_1 - L s y * R s y / 4 = L s y * (∑ x ∈ s, c (x - y) * R s x - 4⁻¹ * R s y) -/ ring
  have := hasSum_le (fun x => ?_)
    ((hasSum_mem s fun x => P s x * R s x).add ((hasSum_mem s fun x => L s x * Q s x).shift 1))
    ((a.mul_left 2).add ((hasSum_mem s fun x => if x + 1 ∈ s then 0 else d s (x + 1)).add
      ((hasSum_mem s fun x => if x - 1 ∈ s then 0 else d s (x - 1)).shift 1)))
  --> this : ∑ x ∈ s, P s x * R s x + ∑ x ∈ s, L s x * Q s x ≤ 2 * ∑ x ∈ s, (L s x * Q s x - d s x / 4) + ((∑ x ∈ s, if x + 1 ∈ s then 0 else d s (x + 1)) + ∑ x ∈ s, if x - 1 ∈ s then 0 else d s (x - 1))
  · rw [sum_sub_distrib, ← sum_div] at this
    --> this : … ≤ 2 * (∑ x ∈ s, L s x * Q s x - (∑ i ∈ s, d s i) / 4) + …
    rw [← mul_sum, sum_add_distrib]
    --> ⊢ ∑ x ∈ s, d s x ≤ 2 * ((∑ x ∈ s, if x + 1 ∈ s then 0 else d s (x + 1)) + ∑ x ∈ s, …)
    linarith
  --> x : ℤ
  --> ⊢ ((if x ∈ s then P s x * R s x else 0) + if x + 1 ∈ s then L s (x + 1) * Q s (x + 1) else 0) ≤ 2 * (P s x * Q s (x + 1)) + ((if x ∈ s then if x + 1 ∈ s then 0 else d s (x + 1) else 0) + if x + 1 ∈ s then if x + 1 - 1 ∈ s then 0 else d s (x + 1 - 1) else 0)
  · have : 0 ≤ P s x * Q s (x + 1) := Q_eq s _ ▸ mul_nonneg (P_nonneg _ _) (P_nonneg _ _)
    simp only [add_sub_cancel_right, d, L_succ, R_pred s x]
    --> ⊢ ((if x ∈ s then P s x * ((if x + 1 ∈ s then 0 else R s (x + 1)) + Q s (x + 1)) else 0) + if x + 1 ∈ s then ((if x ∈ s then 0 else L s x) + P s x) * Q s (x + 1) else 0) ≤ 2 * (P s x * Q s (x + 1)) + ((if x ∈ s then if x + 1 ∈ s then 0 else ((if x ∈ s then 0 else L s x) + P s x) * R s (x + 1) else 0) + if x + 1 ∈ s then if x ∈ s then 0 else L s x * ((if x + 1 ∈ s then 0 else R s (x + 1)) + Q s (x + 1)) else 0)
    split_ifs <;> linarith

variable {e : ℤ}

theorem gen_le (he : e = 1 ∨ e = -1) (A : Conf) :
    gen (fun A => h (A.image fun x => x.1 + e * x.2)) A ≤
      -if #(A.image fun x => x.1 + e * x.2) < #A then (1 / 4) ^ #(A.image fun x => x.1 + e * x.2) else 0 := by
  set π : Site → ℤ := fun x => x.1 + e * x.2
  --> ⊢ gen (fun A => h (image π A)) A ≤ -if #(image π A) < #A then (1 / 4) ^ #(image π A) else 0
  have hπ (f : ℤ → ℝ) (x) : ∑ y ∈ neighbours x, f (π y) = 2 * (f (π x + 1) + f (π x - 1)) := by
    obtain rfl | rfl := he <;> simp only [sum_nbrs, π, Prod.fst_add, Prod.snd_add, Prod.fst_sub, Prod.snd_sub] <;> ring_nf
  clear_value π
  set s := A.image π with hs
  --> ⊢ gen (fun A => h (image π A)) A ≤ -if #s < #A then (1 / 4) ^ #s else 0
  let b (x : ℤ) := 2 * ((if x + 1 ∈ s then 0 else d s (x + 1)) + if x - 1 ∈ s then 0 else d s (x - 1))
  let U := {x ∈ A | ∀ y ∈ A, π y = π x → y = x}
  have h1 : gen (fun A => h (A.image π)) A = ∑ x ∈ U.image π, d s x - ∑ x ∈ A, b (π x) := by
    rw [gen_eq, sum_image (by grind [Set.InjOn]), sum_filter, ← sum_sub_distrib]
    --> ⊢ ∑ x ∈ A, (h (image π (erase A x)) - h (image π A) + ∑ y ∈ neighbours x, (h (image π (insert y A)) - h (image π A))) = ∑ x ∈ A, ((if ∀ y ∈ A, π y = π x → y = x then d s (π x) else 0) - b (π x))
    refine sum_congr rfl fun x hx => (congr_arg₂ (· + ·) ?_ ?_).trans (sub_eq_add_neg _ _).symm
    --> x : Site;  hx : x ∈ A
    --> ⊢ h (image π (erase A x)) - h (image π A) = if ∀ y ∈ A, π y = π x → y = x then d s (π x) else 0
    · split_ifs with c
      --> c : ∀ y ∈ A, π y = π x → y = x  ⊢ h (image π (erase A x)) - h (image π A) = d s (π x)
      · rw [show (A.erase x).image π = s.erase (π x) by clear hπ; grind]
        --> ⊢ h (s.erase (π x)) - h (image π A) = d s (π x)
        have e : d (s.erase (π x)) (π x) = d s (π x) :=
          congr_arg₂ (· * ·) (L_congr _ _ _ (by simp +contextual [ne_of_lt])) (R_congr _ _ _ (by simp +contextual [ne_of_gt]))
        have := h_insert (s.erase (π x)) (π x)
        --> this : h (insert (π x) (s.erase (π x))) = h (s.erase (π x)) - if π x ∈ s.erase (π x) then 0 else d (s.erase (π x)) (π x)
        rw [insert_erase (mem_image_of_mem _ hx), if_neg (by simp)] at this
        --> this : h (image π A) = h (s.erase (π x)) - d (s.erase (π x)) (π x)
        linarith
      --> c : ¬∀ y ∈ A, π y = π x → y = x  ⊢ h (image π (erase A x)) - h (image π A) = 0
      · rw [show (A.erase x).image π = s by clear hπ; grind, sub_self]
    --> x : Site;  hx : x ∈ A  ⊢ ∑ y ∈ neighbours x, (h (image π (insert y A)) - h (image π A)) = -b (π x)
    · simp only [image_insert, h_insert, ← hs, b, sub_sub_cancel_left, sum_neg_distrib]
      --> ⊢ (-∑ x ∈ neighbours x, if π x ∈ s then 0 else d s (π x)) = -(2 * ((if π x + 1 ∈ s then 0 else d s (π x + 1)) + if π x - 1 ∈ s then 0 else d s (π x - 1)))
      rw [hπ fun x => if x ∈ s then 0 else d s x]
  have h2 := (super s).trans (sum_image_le_of_nonneg (f := b) fun x _ => by
    --> x : ℤ;  x✝ : x ∈ image π A  ⊢ 0 ≤ b x
    have := d_nonneg s (x + 1); have := d_nonneg s (x - 1); /-> this✝ : 0 ≤ d s (x + 1);  this : 0 ≤ d s (x - 1) -/ positivity)
  --> h2 : ∑ x ∈ s, d s x ≤ ∑ u ∈ A, b (π u)
  rw [h1]
  --> ⊢ ∑ x ∈ image π U, d s x - ∑ x ∈ A, b (π x) ≤ -if #s < #A then (1 / 4) ^ #s else 0
  split_ifs with c
  --> c : #s < #A  ⊢ ∑ x ∈ image π U, d s x - ∑ x ∈ A, b (π x) ≤ -(1 / 4) ^ #s
  · obtain ⟨x, hx, y, hy, hn, hp⟩ := exists_ne_map_eq_of_card_image_lt c
    --> x : Site;  hx : x ∈ A;  y : Site;  hy : y ∈ A;  hn : x ≠ y;  hp : π x = π y
    have := sum_le_sum_of_subset_of_nonneg (show insert (π x) (U.image π) ⊆ s by grind) fun x _ _ => d_nonneg s x
    --> this : ∑ i ∈ insert (π x) (image π U), d s i ≤ ∑ i ∈ s, d s i
    rw [sum_insert (by grind)] at this
    --> this : d s (π x) + ∑ x ∈ image π U, d s x ≤ ∑ i ∈ s, d s i
    linarith [d_ge s (π x)]
  --> c : ¬#s < #A  ⊢ ∑ x ∈ image π U, d s x - ∑ x ∈ A, b (π x) ≤ -0
  · linarith [sum_le_sum_of_subset_of_nonneg (show U.image π ⊆ s by grind) fun x _ _ => d_nonneg s x]

end HL
end CP
end
end

section -- A.Tail



/-! Large sets rarely die out. -/
open Finset Problem Real
noncomputable section
namespace CP

theorem tailG_zero (a b) : tailG a b 0 = 0 := by simp [tailG_eq, prate_eq]

theorem diag_ge (A : Conf) : (#(A.image fun x => x.1 + -1 * x.2) + #(A.image fun x => x.1 + 1 * x.2) : ℝ) ≤
    ws 4 (fun p => (ends 4 0 5 0 p : ℝ)) A + ws 4 (fun p => (ends 4 3 3 0 p : ℝ)) A := by
  refine add_le_add (levels_le (sum2_ws 4 A (ends 4 0 5 0 ·) (by simp)) _ (·.1) 0 fun x y m e => ?_)
    (levels_le ((sum2_ws 4 A (ends 4 3 3 0 ·) (by simp)).back 0 3) _ (·.1) 0 fun x y m e => ?_) <;>
  · simp at m e
    simp [ends_eq, sum_range_succ, bit_code, m]
    and_intros <;> apply e <;> omega

theorem exp_neg37 : exp (-37.6) ≤ 4.7e-17 := by
  have := quadratic_le_exp_of_nonneg (x := 0.1) (by norm_num)
  --> this : 1 + 0.1 + 0.1 ^ 2 / 2 ≤ rexp 0.1
  rw [show -37.6 = (37 : ℕ) * -1 - (6 : ℕ) * (0.1 : ℝ) by norm_num, exp_sub, exp_nat_mul, exp_nat_mul]
  --> ⊢ rexp (-1) ^ 37 / rexp 0.1 ^ 6 ≤ 47e-18
  grw [exp_neg_one_lt_d9, ← this]
  --> ⊢ 0.3678794412 ^ 37 / (1 + 0.1 + 0.1 ^ 2 / 2) ^ 6 ≤ 47e-18
  norm_num

variable [Ok]

theorem tail_gen (A : Conf) : gen (fun A => exp (-ws 3 tailH A)) A ≤ exp (-ws 3 tailH A) * ws 4 tailF A := by
  have h := Sum2.sum 2 fun a _ => .sum 2 fun b _ => (sum2_ws 4 A _ (tailG_zero a b)).back (a + 1) (b + 1)
  --> h : Sum2 (fun x y => ∑ i ∈ range 2, ∑ i_1 ∈ range 2, tailG i i_1 (code 4 4 A (x - (↑i + 1)) (y - (↑i_1 + 1)))) (∑ i ∈ range 2, ∑ i_1 ∈ range 2, ws 4 (tailG i i_1) A)
  refine ((sum2_flux _ _).le (h.mul (exp (-ws 3 tailH A) / 4)) fun x y => ?_).trans_eq ?_
  swap
  --> ⊢ rexp (-ws 3 tailH A) / 4 * ∑ i ∈ range 2, ∑ i_1 ∈ range 2, ws 4 (tailG i i_1) A = rexp (-ws 3 tailH A) * ws 4 tailF A
  · simp only [funext tailF_eq, div_eq_inv_mul, ws_mul, sum_range_succ, range_zero, sum_empty, zero_add, ws_add]; /-> ⊢ 4⁻¹ * rexp (-ws 3 tailH A) * (ws 4 (tailG 0 0) A + ws 4 (tailG 0 1) A + (ws 4 (tailG 1 0) A + ws 4 (tailG 1 1) A)) = rexp (-ws 3 tailH A) * (4⁻¹ * (ws 4 (tailG 0 0) A + ws 4 (tailG 0 1) A + (ws 4 (tailG 1 0) A + ws 4 (tailG 1 1) A))) -/ ring
  --> x y : ℤ
  --> ⊢ ↑(rate A (x, y)) * ((fun A => rexp (-ws 3 tailH A)) (flp A (x, y)) - (fun A => rexp (-ws 3 tailH A)) A) ≤ rexp (-ws 3 tailH A) / 4 * ∑ i ∈ range 2, ∑ i_1 ∈ range 2, tailG i i_1 (code 4 4 A (x - (↑i + 1)) (y - (↑i_1 + 1)))
  let D (i j : ℤ) := tailH (code 3 3 A i j) - tailH (code 3 3 (flp A (x, y)) i j)
  let S (a b : ℕ) : ℝ := ∑ i ∈ range 2, ∑ j ∈ range 2,
    ((if i = a then 1 else 2) * (if j = b then 1 else 2) : ℕ) * D (x - (a + 1) + i) (y - (b + 1) + j)
  set m := (S 0 0 + S 0 1 + S 1 0 + S 1 1) / 4 with hm
  have e : -ws 3 tailH (flp A (x, y)) = -ws 3 tailH A + m := by
    rw [eq_add_of_sub_eq (ws_flp a_tail)]
    --> ⊢ -(∑ i ∈ range 3, ∑ j ∈ range 3, (tailH (code 3 3 (flp A (x, y)) (x - (↑3 - 1) + ↑i) (y - (↑3 - 1) + ↑j)) - tailH (code 3 3 A (x - (↑3 - 1) + ↑i) (y - (↑3 - 1) + ↑j))) + ws 3 tailH A) = -ws 3 tailH A + m
    simp [m, S, D, sum_range_succ]; ring_nf
  have g (a) (ha : a ∈ range 2) (b) (hb : b ∈ range 2) :
      rate A (x, y) * (exp m * (S a b - m + 1) - 1) ≤ tailG a b (code 4 4 A (x - (a + 1)) (y - (b + 1))) := by
    rw [mem_range] at ha hb
    --> ha : a < 2;  hb : b < 2
    grw [add_one_le_exp, ← exp_add, add_sub_cancel, tailG_eq, prate_code (by omega) (by omega), tog_at (by omega) (by omega)]
    --> ⊢ ↑(rate A (x, y)) * (rexp (S a b) - 1) ≤ ↑(rate A (x - (↑a + 1) + (↑a + 1), y - (↑b + 1) + (↑b + 1))) * (rexp (∑ i ∈ range 2, ∑ j ∈ range 2, ↑((if i = a then 1 else 2) * if j = b then 1 else 2) * (tailH (sub 4 3 (i + 8) (j + 8) …) - tailH (sub 4 3 (i + 8) (j + 8) (code 4 4 (flp A (x - (↑a + 1) + ↑(a + 1), y - (↑b + 1) + ↑(b + 1))) (x - (↑a + 1)) (y - (↑b + 1)))))) - 1)
    refine Eq.le (congr_arg₂ (fun (a : ℕ) b => a * (exp b - 1)) (by simp) (sum_congr rfl fun i hi => sum_congr rfl fun j hj => ?_))
    --> i : ℕ;  hi : i ∈ range 2;  j : ℕ;  hj : j ∈ range 2
    --> ⊢ … * D (x - (↑a + 1) + ↑i) (y - (↑b + 1) + ↑j) = ↑((if i = a then 1 else 2) * if j = b then 1 else 2) * …
    rw [mem_range] at hi hj
    --> hi : i < 2;  hj : j < 2
    simp (disch := omega) only [sub_inner, D]
    --> ⊢ … * (tailH (code 3 3 A (x - (↑a + 1) + ↑i) (y - (↑b + 1) + ↑j)) - tailH (code 3 3 (flp A (x, y)) (x - (↑a + 1) + ↑i) (y - (↑b + 1) + ↑j))) = … * (tailH (code 3 3 A (x - (↑a + 1) + ↑i) (y - (↑b + 1) + ↑j)) - tailH (code 3 3 … (x - (↑a + 1) + ↑i) (y - (↑b + 1) + ↑j)))
    simp
  grw [← sum_le_sum fun a ha => sum_le_sum (g a ha)]
  --> ⊢ … ≤ rexp (-ws 3 tailH A) / 4 * ∑ i ∈ range 2, ∑ i_1 ∈ range 2, ↑(rate A (x, y)) * (rexp m * (S i i_1 - m + 1) - 1)
  clear_value m S
  simp only [e, exp_add, sum_range_succ, range_zero, sum_empty]
  --> ⊢ ↑(rate A (x, y)) * (rexp (-ws 3 tailH A) * rexp m - rexp (-ws 3 tailH A)) ≤ rexp (-ws 3 tailH A) / 4 * (0 + (0 + ↑(rate A (x, y)) * (rexp m * (S 0 0 - m + 1) - 1) + ↑(rate A (x, y)) * (rexp m * (S 0 1 - m + 1) - 1)) + (0 + ↑(rate A (x, y)) * (rexp m * (S 1 0 - m + 1) - 1) + ↑(rate A (x, y)) * (rexp m * (S 1 1 - m + 1) - 1)))
  linear_combination (exp (-ws 3 tailH A) * exp m * rate A (x, y)) * hm

theorem tail_cert (A : Conf) {f h n x m : ℝ} {j : ℕ} (e : ∀ p < 65536, p = 0 ∨
    f * tailF p - h * tailH (sub 4 3 8 8 p) + n * bit p 0 + x * rim 4 p + m * (ends 4 0 5 0 p + ends 4 3 3 0 p) +
      (tailT j 0 (sub 4 4 9 8 p) - tailT j 0 (sub 4 4 9 8 (sub 4 4 7 8 p)) +
      (tailT j 1 (sub 4 4 8 9 p) - tailT j 1 (sub 4 4 8 9 (sub 4 4 8 7 p)))) ≤ 0) (hx : 0 ≤ x := by norm_num) (hm : 0 ≤ m := by norm_num) :
    f * ws 4 tailF A - h * ws 3 tailH A + n * #A + x * (2 * √(#A)) +
      m * (#(A.image fun x => x.1 + -1 * x.2) + #(A.image fun x => x.1 + 1 * x.2)) ≤ 0 := by
  have := certify 4 A _ _ _ (by simp [tailF_eq, tailG_zero, a_tail, rim_eq]) fun _ _ p h => e p (h ▸ code_lt)
  --> this : ws 4 (fun p => f * tailF p - h * tailH (sub 4 3 8 8 p) + n * ↑(bit p 0) + x * ↑(rim 4 p) + m * (↑(ends 4 0 5 0 p) + ↑(ends 4 3 3 0 p))) A ≤ 0
  have c := (sum2_ws 4 A (fun p => tailH (sub 4 3 8 8 p)) (by simp [a_tail])).eq (sum2_ws 3 A _ a_tail)
    (by simp [sub_inner (i := 0) (j := 0)])
  --> c : ws 4 (fun p => tailH (sub 4 3 8 8 p)) A = ws 3 tailH A
  simp only [ws_add, ws_sub, ws_mul, ws_bit four_pos, c] at this
  --> this : f * ws 4 tailF A - h * ws 3 tailH A + n * ↑(#A) + x * ws 4 (fun p => ↑(rim 4 p)) A + m * (ws 4 (fun p => ↑(ends 4 0 5 0 p)) A + ws 4 (fun p => ↑(ends 4 3 3 0 p)) A) ≤ 0
  grw [diag_ge, rim_ge (.inr rfl), this]

theorem ext_large (A : Conf) (hn : 112 ≤ #A) : ext A ≤ 6e-17 := by
  let hl (e : ℤ) (A : Conf) := HL.h (A.image fun x => x.1 + e * x.2)
  have h0 (e A) : 0 ≤ hl e A := HL.h_nonneg _
  refine (ext_le (V := fun A => exp (-ws 3 tailH A) + 3e-18 * (hl (-1) A + hl 1 A)) (fun A => ?_) ?_ (fun A => ?_) A).trans ?_
  --> hn : 112 ≤ #A✝  ⊢ 0 ≤ rexp (-ws 3 tailH A) + 3e-18 * (hl (-1) A + hl 1 A)
  · grw [← h0, ← h0]; /-> ⊢ 0 ≤ rexp (-ws 3 tailH A) + 3e-18 * (0 + 0) -/ positivity
  --> ⊢ 1 ≤ rexp (-ws 3 tailH ∅) + 3e-18 * (hl (-1) ∅ + hl 1 ∅)
  · grw [← h0, ← h0]; /-> ⊢ 1 ≤ rexp (-ws 3 tailH ∅) + 3e-18 * (0 + 0) -/ simp
  swap
  --> ⊢ rexp (-ws 3 tailH A) + 3e-18 * (hl (-1) A + hl 1 A) ≤ 6e-17
  · have := tail_cert A (f := 0) (h := 1) (by simpa only [one_mul] using a_tail3)
    --> this : 0 * ws 4 tailF A - 1 * ws 3 tailH A + 0.31016 * ↑(#A) + 0.13523 * (2 * √↑(#A)) + 0 * (↑(#(image (fun x => x.1 + -1 * x.2) A)) + ↑(#(image (fun x => x.1 + 1 * x.2) A))) ≤ 0
    rify at hn
    --> hn : 112 ≤ ↑(#A)
    have h : 10.583 ≤ √(#A) := le_sqrt_of_sq_le (by linarith)
    grw [show -ws 3 tailH A ≤ -37.6 by linarith, exp_neg37, show hl _ A ≤ 2 from HL.h_le _, show hl _ A ≤ 2 from HL.h_le _]
    --> ⊢ 47e-18 + 3e-18 * (2 + 2) ≤ 6e-17
    norm_num
  --> hn : 112 ≤ #A✝  ⊢ gen (fun A => rexp (-ws 3 tailH A) + 3e-18 * (hl (-1) A + hl 1 A)) A ≤ 0
  have e : gen (fun A => exp (-ws 3 tailH A) + 3e-18 * (hl (-1) A + hl 1 A)) A =
      gen (fun A => exp (-ws 3 tailH A)) A + 3e-18 * (gen (hl (-1)) A + gen (hl 1) A) := by
    simp only [gen_flux, flux_add, flux_mul]; /-> ⊢ (flux A fun x => rexp (-ws 3 tailH (flp A x))) + 3e-18 * ((flux A fun x => hl (-1) (flp A x)) + flux A fun x => hl 1 (flp A x)) - (rexp (-ws 3 tailH A) + 3e-18 * (hl (-1) A + hl 1 A)) * deg A = (flux A fun x => rexp (-ws 3 tailH (flp A x))) - rexp (-ws 3 tailH A) * deg A + 3e-18 * ((flux A fun x => hl (-1) (flp A x)) - hl (-1) A * deg A + ((flux A fun x => hl 1 (flp A x)) - hl 1 A * deg A)) -/ ring
  grw [e, tail_gen, show gen (hl 1) A ≤ _ from HL.gen_le (.inl rfl) A, show gen (hl _) A ≤ _ from HL.gen_le (.inr rfl) A]
  --> ⊢ rexp (-ws 3 tailH A) * ws 4 tailF A + 3e-18 * ((-if #(image (fun x => x.1 + -1 * x.2) A) < #A then (1 / 4) ^ #(image (fun x => x.1 + -1 * x.2) A) else 0) + -if #(image (fun x => x.1 + 1 * x.2) A) < #A then (1 / 4) ^ #(image (fun x => x.1 + 1 * x.2) A) else 0) ≤ 0
  have c0 := tail_cert A (f := 1) (by simpa only [one_mul] using a_tail0)
  --> c0 : 1 * ws 4 tailF A - 0 * ws 3 tailH A + -2243e-5 * ↑(#A) + 0.16448 * (2 * √↑(#A)) + 0 * (↑(#(image (fun x => x.1 + -1 * x.2) A)) + ↑(#(image (fun x => x.1 + 1 * x.2) A))) ≤ 0
  have c1 := tail_cert A (h := 1) (by simpa only [one_mul] using a_tail1)
  --> c1 : 6 * ws 4 tailF A - 1 * ws 3 tailH A + 0.17442 * ↑(#A) + 0 * (2 * √↑(#A)) + 0.70181 * (↑(#(image (fun x => x.1 + -1 * x.2) A)) + ↑(#(image (fun x => x.1 + 1 * x.2) A))) ≤ 0
  have c2 := tail_cert A (f := 1) (by simpa only [one_mul] using a_tail2)
  --> c2 : 1 * ws 4 tailF A - 0 * ws 3 tailH A + -10.0 * ↑(#A) + 0 * (2 * √↑(#A)) + 5 * (↑(#(image (fun x => x.1 + -1 * x.2) A)) + ↑(#(image (fun x => x.1 + 1 * x.2) A))) ≤ 0
  clear * - c0 c1 c2
  generalize #(A.image fun x => x.1 + -1 * x.2) = a, #(A.image fun x => x.1 + 1 * x.2) = b, #A = n, ws 3 tailH A = H, ws 4 tailF A = F at *
  --> a b n : ℕ;  H F : ℝ;  c0 : 1 * F - 0 * H + -2243e-5 * ↑n + 0.16448 * (2 * √↑n) + 0 * (↑a + ↑b) ≤ 0
  --> c1 : 6 * F - 1 * H + 0.17442 * ↑n + 0 * (2 * √↑n) + 0.70181 * (↑a + ↑b) ≤ 0
  --> c2 : 1 * F - 0 * H + -10.0 * ↑n + 0 * (2 * √↑n) + 5 * (↑a + ↑b) ≤ 0
  --> ⊢ rexp (-H) * F + 3e-18 * ((-if a < n then (1 / 4) ^ a else 0) + -if b < n then (1 / 4) ^ b else 0) ≤ 0
  wlog h : a ≤ b generalizing a b
  --> this : ∀ (a b : ℕ), 1 * F - 0 * H + -2243e-5 * ↑n + 0.16448 * (2 * √↑n) + 0 * (↑a + ↑b) ≤ 0 → 6 * F - 1 * H + 0.17442 * ↑n + 0 * (2 * √↑n) + 0.70181 * (↑a + ↑b) ≤ 0 → 1 * F - 0 * H + -10.0 * ↑n + 0 * (2 * √↑n) + 5 * (↑a + ↑b) ≤ 0 → a ≤ b → rexp (-H) * F + 3e-18 * ((-if a < n then (1 / 4) ^ a else 0) + -if b < n then (1 / 4) ^ b else 0) ≤ 0
  --> h : ¬a ≤ b
  · linarith [this b a (by linarith) (by linarith) (by linarith) (by omega)]
  --> h : a ≤ b
  have p (a : ℕ) : (0 : ℝ) ≤ if a < n then (1 / 4) ^ a else 0 := by positivity
  obtain hF | hF := le_or_gt F 0
  --> hF : F ≤ 0
  · nlinarith [p a, p b, exp_pos (-H)]
  --> hF : 0 < F
  have hn : 216 ≤ n := by
    have s := mul_self_sqrt n.cast_nonneg
    --> s : √↑n * √↑n = ↑n
    have : 14.665 < √n := by nlinarith [sqrt_nonneg n]
    exact_mod_cast (by nlinarith : (215 : ℝ) < n)
  rify at h hn
  --> h : ↑a ≤ ↑b;  hn : 216 ≤ ↑n
  have q : exp (-1.4) ≤ 1 / 4 := by
    rw [← le_log_iff_exp_le (by norm_num), show (1 / 4 : ℝ) = (2 ^ 2)⁻¹ by norm_num, log_inv, log_pow]
    --> ⊢ -1.4 ≤ -(↑2 * log 2)
    push_cast; /-> ⊢ -1.4 ≤ -(2 * log 2) -/ linarith [log_two_lt_d9]
  have : exp (-H) * (6 * F - 1 + 1) ≤ exp (-37.6) * exp (-1) * exp (-1.4) ^ a := by
    grw [add_one_le_exp]
    --> ⊢ rexp (-H) * rexp (6 * F - 1) ≤ rexp (-37.6) * rexp (-1) * rexp (-1.4) ^ a
    simp only [← exp_nat_mul, ← exp_add, exp_le_exp]
    --> ⊢ -H + (6 * F - 1) ≤ -37.6 + -1 + ↑a * -1.4
    linarith
  grw [q, exp_neg37, exp_neg_one_lt_d9] at this
  --> this : rexp (-H) * (6 * F - 1 + 1) < 47e-18 * 0.3678794412 * (1 / 4) ^ a
  rw [if_pos (by rify; /-> ⊢ ↑a < ↑n -/ linarith)]
  --> ⊢ rexp (-H) * F + 3e-18 * (-(1 / 4) ^ a + -if b < n then (1 / 4) ^ b else 0) ≤ 0
  linarith [p b, show (0 : ℝ) ≤ (1 / 4) ^ a by positivity]

end CP
end
end

section -- A.Board


open Finset Problem
noncomputable section
set_option maxHeartbeats 200000
seal Nat.add Nat.sub Nat.mul
namespace CP
/-! Sets as machine words. -/

def site (x y : ℤ) (s : ℕ) : Site := (x + (s / 32 : ℕ), y + (s % 32 : ℕ))
@[irreducible] def pw (a b : ℕ) (A : Conf) : ℕ := ∑ z ∈ A, a ^ z.1.toNat * b ^ z.2.toNat
def pl (e : ℕ) (z : Site) : ℕ := if 0 ≤ z.1 ∧ z.1 < 15 ∧ 0 ≤ z.2 ∧ z.2 < 8 then
  if z.1 / 8 = e then 2 ^ (8 * (z.1 % 8) + z.2).toNat else 0 else e * B%56

structure Board (A : Conf) (lo hi top : ℕ) : Prop where
  box : ∀ x y, (x, y) ∈ A → 0 ≤ x ∧ x < 15 ∧ 0 ≤ y ∧ y < 8
  lo : lo = code 8 8 A 0 0
  hi : hi = code 8 8 A 8 0
  top : top = pw 1 16 A

variable {A B : Conf} {x y : ℤ} {lo hi top s g e i j : ℕ}

theorem site_at (h : j < 32) : site x y (32 * i + j) = (x + i, y + j) := by unfold site; /-> ⊢ (x + ↑((32 * i + j) / 32), y + ↑((32 * i + j) % 32)) = (x + ↑i, y + ↑j) -/ congr 3 <;> omega

theorem sum_flp (A : Conf) (z : Site) (f : Site → ℕ) :
    ∑ u ∈ flp A z, f u = ∑ u ∈ A, f u + f z * (1 - ind A z % 2) - f z * (ind A z % 2) := by
  by_cases h : z ∈ A <;> simp [flp, ind, h, add_comm]
  --> h : z ∈ A  ⊢ ∑ u ∈ erase A z, f u = ∑ u ∈ A, f u - f z
  simp [← add_sum_erase A f h]

theorem bytes_eq {w} (h : w < B%64) (f : ℕ → ℕ → ℕ) : ∑ i ∈ range 8, f i (w / 2 ^ (8 * i) % 256) =
    f 0 (w % 256) + f 1 (w / 256 % 256) + f 2 (w / B%16 % 256) + f 3 (w / B%24 % 256) +
      f 4 (w / B%32 % 256) + f 5 (w / B%40 % 256) + f 6 (w / B%48 % 256) + f 7 (w / B%56) := by
  simp [sum_range_succ, show w / B%56 % 256 = w / B%56 by omega]

theorem code64 : code 8 8 A x y < B%64 := code_lt.trans_eq (by simp)

theorem code_byte {w} (h : i < w) : code 8 w A x y / 2 ^ (8 * i) % 256 = seg 8 A (x + i) y := by
  simpa using code_field (K := 8) (j := 0) (h := 8) h

theorem bit_seg {h} (e : j < h) : bit (seg h A x y) j = ind A (x, y + j) := by simp [bit_test, seg, ind, e]

theorem sum_word (f : Site → ℕ) (T : ℕ → ℕ → ℕ) (h : ∀ i < 8, ∀ v < 256, T i v = ∑ k ∈ range 8, bit v k * f (x + i, k)) :
    ∑ i ∈ range 8, T i (code 8 8 A x 0 / 2 ^ (8 * i) % 256) = ∑ z ∈ cut A x (x + 8) 0 8, f z := by
  refine .trans (sum_congr rfl fun i hi => ?_) (sum_cut A x 0 8 8 f).symm
  --> i : ℕ;  hi : i ∈ range 8
  --> ⊢ T i (code 8 8 A x 0 / 2 ^ (8 * i) % 256) = ∑ j ∈ range 8, ind A (x + ↑i, 0 + ↑j) * f (x + ↑i, 0 + ↑j)
  rw [mem_range] at hi
  --> hi : i < 8
  rw [h i hi _ (by omega), code_byte hi]
  --> ⊢ ∑ k ∈ range 8, bit (seg 8 A (x + ↑i) 0) k * f (x + ↑i, ↑k) = …
  exact sum_congr rfl fun j hj => by rw [bit_seg (mem_range.1 hj), zero_add]

theorem Box.halves (h : Box A 0 15 0 8) (f : Site → ℕ) : ∑ z ∈ cut A 0 (0 + 8) 0 8, f z + ∑ z ∈ cut A 8 (8 + 8) 0 8, f z = ∑ z ∈ A, f z := by
  simp only [cut, sum_filter, ← sum_add_distrib]
  --> ⊢ ∑ x ∈ A, ((if 0 ≤ x.1 ∧ x.1 < 0 + 8 ∧ 0 ≤ x.2 ∧ x.2 < 8 then f x else 0) + if 8 ≤ x.1 ∧ x.1 < 8 + 8 ∧ 0 ≤ x.2 ∧ x.2 < 8 then f x else 0) = ∑ z ∈ A, f z
  exact sum_congr rfl fun z e => by have := h z.1 z.2 e; /-> z : Site;  e : z ∈ A;  this : 0 ≤ z.1 ∧ z.1 < 15 ∧ 0 ≤ z.2 ∧ z.2 < 8  ⊢ ((if 0 ≤ z.1 ∧ z.1 < 0 + 8 ∧ 0 ≤ z.2 ∧ z.2 < 8 then f z else 0) + if 8 ≤ z.1 ∧ z.1 < 8 + 8 ∧ 0 ≤ z.2 ∧ z.2 < 8 then f z else 0) = f z -/ omg

theorem Box.tops (h : Box A 0 15 0 8) : tops (code 8 8 A 0 0) (code 8 8 A 8 0) = pw 1 16 A := by
  have e (x) := (bytes_eq code64 _).symm.trans (@sum_word A x (fun z => 1 ^ z.1.toNat * 16 ^ z.2.toNat) (fun _ => Top)
    (by simp [Top_eq, P2_eq, pow_mul]))
  --> e : ∀ (x : ℤ), Top (code 8 8 A x 0 % 256) + Top (code 8 8 A x 0 / 256 % 256) + Top (code 8 8 A x 0 / 65536 % 256) + Top (code 8 8 A x 0 / 16777216 % 256) + Top (code 8 8 A x 0 / 4294967296 % 256) + Top (code 8 8 A x 0 / 1099511627776 % 256) + Top (code 8 8 A x 0 / 281474976710656 % 256) + Top (code 8 8 A x 0 / 72057594037927936) = ∑ z ∈ cut A x (x + 8) 0 8, 1 ^ z.1.toNat * 16 ^ z.2.toNat
  rw [pw, ← h.halves, ← e, ← e, tops_eq, rows_eq, rows_eq]

theorem Box.sum_pl (h : Box A 0 15 0 8) (e) : ∑ z ∈ A, pl e z = code 8 8 A (8 * e) 0 := by
  trans ∑ z ∈ cut A (8 * e) (8 * e + (8 : ℕ)) 0 (0 + (8 : ℕ)), 2 ^ (8 * (z.1 % 8) + z.2).toNat
  --> ⊢ ∑ z ∈ A, pl e z = ∑ z ∈ cut A (8 * ↑e) (8 * ↑e + ↑8) 0 (0 + ↑8), 2 ^ (8 * (z.1 % 8) + z.2).toNat
  · rw [cut, sum_filter]
    --> ⊢ ∑ z ∈ A, pl e z = ∑ a ∈ A, if 8 * ↑e ≤ a.1 ∧ a.1 < 8 * ↑e + ↑8 ∧ 0 ≤ a.2 ∧ a.2 < 0 + ↑8 then 2 ^ (8 * (a.1 % 8) + a.2).toNat else 0
    exact sum_congr rfl fun z e => by have := h z.1 z.2 e; unfold pl; /-> z : Site;  e : z ∈ A;  this : 0 ≤ z.1 ∧ z.1 < 15 ∧ 0 ≤ z.2 ∧ z.2 < 8  ⊢ (if 0 ≤ z.1 ∧ z.1 < 15 ∧ 0 ≤ z.2 ∧ z.2 < 8 then if z.1 / 8 = ↑e✝ then 2 ^ (8 * (z.1 % 8) + z.2).toNat else 0 else e✝ * 72057594037927936) = if 8 * ↑e✝ ≤ z.1 ∧ z.1 < 8 * ↑e✝ + ↑8 ∧ 0 ≤ z.2 ∧ z.2 < 0 + ↑8 then 2 ^ (8 * (z.1 % 8) + z.2).toNat else 0 -/ omg
  --> ⊢ ∑ z ∈ cut A (8 * ↑e) (8 * ↑e + ↑8) 0 (0 + ↑8), 2 ^ (8 * (z.1 % 8) + z.2).toNat = code 8 8 A (8 * ↑e) 0
  rw [sum_cut, code, bits, sum_grid]
  --> ⊢ ∑ i ∈ range 8, ∑ j ∈ range 8, ind A (8 * ↑e + ↑i, 0 + ↑j) * 2 ^ (8 * ((8 * ↑e + ↑i, 0 + ↑j).1 % 8) + (8 * ↑e + ↑i, 0 + ↑j).2).toNat = ∑ i ∈ range 8, ∑ j ∈ range 8, if (8 * ↑e + ↑((8 * i + j) / 8), 0 + ↑((8 * i + j) % 8)) ∈ A then 2 ^ (8 * i + j) else 0
  refine sum_congr rfl fun i hi => sum_congr rfl fun j hj => ?_
  --> i : ℕ;  hi : i ∈ range 8;  j : ℕ;  hj : j ∈ range 8
  --> ⊢ ind A (8 * ↑e + ↑i, 0 + ↑j) * 2 ^ (8 * ((8 * ↑e + ↑i, 0 + ↑j).1 % 8) + (8 * ↑e + ↑i, 0 + ↑j).2).toNat = if (8 * ↑e + ↑((8 * i + j) / 8), 0 + ↑((8 * i + j) % 8)) ∈ A then 2 ^ (8 * i + j) else 0
  rw [mem_range] at hi hj
  --> hi : i < 8;  hj : j < 8
  rw [show (8 * i + j) / 8 = i by omega, show (8 * i + j) % 8 = j by omega, show Int.toNat _ = 8 * i + j by omega]
  --> ⊢ ind A (8 * ↑e + ↑i, 0 + ↑j) * 2 ^ (8 * i + j) = if (8 * ↑e + ↑i, 0 + ↑j) ∈ A then 2 ^ (8 * i + j) else 0
  simp [ind]

theorem board_pl (h : ∑ z ∈ A, pl 1 z < B%56) : Board A (∑ z ∈ A, pl 0 z) (∑ z ∈ A, pl 1 z) (tops (∑ z ∈ A, pl 0 z) (∑ z ∈ A, pl 1 z)) := by
  have b : Box A 0 15 0 8 := fun x y e => by_contra fun c => by
    --> x y : ℤ;  e : (x, y) ∈ A;  c : ¬(0 ≤ x ∧ x < 15 ∧ 0 ≤ y ∧ y < 8)  ⊢ False
    grw [← single_le_sum (by simp) e, pl, if_neg c] at h; /-> h : 1 * 72057594037927936 < 72057594037927936 -/ simp at h
  simpa [b.sum_pl] using Board.mk b rfl rfl b.tops

def isog (g : ℕ) : Site → Site := iso (g / 2048 % 2 = 1) (g / 4096 % 2 = 1) (g / 8192 % 2 = 1) (g / 32 % 32 - 16, g % 32 - 9)

theorem place_at (hg : g / 16 % 2 = 0 ∧ g / 1024 % 2 = 0) (h : e < 2 ∧ -1 ≤ x ∧ x < 16 ∧ -1 ≤ y ∧ y < 9)
    (hi : i = 2 * (g + 32 * x + y + 33) + e) : Place i = pl e (isog g (x, y)) := by
  have a : i % 2 = e ∧ i / 2 % 32 = g % 32 + y + 1 ∧ i / 64 = g / 32 + x + 1 := by omega
  have b : i / 64 % 64 = g / 32 % 32 + x + 1 ∧ i / 4096 = g / 2048 := by clear hi; omega
  rw [Place_eq, b.2, show i / 8192 = g / 4096 by omega, show i / 16384 = g / 8192 by omega, isog, iso]
  rw [show x + _ = (i / 64 % 64 : ℕ) - 17 by omega, show y + _ = (i / 2 % 32 : ℕ) - 10 by omega, a.1]
  generalize i / 64 % 64 = X, i / 2 % 32 = Y
  --> X Y : ℕ  ⊢ (long)
  clear * -
  have r (P) [Decidable P] (X c : ℕ) : let x : ℤ := if P then -(X - c) else X - c
      (if P then if X ≤ c then c - X else 99 else if c ≤ X then X - c else 99) = if 0 ≤ x then x.toNat else 99 := by dsimp; /-> ⊢ … = if 0 ≤ if P then -(↑X - ↑c) else ↑X - ↑c then (if P then -(↑X - ↑c) else ↑X - ↑c).toNat else 99 -/ omg
  simp only [r, decide_eq_true_eq, Nat.cast_ofNat]
  generalize (if g / 2048 % 2 = 1 then _ else _ : ℤ) = x, (if g / 4096 % 2 = 1 then _ else _ : ℤ) = y
  by_cases c : g / 8192 % 2 = 1 <;> simp only [c, if_true, if_false, pl, P2_eq, id, Prod.swap] <;>
    exact ite_congr (propext (by omg)) (fun _ => if_congr (by omg) (congr_arg _ (by omg)) rfl) fun _ => rfl

theorem Board.place (h : Board A lo hi top) (hg : g / 16 % 2 = 0 ∧ g / 1024 % 2 = 0) (hl : g < 16384) (hs : s / 32 < 17 ∧ s % 32 < 10) (he : e < 2) :
    place g e lo hi s (ind A (site (-1) (-1) s)) = ∑ z ∈ (flp A (site (-1) (-1) s)).image (isog g), pl e z := by
  suffices moved g e lo hi = ∑ z ∈ A, pl e (isog g z) by
    --> this : moved g e lo hi = ∑ z ∈ A, pl e (isog g z)
    rw [sum_image (g := isog g) (iso_inj _ _ _ _).injOn, sum_flp, place_eq, this, site, ← place_at (i := 2 * (g + s) + e) hg] <;> omega
  obtain ⟨b : Box A 0 15 0 8, rfl, rfl, -⟩ := h
  --> b : Box A 0 15 0 8  ⊢ moved g e (code 8 8 A 0 0) (code 8 8 A 8 0) = ∑ z ∈ A, pl e (isog g z)
  rw [moved_eq]
  --> ⊢ (if g = 521 then if e = 0 then code 8 8 A 0 0 else code 8 8 A 8 0 else word (2 * g + e) (code 8 8 A 0 0) + if code 8 8 A 8 0 = 0 then 0 else word (2 * g + e + 512) (code 8 8 A 8 0)) = ∑ z ∈ A, pl e (isog g z)
  by_cases c : g = 521
  --> c : g = 521
  · interval_cases e <;> simp [c, isog, iso, b.sum_pl]
  --> c : ¬g = 521
  have w (x : ℤ) (i : ℕ) (h : 0 ≤ x ∧ x ≤ 8 ∧ i = 2 * g + e + 64 * x) : word i (code 8 8 A x 0) = ∑ z ∈ cut A x (x + 8) 0 8, pl e (isog g z) := by
    let T (k v) := Byte ((i + 66) * 272 + 17408 * k + v)
    rw [← sum_word _ T, bytes_eq code64, word_eq, Nat.mod_eq_of_lt (a := i) (by omega)]
    · simp [T]
    --> ⊢ ∀ i < 8, ∀ v < 256, T i v = ∑ k ∈ range 8, bit v k * pl e (isog g (x + ↑i, ↑k))
    intro k _ v _
    --> k : ℕ;  a✝¹ : k < 8;  v : ℕ;  a✝ : v < 256
    --> ⊢ T k v = ∑ k_1 ∈ range 8, bit v k_1 * pl e (isog g (x + ↑k, ↑k_1))
    refine (Byte_eq _).trans (sum_congr rfl fun l hl => ?_)
    --> l : ℕ;  hl : l ∈ range 8
    --> ⊢ Place (((i + 66) * 272 + 17408 * k + v) / 272 + 2 * l) * (((i + 66) * 272 + 17408 * k + v) % 272 / P2 l % 2) = bit v l * pl e (isog g (x + ↑k, ↑l))
    rw [mem_range] at hl
    --> hl : l < 8
    rw [show _ / 272 = i + 66 + 64 * k by omega, show _ % 272 = v by omega, bit_eq, mul_comm, ← place_at hg] <;> omega
  rw [if_neg c, ite_eq_right_iff.2 fun e => by simp [e, word_eq, Byte_eq], w _ _ (by omega), w _ _ (by omega), b.halves]

theorem Board.high (h : Board A lo hi top) (k : ℕ) (e : top < 16 ^ k) (x y) (m : (x, y) ∈ A) : y < k := by
  grw [h.top, pw, ← single_le_sum (by simp) m] at e
  --> e : 1 ^ (x, y).1.toNat * 16 ^ (x, y).2.toNat < 16 ^ k
  simp [Nat.pow_lt_pow_iff_right] at e; /-> e : y.toNat < k -/ omega

theorem code_wide (k : ℕ) (e : code 8 8 A x 0 < 2 ^ (8 * k)) (u v) (m : (u, v) ∈ cut A x (x + 8) 0 8) : u < x + k := by
  rw [mem_cut] at m
  --> m : (u, v) ∈ A ∧ x ≤ u ∧ u < x + 8 ∧ 0 ≤ v ∧ v < 8
  by_contra c
  --> c : ¬u < x + ↑k  ⊢ False
  refine ne_true_of_eq_false (Nat.testBit_lt_two_pow (i := (8 * (u - x) + v).toNat) (e.trans_le (by gcongr <;> omega))) ?_
  --> ⊢ (code 8 8 A x 0).testBit (8 * (u - x) + v).toNat = true
  rw [code, testBit_bits]
  --> ⊢ (8 * (u - x) + v).toNat < 8 * 8 ∧ (x + ↑((8 * (u - x) + v).toNat / 8), 0 + ↑((8 * (u - x) + v).toNat % 8)) ∈ A
  exact ⟨by omega, by convert m.1 <;> omega⟩

theorem Board.wide (h : Board A lo hi top) (e : hi = 0) (x y) (m : (x, y) ∈ A) : x < 8 := by
  have := @code_wide A 8 0 (by simp [← h.hi, e]) x y
  --> this : (x, y) ∈ cut A 8 (8 + 8) 0 8 → x < 8 + ↑0
  have := h.box x y m
  --> this : 0 ≤ x ∧ x < 15 ∧ 0 ≤ y ∧ y < 8
  grind

theorem pw_shift (a b i j : ℕ) (h : ∀ x y, (x, y) ∈ A → 0 ≤ x ∧ 0 ≤ y) (e : B = A.image (iso false false false (i, j))) :
    pw a b B = a ^ i * b ^ j * pw a b A := by
  rw [e, pw, pw, sum_image (iso_inj _ _ _ _).injOn, mul_sum]
  --> ⊢ ∑ x ∈ A, a ^ (iso false false false (↑i, ↑j) x).1.toNat * b ^ (iso false false false (↑i, ↑j) x).2.toNat = ∑ i_1 ∈ A, a ^ i * b ^ j * (a ^ i_1.1.toNat * b ^ i_1.2.toNat)
  refine sum_congr rfl fun z m => ?_
  --> z : Site;  m : z ∈ A
  --> ⊢ a ^ (iso false false false (↑i, ↑j) z).1.toNat * b ^ (iso false false false (↑i, ↑j) z).2.toNat = a ^ i * b ^ j * (a ^ z.1.toNat * b ^ z.2.toNat)
  simp [iso, Int.toNat_add, h z.1 z.2 m]; /-> ⊢ a ^ (z.1.toNat + i) * b ^ (z.2.toNat + j) = a ^ i * b ^ j * (a ^ z.1.toNat * b ^ z.2.toNat) -/ ring

theorem Box.pw (h : Box A 0 8 0 8) : Board A (pw 256 2 A) 0 (pw 1 16 A) := by
  have b : Box A 0 15 0 8 := by grind [Box]
  refine ⟨b, .trans ?_ (b.sum_pl 0), (code_zero (by grind [Box])).symm, rfl⟩
  --> ⊢ CP.pw 256 2 A = ∑ z ∈ A, pl 0 z
  rw [CP.pw]
  --> ⊢ ∑ z ∈ A, 256 ^ z.1.toNat * 2 ^ z.2.toNat = ∑ z ∈ A, pl 0 z
  refine sum_congr rfl fun z m => ?_
  --> z : Site;  m : z ∈ A  ⊢ 256 ^ z.1.toNat * 2 ^ z.2.toNat = pl 0 z
  have := h z.1 z.2 m
  --> this : 0 ≤ z.1 ∧ z.1 < 8 ∧ 0 ≤ z.2 ∧ z.2 < 8
  rw [pl, if_pos (by omega), if_pos (by omega), show (_ + _ : ℤ).toNat = 8 * z.1.toNat + z.2.toNat by omega, pow_add, pow_mul]
  --> ⊢ 256 ^ z.1.toNat * 2 ^ z.2.toNat = (2 ^ 8) ^ z.1.toNat * 2 ^ z.2.toNat
  simp

def Small (A : Conf) (u t : ℕ) : Prop := ∃ B, Same B A ∧ Box B 0 8 0 8 ∧ u = pw 256 2 B ∧ t = pw 1 16 B

def next {α : Type} (lo hi top s p : ℕ) (F : ℕ → ℕ → ℕ → α) (z : α) : α :=
  let u0 := quick lo hi top s p
  let rb := P2 (4 * (s % 32 - 1) % 64)
  let t0 := (if s % 32 = 0 then 16 * top else top) + rb * (1 - p % 2) - rb * (p % 2)
  let u1 := if u0 % 256 = 0 then u0 / 256 else u0
  let u2 := if u1 % 256 = 0 then u1 / 256 else u1
  let u3 := if t0 % 16 = 0 then u2 / 2 else u2
  let t1 := if t0 % 16 = 0 then t0 / 16 else t0
  let u4 := if t1 % 16 = 0 then u3 / 2 else u3
  let t2 := if t1 % 16 = 0 then t1 / 16 else t1
  let g := if u4 % 256 ≠ 0 ∧ t2 % 16 ≠ 0 then 521 else frame lo hi top s p
  let l := if u4 % 256 ≠ 0 ∧ t2 % 16 ≠ 0 then u4 else place g 0 lo hi s p
  let h := if u4 % 256 ≠ 0 ∧ t2 % 16 ≠ 0 then 0 else place g 1 lo hi s p
  let u := if u4 % 256 ≠ 0 ∧ t2 % 16 ≠ 0 then t2 else tops l h
  if h < B%56 ∧ (g = 521 ∨ g / 16 % 2 = 0 ∧ g / 1024 % 8 = 0 ∧ g < 16384) then F l h u else z

variable [Ok] {u t : ℕ}

theorem small_shift (h : Same B A) (b : Box B 0 8 0 8) (i j : ℕ) (e : ∀ x y, (x, y) ∈ B → i ≤ x ∧ j ≤ y) :
    Small A (pw 256 2 B / (256 ^ i * 2 ^ j)) (pw 1 16 B / (1 ^ i * 16 ^ j)) := by
  refine ⟨_, (same_iso B false (-i, -j)).trans h, fun x y m => ?_, ?_⟩
  --> x y : ℤ;  m : (x, y) ∈ image (iso false false false (-↑i, -↑j)) B  ⊢ 0 ≤ x ∧ x < 8 ∧ 0 ≤ y ∧ y < 8
  · rw [mem_iso, if_neg (by simp)] at m; have := e _ _ m; have := b _ _ m; /-> m : (x - (-↑i, -↑j).1, y - (-↑i, -↑j).2) ∈ B;  this✝ : ↑i ≤ x - (-↑i, -↑j).1 ∧ ↑j ≤ y - (-↑i, -↑j).2;  this : 0 ≤ x - (-↑i, -↑j).1 ∧ x - (-↑i, -↑j).1 < 8 ∧ 0 ≤ y - (-↑i, -↑j).2 ∧ y - (-↑i, -↑j).2 < 8 -/ omega
  --> ⊢ pw 256 2 B / (256 ^ i * 2 ^ j) = pw 256 2 (image (iso false false false (-↑i, -↑j)) B) ∧ pw 1 16 B / (1 ^ i * 16 ^ j) = pw 1 16 (image (iso false false false (-↑i, -↑j)) B)
  have p (a b) := @pw_shift (B.image (iso false false false (-i, -j))) B a b i j
    (fun x y m => by rw [mem_iso, if_neg (by simp)] at m; have := e _ _ m; omega) (conf_ext (by simp [-mem_image, mem_iso]))
  --> p : ∀ (a b : ℕ), pw a b B = a ^ i * b ^ j * pw a b (image (iso false false false (-↑i, -↑j)) B)
  simp [p]

theorem Small.left (h : Small A u t) : Small A (if u % 256 = 0 then u / 256 else u) t := by
  split_ifs with e
  swap; /-> e : ¬u % 256 = 0  ⊢ Small A u t -/ exact h
  --> e : u % 256 = 0  ⊢ Small A (u / 256) t
  obtain ⟨B, h, b, rfl, rfl⟩ := h
  --> B : Conf;  h : Same B A;  b : Box B 0 8 0 8;  e : pw 256 2 B % 256 = 0
  --> ⊢ Small A (pw 256 2 B / 256) (pw 1 16 B)
  simpa using small_shift h b 1 0 fun x y m => by
    --> x y : ℤ;  m : (x, y) ∈ B  ⊢ ↑1 ≤ x ∧ ↑0 ≤ y
    have := b x y m
    --> this : 0 ≤ x ∧ x < 8 ∧ 0 ≤ y ∧ y < 8
    have c := @bit_seg B 0 0 y.toNat 8 (by omega)
    --> c : bit (seg 8 B 0 0) y.toNat = ind B (0, 0 + ↑y.toNat)
    have d := @code_byte B 0 0 0 8 (by simp)
    --> d : code 8 8 B 0 0 / 2 ^ (8 * 0) % 256 = seg 8 B (0 + ↑0) 0
    simp [← b.pw.lo, e] at d
    --> d : 0 = seg 8 B 0 0
    simp [← d, ind, this] at c
    --> c : (0, y) ∉ B
    grind

theorem Small.down (h : Small A u t) : Small A (if t % 16 = 0 then u / 2 else u) (if t % 16 = 0 then t / 16 else t) := by
  split_ifs with e
  swap; /-> e : ¬t % 16 = 0  ⊢ Small A u t -/ exact h
  --> e : t % 16 = 0  ⊢ Small A (u / 2) (t / 16)
  obtain ⟨B, h, b, rfl, rfl⟩ := h
  --> B : Conf;  h : Same B A;  b : Box B 0 8 0 8;  e : pw 1 16 B % 16 = 0
  --> ⊢ Small A (pw 256 2 B / 2) (pw 1 16 B / 16)
  rw [pw, sum_nat_mod, sum_congr rfl (g := fun z => if z.2 = 0 then 1 else 0), ← card_filter, Nat.mod_eq_of_lt, card_filter_eq_zero_iff] at e
  --> e : ∀ x ∈ B, ¬x.2 = 0
  · simpa using small_shift h b 0 1 (by grind [Box])
  --> e : #({i ∈ B | i.2 = 0}) % 16 = 0  ⊢ #({i ∈ B | i.2 = 0}) < 16
  · grw [show {z ∈ B | z.2 = 0} ⊆ Ico 0 8 ×ˢ {0} from fun (x, y) => by grind [Box]]; /-> ⊢ #(Ico 0 8 ×ˢ {0}) < 16 -/ simp
  --> e : (∑ i ∈ B, 1 ^ i.1.toNat * 16 ^ i.2.toNat % 16) % 16 = 0
  --> ⊢ ∀ x ∈ B, 1 ^ x.1.toNat * 16 ^ x.2.toNat % 16 = if x.2 = 0 then 1 else 0
  · intro z m
    --> z : Site;  m : z ∈ B  ⊢ 1 ^ z.1.toNat * 16 ^ z.2.toNat % 16 = if z.2 = 0 then 1 else 0
    have := b z.1 z.2 m
    --> this : 0 ≤ z.1 ∧ z.1 < 8 ∧ 0 ≤ z.2 ∧ z.2 < 8
    rcases c : z.2.toNat with _ | k <;> simp [pow_succ] <;> omega

theorem Board.quick (h : Board A lo hi top) {p} (hp : p = ind A (site (-1) (-1) s)) (e : quick lo hi top s p ≠ 0) :
    Small (flp A (site (-1) (-1) s)) (quick lo hi top s p)
      ((if s % 32 = 0 then 16 * top else top) + P2 (4 * (s % 32 - 1) % 64) * (1 - p % 2) - P2 (4 * (s % 32 - 1) % 64) * (p % 2)) := by
  simp only [quick_eq, ite_ne_left_iff] at e ⊢
  --> e : ¬(hi ≠ 0 ∨ 288 ≤ s ∨ 9 ≤ s % 32 ∨ s < 32 ∧ 72057594037927936 ≤ lo ∨ s % 32 = 0 ∧ 268435456 ≤ top) ∧ 0 ≠ (if s % 32 = 0 then 2 * if s < 32 then lo % 72057594037927936 * 256 else lo else if s < 32 then lo % 72057594037927936 * 256 else lo) + P2 ((8 * (s / 32 % 32 - 1) + (s % 32 - 1)) % 64) * (1 - p % 2) - P2 ((8 * (s / 32 % 32 - 1) + (s % 32 - 1)) % 64) * (p % 2)
  --> ⊢ Small (flp A (site (-1) (-1) s)) (if hi ≠ 0 ∨ 288 ≤ s ∨ 9 ≤ s % 32 ∨ s < 32 ∧ 72057594037927936 ≤ lo ∨ s % 32 = 0 ∧ 268435456 ≤ top then 0 else (if s % 32 = 0 then 2 * if s < 32 then lo % 72057594037927936 * 256 else lo else if s < 32 then lo % 72057594037927936 * 256 else lo) + P2 ((8 * (s / 32 % 32 - 1) + (s % 32 - 1)) % 64) * (1 - p % 2) - P2 ((8 * (s / 32 % 32 - 1) + (s % 32 - 1)) % 64) * (p % 2)) …
  replace e := e.1
  --> e : ¬(hi ≠ 0 ∨ 288 ≤ s ∨ 9 ≤ s % 32 ∨ s < 32 ∧ 72057594037927936 ≤ lo ∨ s % 32 = 0 ∧ 268435456 ≤ top)
  have w := h.wide (by omega)
  --> w : ∀ (x y : ℤ), (x, y) ∈ A → x < 8
  have w7 (_ : s < 32) := @code_wide A 0 7 (by rw [← h.lo]; /-> x✝ : s < 32  ⊢ lo < 2 ^ (8 * 7) -/ omega)
  --> w7 : s < 32 → ∀ (u v : ℤ), (u, v) ∈ cut A 0 (0 + 8) 0 8 → u < 0 + ↑7
  have h7 (_ : s % 32 = 0) := h.high 7 (by omega)
  --> h7 : s % 32 = 0 → ∀ (x y : ℤ), (x, y) ∈ A → y < ↑7
  have b := h.box
  --> b : ∀ (x y : ℤ), (x, y) ∈ A → 0 ≤ x ∧ x < 15 ∧ 0 ≤ y ∧ y < 8
  have l : pw 256 2 A = lo := (Box.pw (A := A) fun x y m => by have := b x y m; have := w x y m; omega).lo.trans h.lo.symm
  let φ := iso false false false ((1 - s / 32 : ℕ), (1 - s % 32 : ℕ))
  refine ⟨image φ _, same_iso _ _ _, fun x y m => ?_, ?_⟩
  --> x y : ℤ;  m : (x, y) ∈ image φ (flp A (site (-1) (-1) s))  ⊢ 0 ≤ x ∧ x < 8 ∧ 0 ≤ y ∧ y < 8
  · simp only [φ, mem_iso, mem_flp, site] at m
    --> m : (if false = true then (y - ↑(1 - s / 32), x - ↑(1 - s % 32)) else (x - ↑(1 - s / 32), y - ↑(1 - s % 32))) ∈ A ↔ (if false = true then (y - ↑(1 - s / 32), x - ↑(1 - s % 32)) else (x - ↑(1 - s / 32), y - ↑(1 - s % 32))) ≠ (-1 + ↑(s / 32), -1 + ↑(s % 32))
    obtain m | m := or_iff_not_imp_right.2 m.2
    --> m : (if false = true then (y - ↑(1 - s / 32), x - ↑(1 - s % 32)) else (x - ↑(1 - s / 32), y - ↑(1 - s % 32))) ∈ A
    · have := b _ _ m; have := w _ _ m; have := (h7 · _ _ m); have := (w7 · _ _ (mem_cut.2 ⟨m, by omega⟩)); /-> this✝² : 0 ≤ x - ↑(1 - s / 32) ∧ x - ↑(1 - s / 32) < 15 ∧ 0 ≤ y - ↑(1 - s % 32) ∧ y - ↑(1 - s % 32) < 8;  this✝¹ : x - ↑(1 - s / 32) < 8;  this✝ : s % 32 = 0 → y - ↑(1 - s % 32) < ↑7;  this : s < 32 → x - ↑(1 - s / 32) < 0 + ↑7 -/ omega
    --> m : … = (-1 + ↑(s / 32), -1 + ↑(s % 32))
    · simp at m; /-> m : x - ↑(1 - s / 32) = -1 + ↑s / 32 ∧ y - ↑(1 - s % 32) = -1 + ↑s % 32 -/ omega
  --> ⊢ … = pw 256 2 (image φ (flp A (site (-1) (-1) s))) ∧ … - … = pw 1 16 (image φ (flp A (site (-1) (-1) s)))
  have c (a c) : pw a c (image φ (flp A (site (-1) (-1) s))) = a ^ (1 - s / 32) * c ^ (1 - s % 32) * pw a c A +
      a ^ (s / 32 - 1) * c ^ (s % 32 - 1) * (1 - p % 2) - a ^ (s / 32 - 1) * c ^ (s % 32 - 1) * (p % 2) := by
    rw [← pw_shift (A := A) _ _ _ _ (fun x y m => by simp [b x y m]) rfl, pw, pw, sum_image (iso_inj _ _ _ _).injOn, sum_image (iso_inj _ _ _ _).injOn, sum_flp, hp]
    congr 5 <;> simp [iso, site] <;> omega
  rw [if_neg e, c, c, l, ← h.top, show (_ + _) % 64 = 8 * (s / 32 - 1) + (s % 32 - 1) by omega, Nat.mod_eq_of_lt (b := 64) (by omega)]
  simp only [P2_eq, pow_add, pow_mul, Nat.reducePow, one_pow, one_mul, show 1 - s / 32 = if s < 32 then 1 else 0 by split_ifs <;> omega,
    show 1 - s % 32 = if s % 32 = 0 then 1 else 0 by split_ifs <;> omega]
  clear * - e
  split_ifs <;> omega

theorem Board.next (b : Board A lo hi top) (α) (hs : s / 32 < 17 ∧ s % 32 < 10) : (@next α lo hi top s (ind A (site (-1) (-1) s)) = fun _ z => z) ∨
    ∃ B l h u, Same B (flp A (site (-1) (-1) s)) ∧ Board B l h u ∧ @next α lo hi top s (ind A (site (-1) (-1) s)) = fun F _ => F l h u := by
  unfold CP.next
  extract_lets u0 rb t0 u1 u2 u3 t1 u4 t2 g l h u
  --> u0 rb t0 u1 u2 u3 t1 u4 t2 g l h u : ℕ
  --> ⊢ ((fun F z => if h < 72057594037927936 ∧ (g = 521 ∨ g / 16 % 2 = 0 ∧ g / 1024 % 8 = 0 ∧ g < 16384) then F l h u else z) = fun x z => z) ∨ ∃ B l_1 h_1 u_1, Same B (flp A (site (-1) (-1) s)) ∧ Board B l_1 h_1 u_1 ∧ (fun F z => if h < 72057594037927936 ∧ (g = 521 ∨ g / 16 % 2 = 0 ∧ g / 1024 % 8 = 0 ∧ g < 16384) then F l h u else z) = fun F x => F l_1 h_1 u_1
  by_cases c : u4 % 256 ≠ 0 ∧ t2 % 16 ≠ 0
  --> c : u4 % 256 ≠ 0 ∧ t2 % 16 ≠ 0
  · obtain ⟨B, s, e, hu, ht⟩ : Small _ u4 t2 := (b.quick rfl fun e : u0 = 0 => by simp [u4, u3, u2, u1, e] at c).left.left.down.down
    --> hs : s✝ / 32 < 17 ∧ s✝ % 32 < 10;  B : Conf;  s : Same B (flp A (site (-1) (-1) s✝))
    --> e : Box B 0 8 0 8;  hu : u4 = pw 256 2 B;  ht : t2 = pw 1 16 B
    --> ⊢ … ∨ ∃ B l_1 h_1 u_1, Same B (flp A (site (-1) (-1) s✝)) ∧ …
    refine .inr ⟨B, _, _, _, s, e.pw, ?_⟩
    --> ⊢ … = fun F x => F (pw 256 2 B) 0 (pw 1 16 B)
    simp only [g, l, h, u, if_pos c]; /-> ⊢ (fun F z => if 0 < 72057594037927936 ∧ (True ∨ True ∧ True ∧ 521 < 16384) then F u4 0 t2 else z) = … -/ simp [hu, ht]
  --> c : ¬(u4 % 256 ≠ 0 ∧ t2 % 16 ≠ 0)
  simp only [u, l, h, if_neg c]
  clear * - b hs; clear_value g
  split_ifs with c
  swap; /-> c : ¬(CP.place g 1 lo hi s (ind A (site (-1) (-1) s)) < 72057594037927936 ∧ (g = 521 ∨ g / 16 % 2 = 0 ∧ g / 1024 % 8 = 0 ∧ g < 16384))  ⊢ ((fun F z => z) = fun F z => z) ∨ ∃ B l h u, Same B (flp A (site (-1) (-1) s)) ∧ Board B l h u ∧ (fun F z => z) = fun F x => F l h u -/ exact .inl rfl
  --> c : CP.place g 1 lo hi s (ind A (site (-1) (-1) s)) < 72057594037927936 ∧ (g = 521 ∨ g / 16 % 2 = 0 ∧ g / 1024 % 8 = 0 ∧ g < 16384)
  --> ⊢ (long)
  have p (e) := b.place (g := g) (e := e) (by omega) (by omega) hs
  --> p : ∀ e < 2, CP.place g e lo hi s (ind A (site (-1) (-1) s)) = ∑ z ∈ image (isog g) (flp A (site (-1) (-1) s)), pl e z
  --> ⊢ (long)
  rw [p 1 one_lt_two] at c
  --> c : ∑ z ∈ image (isog g) (flp A (site (-1) (-1) s)), pl 1 z < 72057594037927936 ∧ …  ⊢ (long)
  exact .inr ⟨_, _, _, _, by simpa [isog, show g / 2048 % 2 = 0 ∧ g / 4096 % 2 = 0 by omega] using same_iso _ _ _, board_pl c.1, by simp [p]⟩

end CP
end
end

section -- A.Block


open Finset Problem
noncomputable section
set_option maxHeartbeats 200000
seal Nat.add Nat.sub Nat.mul
namespace CP
/-! Sums over windows, and classes, as the fast walker computes them. -/

def Is (φ : ℕ → ℕ) (v : ℕ) (A : Conf) : Prop := v = B%48 + tot φ A

def ladder (c : ℕ) (a b : ℕ → ℕ) (P : ℕ → Prop) [DecidablePred P] : ℕ → ℕ
  | 0 => a 0 + c
  | .succ k => if P (k + 1) then ladder c a b P k else ladder c a b P k + a (k + 1) - b (k + 1)

def grow (T U : ℕ → ℕ) (c w s : ℕ) := ladder c (fun k => T (s / 2 ^ (5 * k) % B%25)) (fun k => U (s / 2 ^ (5 * k) % B%20)) (w ≤ ·) 3
def strip (w r h : ℕ) := ∑ j ∈ range 8, w / 2 ^ (8 * j + r) % 2 ^ h * 2 ^ (5 * j)
def wclass (l : ℕ) := if l < B%40 then 1 else if l < B%48 then 2 else if l < B%56 then 3 else 4
def gblock (T U c) (l top : ℕ) :=
  ladder 0 (fun k => grow T T c (wclass l) (strip l k 5)) (fun k => grow T U c (wclass l) (strip l k 4)) (fun k => top < 16 ^ (k + 4)) 3

variable {A B : Conf} {x y : ℤ} {lo hi top c i j : ℕ} {φ T U V : ℕ → ℕ}

theorem Val.ladder {g} (h : Val g) (l : ∀ a b, |g a b| < B%43) {a b : ℕ → ℕ} {P : ℕ → Prop} [DecidablePred P]
    (e : ∀ k < 4, a k + c = B%48 + g (x + k) (x + k + 5) ∧ b k + c = B%48 + g (x + k) (x + k + 4) ∧
      (P k → g x (x + k + 5) = g x (x + k + 4))) : ladder c a b P 3 = B%48 + g x (x + 8) := by
  suffices ∀ k < 4, CP.ladder c a b P k = B%48 + g x (x + k + 5) by simpa [add_assoc] using this 3
  intro k hk
  --> k : ℕ;  hk : k < 4
  obtain ⟨u, v, w⟩ := e k hk
  --> u : ↑(a k) + ↑c = 281474976710656 + g (x + ↑k) (x + ↑k + 5)
  --> v : ↑(b k) + ↑c = 281474976710656 + g (x + ↑k) (x + ↑k + 4)
  --> w : P k → g x (x + ↑k + 5) = g x (x + ↑k + 4)
  induction k with
  --> hk : 0 < 4;  u : ↑(a 0) + ↑c = 281474976710656 + g (x + ↑0) (x + ↑0 + 5)
  --> v : ↑(b 0) + ↑c = 281474976710656 + g (x + ↑0) (x + ↑0 + 4)
  --> w : P 0 → g x (x + ↑0 + 5) = g x (x + ↑0 + 4)
  --> ⊢ ↑(CP.ladder c a b P 0) = 281474976710656 + g x (x + ↑0 + 5)
  | zero => simpa [CP.ladder] using u
  | succ k ih =>
    --> ih : k < 4 → ↑(a k) + ↑c = 281474976710656 + g (x + ↑k) (x + ↑k + 5) → ↑(b k) + ↑c = 281474976710656 + g (x + ↑k) (x + ↑k + 4) → (P k → g x (x + ↑k + 5) = g x (x + ↑k + 4)) → ↑(CP.ladder c a b P k) = 281474976710656 + g x (x + ↑k + 5)
    --> hk : k + 1 < 4;  u : ↑(a (k + 1)) + ↑c = 281474976710656 + g (x + ↑(k + 1)) (x + ↑(k + 1) + 5)
    --> v : ↑(b (k + 1)) + ↑c = 281474976710656 + g (x + ↑(k + 1)) (x + ↑(k + 1) + 4)
    --> w : P (k + 1) → g x (x + ↑(k + 1) + 5) = g x (x + ↑(k + 1) + 4)
    --> ⊢ ↑(CP.ladder c a b P (k + 1)) = 281474976710656 + g x (x + ↑(k + 1) + 5)
    have e := e k (by omega)
    --> e : ↑(a k) + ↑c = 281474976710656 + g (x + ↑k) (x + ↑k + 5) ∧ ↑(b k) + ↑c = 281474976710656 + g (x + ↑k) (x + ↑k + 4) ∧ (P k → g x (x + ↑k + 5) = g x (x + ↑k + 4))
    have := ih (by omega) e.1 e.2.1 e.2.2
    --> this : ↑(CP.ladder c a b P k) = 281474976710656 + g x (x + ↑k + 5)
    rw [show x + k + 5 = x + ↑(k + 1) + 4 by omega] at this
    --> this : ↑(CP.ladder c a b P k) = 281474976710656 + g x (x + ↑(k + 1) + 4)
    have := h.split x (x + ↑(k + 1)) (x + ↑(k + 1) + 4) (x + ↑(k + 1) + 5)
    --> this : g x (x + ↑(k + 1) + 5) = g x (x + ↑(k + 1) + 4) + g (x + ↑(k + 1)) (x + ↑(k + 1) + 5) - g (x + ↑(k + 1)) (x + ↑(k + 1) + 4)
    have := abs_lt.1 (l x (x + ↑(k + 1) + 5))
    --> this : -8796093022208 < g x (x + ↑(k + 1) + 5) ∧ g x (x + ↑(k + 1) + 5) < 8796093022208
    rw [CP.ladder]
    --> ⊢ ↑(if P (k + 1) then CP.ladder c a b P k else CP.ladder c a b P k + a (k + 1) - b (k + 1)) = …
    split_ifs with p
    --> p : P (k + 1)  ⊢ ↑(CP.ladder c a b P k) = 281474976710656 + g x (x + ↑(k + 1) + 5)
    · rwa [w p]
    --> p : ¬P (k + 1)
    --> ⊢ ↑(CP.ladder c a b P k + a (k + 1) - b (k + 1)) = 281474976710656 + g x (x + ↑(k + 1) + 5)
    · omega

theorem code_pad {K w} (h : i ≤ w) : code K i A x y = code K w (cut A x (x + i) y (y + K)) x y := by
  obtain ⟨j, rfl⟩ := Nat.exists_eq_add_of_le h
  --> j : ℕ;  h : i ≤ i + j  ⊢ code K i A x y = code K (i + j) (cut A x (x + ↑i) y (y + ↑K)) x y
  rw [code_add, code_zero (w := j) (by grind), zero_mul, add_zero]; /-> ⊢ code K i A x y = code K i (cut A x (x + ↑i) y (y + ↑K)) x y -/ ccg

theorem strip_code (h : i + j ≤ 8) (e : j ≤ 5) : strip (code 8 8 A x y) i j = code 5 8 (cut A x (x + 8) (y + i) (y + i + j)) x (y + i) := by
  rw [code_sum (K := 5)]
  --> ⊢ strip (code 8 8 A x y) i j = ∑ j_1 ∈ range 8, seg 5 … (x + ↑j_1) (y + ↑i) * 2 ^ (5 * j_1)
  refine sum_congr rfl fun k hk => congr_arg (· * _) ?_
  --> k : ℕ;  hk : k ∈ range 8
  --> ⊢ code 8 8 A x y / 2 ^ (8 * k + i) % 2 ^ j = seg 5 (cut A x (x + 8) (y + ↑i) (y + ↑i + ↑j)) (x + ↑k) (y + ↑i)
  rw [code_field (mem_range.1 hk) h]
  --> ⊢ seg j A (x + ↑k) (y + ↑i) = seg 5 (cut A x (x + 8) (y + ↑i) (y + ↑i + ↑j)) (x + ↑k) (y + ↑i)
  exact bit_ext (by simp only [seg, testBit_bits]; /-> ⊢ ∀ (k_1 : ℕ), k_1 < j ∧ (x + ↑k, y + ↑i + ↑k_1) ∈ A ↔ k_1 < 5 ∧ (x + ↑k, y + ↑i + ↑k_1) ∈ cut A x (x + 8) (y + ↑i) (y + ↑i + ↑j) -/ grind)

theorem Win.cut {b} (h : Win φ T b) (n : #A ≤ 112) (a b c d) : |tot φ (cut A a b c d)| < B%43 :=
  tot_bound (fun p e => (h.lt p e).1) ((card_filter_le _ _).trans n)

theorem Win.grow {b w} (h : Win φ T b) (n : #A ≤ 112) (e : ∀ p < B%25, U p + c + b = T p + B%48 ∧ V p + c + b = T p + B%48)
    (hw : ∀ u v, (u, v) ∈ A → u < x + (w : ℕ) + 4) : grow U V c w (code 5 8 A x y) = B%48 + tot φ (CP.cut A x (x + 8) y (y + 5)) := by
  refine (val_x φ A y (y + 5)).ladder (fun _ _ => h.cut n ..) fun k hk => ?_
  --> k : ℕ;  hk : k < 4
  --> ⊢ ↑(U (code 5 8 A x y / 2 ^ (5 * k) % 33554432)) + ↑c = 281474976710656 + tot φ (CP.cut A (x + ↑k) (x + ↑k + 5) y (y + 5)) ∧ ↑(V (code 5 8 A x y / 2 ^ (5 * k) % 1048576)) + ↑c = 281474976710656 + tot φ (CP.cut A (x + ↑k) (x + ↑k + 4) y (y + 5)) ∧ (w ≤ k → tot φ (CP.cut A x (x + ↑k + 5) y (y + 5)) = tot φ (CP.cut A x (x + ↑k + 4) y (y + 5)))
  have a : code 5 8 A x y / 2 ^ (5 * k) % B%25 = code 5 5 A (x + k) y := by rw [code_div, ← code_mod (i := 5) (w := 8 - k) (by omega)]; /-> ⊢ code 5 (8 - k) A (x + ↑k) y % 33554432 = code 5 (8 - k) A (x + ↑k) y % 2 ^ (5 * 5) -/ simp
  rw [← Nat.mod_mod_of_dvd _ (show B%20 ∣ B%25 by simp), a, cropx_zero]
  --> ⊢ ↑(U (code 5 5 A (x + ↑k) y)) + ↑c = … ∧ ↑(V (code 5 5 … (x + ↑k) y)) + ↑c = 281474976710656 + tot φ (CP.cut A (x + ↑k) (x + ↑k + 4) y (y + 5)) ∧ …
  have f (A) := e (code 5 5 A (x + k) y) code25
  --> f : ∀ (A : Conf), U (code 5 5 A (x + ↑k) y) + c + b = T (code 5 5 A (x + ↑k) y) + 281474976710656 ∧ V (code 5 5 A (x + ↑k) y) + c + b = T (code 5 5 A (x + ↑k) y) + 281474976710656
  zify at f
  --> f : ∀ (A : Conf), ↑(U (code 5 5 A (x + ↑k) y)) + ↑c + ↑b = ↑(T (code 5 5 A (x + ↑k) y)) + 281474976710656 ∧ ↑(V (code 5 5 A (x + ↑k) y)) + ↑c + ↑b = ↑(T (code 5 5 A (x + ↑k) y)) + 281474976710656
  simp only [h.eq] at f
  --> f : ∀ (A : Conf), … = ↑b + tot φ (CP.cut A (x + ↑k) (x + ↑k + 5) y (y + 5)) + 281474976710656 ∧ … = ↑b + tot φ (CP.cut A (x + ↑k) (x + ↑k + 5) y (y + 5)) + 281474976710656
  have := f A; replace f := f (CP.cut A (x + k) (x + k + 4) y (y + 5))
  --> this : ↑(U (code 5 5 A (x + ↑k) y)) + ↑c + ↑b = ↑b + tot φ (CP.cut A (x + ↑k) (x + ↑k + 5) y (y + 5)) + 281474976710656 ∧ ↑(V (code 5 5 A (x + ↑k) y)) + ↑c + ↑b = ↑b + tot φ (CP.cut A (x + ↑k) (x + ↑k + 5) y (y + 5)) + 281474976710656
  --> f : ↑(U (code 5 5 (CP.cut A (x + ↑k) (x + ↑k + 4) y (y + 5)) (x + ↑k) y)) + ↑c + ↑b = ↑b + tot φ (CP.cut (CP.cut A (x + ↑k) (x + ↑k + 4) y (y + 5)) (x + ↑k) (x + ↑k + 5) y (y + 5)) + 281474976710656 ∧ ↑(V (code 5 5 (CP.cut A (x + ↑k) (x + ↑k + 4) y (y + 5)) (x + ↑k) y)) + ↑c + ↑b = ↑b + tot φ (CP.cut (CP.cut A (x + ↑k) (x + ↑k + 4) y (y + 5)) (x + ↑k) (x + ↑k + 5) y (y + 5)) + 281474976710656
  simp [cut_cut] at f
  --> f : … = ↑b + tot φ … + 281474976710656 ∧ … = ↑b + tot φ … + 281474976710656
  refine ⟨by omega, by omega, fun _ => congr_arg _ (conf_ext ?_)⟩
  --> x✝ : w ≤ k
  --> ⊢ ∀ (x_1 y_1 : ℤ), (x_1, y_1) ∈ CP.cut A x (x + ↑k + 5) y (y + 5) ↔ (x_1, y_1) ∈ CP.cut A x (x + ↑k + 4) y (y + 5)
  clear e a f this; grind

theorem Win.block {b} (h : Win φ T b) (n : #A ≤ 112) (e : ∀ p < B%25, U p + c + b = T p + B%48 ∧ V p + c + b = T p + B%48)
    (ht : ∀ k : ℕ, top < 16 ^ k → ∀ x y, (x, y) ∈ A → y < k) : gblock U V c (code 8 8 A x 0) top = B%48 + tot φ (CP.cut A x (x + 8) 0 (0 + 8)) := by
  refine (val_y φ A x (x + 8)).ladder (fun _ _ => h.cut n ..) fun k hk => ?_
  --> k : ℕ;  hk : k < 4
  --> ⊢ ↑(CP.grow U U c (wclass (code 8 8 A x 0)) (strip (code 8 8 A x 0) k 5)) + ↑0 = 281474976710656 + tot φ (CP.cut A x (x + 8) (0 + ↑k) (0 + ↑k + 5)) ∧ ↑(CP.grow U V c (wclass (code 8 8 A x 0)) (strip (code 8 8 A x 0) k 4)) + ↑0 = 281474976710656 + tot φ (CP.cut A x (x + 8) (0 + ↑k) (0 + ↑k + 4)) ∧ (top < 16 ^ (k + 4) → tot φ (CP.cut A x (x + 8) 0 (0 + ↑k + 5)) = tot φ (CP.cut A x (x + 8) 0 (0 + ↑k + 4)))
  have a {V} (e y d) (hd : 0 ≤ y ∧ d ≤ 8) := h.grow (c := c) (U := U) (V := V) (A := CP.cut A x (x + 8) y d) (x := x) (y := y) (w := wclass (code 8 8 A x 0))
    ((card_filter_le _ _).trans n) e fun u v m => (@code_wide A x (wclass (code 8 8 A x 0) + 4)
      (by unfold wclass; split_ifs <;> simp [*, code64]) u v (by clear * - m hd; grind)).trans_eq (by omega)
  --> a : ∀ {V : ℕ → ℕ}, (∀ p < 33554432, U p + c + b = T p + 281474976710656 ∧ V p + c + b = T p + 281474976710656) → ∀ (y d : ℤ), 0 ≤ y ∧ d ≤ 8 → ↑(CP.grow U V c (wclass (code 8 8 A x 0)) (code 5 8 (CP.cut A x (x + 8) y d) x y)) = 281474976710656 + tot φ (CP.cut (CP.cut A x (x + 8) y d) x (x + 8) y (y + 5))
  rw [strip_code (by omega) le_rfl, strip_code (by omega) (by simp), a (fun p h => ⟨(e p h).1, (e p h).1⟩) _ _ (by omega), a e _ _ (by omega)]
  --> ⊢ 281474976710656 + tot φ (CP.cut (CP.cut A x (x + 8) (0 + ↑k) (0 + ↑k + ↑5)) x (x + 8) (0 + ↑k) (0 + ↑k + 5)) + ↑0 = … ∧ 281474976710656 + tot φ (CP.cut (CP.cut A x (x + 8) (0 + ↑k) (0 + ↑k + ↑4)) x (x + 8) (0 + ↑k) (0 + ↑k + 5)) + ↑0 = … ∧ …
  refine ⟨by simp [cut_cut], by simp [cut_cut], fun p => congr_arg _ (conf_ext fun u v => ?_)⟩
  --> p : top < 16 ^ (k + 4);  u v : ℤ
  --> ⊢ (u, v) ∈ CP.cut A x (x + 8) 0 (0 + ↑k + 5) ↔ (u, v) ∈ CP.cut A x (x + 8) 0 (0 + ↑k + 4)
  have := ht _ p u v
  --> this : (u, v) ∈ A → v < ↑(k + 4)
  clear * - this; grind

theorem Win.val {b} (h : Win φ T b) (n : #A ≤ 112) (e : ∀ p < B%25, U p + c + b = T p + B%48 ∧ V p + c + b = T p + B%48) (r : Board A lo hi top)
    {f : ℕ → ℕ → ℕ} (hf : ∀ l < B%64, f l top = gblock U V c l top) :
    let v := f lo top + f (lo / B%32 + hi % B%32 * B%32) top - f (lo / B%32) top
    Is φ (if hi = 0 then f lo top else if hi < B%32 then v else v + f hi top - f (hi % B%32) top) A := by
  have a (B) (s : B ⊆ A) (x l) (hl : l = code 8 8 B x 0) : f l top = B%48 + tot φ (CP.cut B x (x + 8) 0 8) := by
    rw [hl, hf _ code64, h.block ((card_le_card s).trans n) e fun k p x y m => r.high k p x y (s m), zero_add]
  have l : lo / B%32 = code 8 4 A 4 0 := by simpa [r.lo] using @code_div A 0 0 8 8 4
  have m : hi % B%32 = code 8 4 A 8 0 := by simpa [r.hi] using @code_mod A 8 0 8 8 4
  have a1 := a A subset_rfl _ _ r.lo
  --> a1 : ↑(f lo top) = 281474976710656 + tot φ (CP.cut A 0 (0 + 8) 0 8)
  have a2 := a A subset_rfl _ _ r.hi
  --> a2 : ↑(f hi top) = 281474976710656 + tot φ (CP.cut A 8 (8 + 8) 0 8)
  have a3 := a (CP.cut ..) (filter_subset _ _) _ _ (l.trans (code_pad (by simp)))
  --> a3 : ↑(f (lo / 4294967296) top) = 281474976710656 + tot φ (CP.cut (CP.cut A 4 (4 + ↑4) 0 (0 + ↑8)) 4 (4 + 8) 0 8)
  have a4 := a (CP.cut ..) (filter_subset _ _) _ _ (m.trans (code_pad (by simp)))
  --> a4 : ↑(f (hi % 4294967296) top) = 281474976710656 + tot φ (CP.cut (CP.cut A 8 (8 + ↑4) 0 (0 + ↑8)) 8 (8 + 8) 0 8)
  have a5 := a A subset_rfl 4 (lo / B%32 + hi % B%32 * B%32) (by simpa [l, m] using (code_add 8 4 4 A 4 0).symm)
  --> a5 : ↑(f (lo / 4294967296 + hi % 4294967296 * 4294967296) top) = 281474976710656 + tot φ (CP.cut A 4 (4 + 8) 0 8)
  have w (k : ℕ) (e : hi < 2 ^ (8 * k)) : tot φ A = tot φ (CP.cut A 0 (8 + k) 0 8) := congr_arg _ <| conf_ext fun x y => by
    --> k : ℕ;  e : hi < 2 ^ (8 * k);  x y : ℤ  ⊢ (x, y) ∈ A ↔ (x, y) ∈ CP.cut A 0 (8 + ↑k) 0 8
    have a := code_wide k (r.hi.symm.trans_lt e) x y; have b := r.box x y; clear * - a b; /-> a : (x, y) ∈ CP.cut A 8 (8 + 8) 0 8 → x < 8 + ↑k;  b : (x, y) ∈ A → 0 ≤ x ∧ x < 15 ∧ 0 ≤ y ∧ y < 8 -/ grind
  have w0 := w 0; have w4 := w 4; have w8 := w 8 (r.hi.trans_lt code_lt)
  --> w0 : hi < 2 ^ (8 * 0) → tot φ A = tot φ (CP.cut A 0 (8 + ↑0) 0 8)
  --> w4 : hi < 2 ^ (8 * 4) → tot φ A = tot φ (CP.cut A 0 (8 + ↑4) 0 8)
  --> w8 : tot φ A = tot φ (CP.cut A 0 (8 + ↑8) 0 8)
  simp [cut_cut] at a1 a2 a3 a4 a5 w0 w4 w8
  --> a2 : ↑(f hi top) = 281474976710656 + tot φ (CP.cut A 8 16 0 8)
  --> a5 : ↑(f (lo / 4294967296 + hi % 4294967296 * 4294967296) top) = 281474976710656 + tot φ (CP.cut A 4 12 0 8)
  --> w4 : hi < 4294967296 → tot φ A = tot φ (CP.cut A 0 12 0 8);  w8 : tot φ A = tot φ (CP.cut A 0 16 0 8)
  --> a1 : ↑(f lo top) = 281474976710656 + tot φ (CP.cut A 0 8 0 8)
  --> a3 : ↑(f (lo / 4294967296) top) = 281474976710656 + tot φ (CP.cut A 4 8 0 8)
  --> a4 : ↑(f (hi % 4294967296) top) = 281474976710656 + tot φ (CP.cut A 8 12 0 8)
  --> w0 : hi = 0 → tot φ A = tot φ (CP.cut A 0 8 0 8)
  have := (val_x φ A 0 8).split 0 4 8 12
  --> this : tot φ (CP.cut A 0 12 0 8) = tot φ (CP.cut A 0 8 0 8) + tot φ (CP.cut A 4 12 0 8) - tot φ (CP.cut A 4 8 0 8)
  have := (val_x φ A 0 8).split 0 8 12 16
  --> this : tot φ (CP.cut A 0 16 0 8) = tot φ (CP.cut A 0 12 0 8) + tot φ (CP.cut A 8 16 0 8) - tot φ (CP.cut A 8 12 0 8)
  have := abs_lt.1 (h.cut n 0 12 0 8)
  --> this : -8796093022208 < tot φ (CP.cut A 0 12 0 8) ∧ tot φ (CP.cut A 0 12 0 8) < 8796093022208
  have := abs_lt.1 (h.cut n 0 16 0 8)
  --> this : -8796093022208 < tot φ (CP.cut A 0 16 0 8) ∧ tot φ (CP.cut A 0 16 0 8) < 8796093022208
  simp only [Is]; /-> ⊢ ↑(if hi = 0 then f lo top else if hi < 4294967296 then … else f lo top + f (lo / 4294967296 + hi % 4294967296 * 4294967296) top - f (lo / 4294967296) top + f hi top - f (hi % 4294967296) top) = 281474976710656 + tot φ A -/ split_ifs <;> omega

theorem bterm_val (y n l h u) : bterm y n l h u = ratio y (level (valE l h u) n (bgain n l h u)) := by
  simp only [bterm_eq, bgain_eq]
  congr 2
  refine ite_eq_left_iff.2 fun e => ?_
  --> e : ¬(h ≠ 0 ∨ 16777216 ≤ u)  ⊢ (long)
  simp only [valE_eq, blockE_eq, show h = 0 ∧ u < B%24 ∧ u < B%28 by omega, if_true]
  by_cases c : u < B%20 <;> simp only [c, if_true, if_false]

theorem Board.triple (h : Board A lo hi top) (e : j < 17) : triple lo hi j = code 8 3 A (-2 + j) 0 := by
  have b := h.box
  --> b : ∀ (x y : ℤ), (x, y) ∈ A → 0 ≤ x ∧ x < 15 ∧ 0 ≤ y ∧ y < 8
  rw [← code_mod (w := 2 + (8 + (8 + 1)) - j) (by omega), ← code_div, code_add, code_add, code_add,
    code_zero (w := 2) (by grind), code_zero (w := 1) (by grind)]
  --> ⊢ CP.triple lo hi j = (0 + (code 8 8 A (-2 + ↑2) 0 + (code 8 8 A (-2 + ↑2 + ↑8) 0 + 0 * 2 ^ (8 * 8)) * 2 ^ (8 * 8)) * 2 ^ (8 * 2)) / 2 ^ (8 * j) % 2 ^ (8 * 3)
  have := h.lo.trans_lt code64; have := h.hi.trans_lt code64
  --> this✝ : lo < 18446744073709551616;  this : hi < 18446744073709551616
  simp [← h.lo, ← h.hi]
  --> ⊢ CP.triple lo hi j = (lo + hi * 18446744073709551616) * 65536 / 2 ^ (8 * j) % 16777216
  interval_cases j <;> simp [triple_eq] <;> omega

/-- The bits of `v` are the column of `A` from `(x, y)` upwards. -/
def Col (A : Conf) (x y : ℤ) (v : ℕ) : Prop := ∀ k, v.testBit k ↔ (x, y + k) ∈ A

theorem Col.conv (h : Col A x y c) {x' y'} (e : x' = x ∧ y' = y := by omega) : Col A x' y' c := by rwa [e.1, e.2]
theorem Col.div (h : Col A x y c) (i : ℕ) : Col A x (y + i) (c / 2 ^ i) := fun k => by
  --> ⊢ (c / 2 ^ i).testBit k = true ↔ (x, y + ↑i + ↑k) ∈ A
  rw [Nat.testBit_div_two_pow, h]; push_cast; ring_nf
theorem Col.mod (h : Col A x y c) (i : ℕ) : seg i A x y = c % 2 ^ i := bit_ext fun k => by simp [seg, h k]
theorem Col.mul (h : Col A x y c) (i : ℕ) (e : ∀ v, (x, v) ∈ A → y ≤ v) : Col A x (y - i) (2 ^ i * c) := fun k => by
  --> ⊢ (2 ^ i * c).testBit k = true ↔ (x, y - ↑i + ↑k) ∈ A
  rw [Nat.testBit_two_pow_mul, Bool.and_eq_true, h]
  --> ⊢ decide (k ≥ i) = true ∧ (x, y + ↑(k - i)) ∈ A ↔ (x, y - ↑i + ↑k) ∈ A
  by_cases c : i ≤ k
  --> h : Col A x y c✝;  c : i ≤ k
  · simp [c, show y + (k - i) = y - i + k by ring]
  --> h : Col A x y c✝;  c : ¬i ≤ k
  · grind

theorem Col.cls {u v w} (a : Col A x y u) (b : Col A (x + 1) y v) (c : Col A (x + 1 + 1) y w) {z : Site}
    (e : z.1 - 1 = x ∧ z.2 - 1 = y) : spat u v w = cls A z := by
  simp [spat_eq, CP.cls, e, code_succ, a.mod, b.mod, c.mod]; /-> ⊢ Cls (u % 8 + 8 * (v % 8) + 64 * (w % 8)) = Cls (u % 8 + (v % 8 + w % 8 * 8) * 8) -/ ring_nf

theorem Board.col (h : Board A lo hi top) (x) (i : ℕ) : Col A x (0 - i) (2 ^ i * seg 8 A x 0) :=
  .mul (fun k => by have := h.box x (0 + k); simp only [seg, testBit_bits]; grind) i fun _ m => (h.box _ _ m).2.2.1

def kk (v i : ℕ) : ℕ := (Half (2 * (v % 65536) + 8 * (v / 256 % 256) + i / 8 * 133120) + Half (2 * (v / 256 % 65536) + 8 * (v / 65536 % 256) + (i / 8 * 133120 + 1))) /
  2 ^ (8 * (i % 8)) % if i = 7 then 0 else 256

theorem digits_sum {f : ℕ → ℕ} (h : ∀ i, f i < 256) (n i : ℕ) :
    (∑ k ∈ range (n + i), f k * 2 ^ (8 * k)) / 2 ^ (8 * i) = ∑ k ∈ range n, f (k + i) * 2 ^ (8 * k) := by
  induction i generalizing n with
  --> ⊢ (∑ k ∈ range (n + 0), f k * 2 ^ (8 * k)) / 2 ^ (8 * 0) = ∑ k ∈ range n, f (k + 0) * 2 ^ (8 * k)
  | zero => simp
  | succ i ih =>
    --> ih : ∀ (n : ℕ), (∑ k ∈ range (n + i), f k * 2 ^ (8 * k)) / 2 ^ (8 * i) = ∑ k ∈ range n, f (k + i) * 2 ^ (8 * k)
    --> ⊢ (∑ k ∈ range (n + (i + 1)), f k * 2 ^ (8 * k)) / 2 ^ (8 * (i + 1)) = ∑ k ∈ range n, f (k + (i + 1)) * 2 ^ (8 * k)
    rw [mul_add_one, pow_add, ← Nat.div_div_eq_div_mul, add_comm i, ← add_assoc, ih, sum_range_succ']
    --> ⊢ (∑ k ∈ range n, f (k + 1 + i) * 2 ^ (8 * (k + 1)) + f (0 + i) * 2 ^ (8 * 0)) / 2 ^ 8 = ∑ k ∈ range n, f (k + (1 + i)) * 2 ^ (8 * k)
    have := h i
    --> this : f i < 256
    simp [mul_add_one, pow_add, ← mul_assoc, ← sum_mul, add_assoc]; /-> ⊢ ((∑ i_1 ∈ range n, f (i_1 + (1 + i)) * 2 ^ (8 * i_1)) * 256 + f i) / 256 = … -/ omega

variable [Ok]

theorem Board.kk (h : Board A lo hi top) (hj : j < 17) (e : i < 10) : kk (CP.triple lo hi j) i = cls A (site (-1) (-1) (32 * j + i)) := by
  let a (x) (k : ℕ) := 2 ^ 2 * seg 8 A x 0 / 2 ^ (8 * (i / 8) + k)
  have s (k : ℕ) : spat (a (-2 + j) k) (a (-2 + j + 1) k) (a (-2 + j + 1 + 1) k) = cls A (-1 + j, -1 + (8 * (i / 8) + k : ℕ)) :=
    ((h.col _ 2).div _).cls ((h.col _ 2).div _) ((h.col _ 2).div _) (by omega)
  have t (u v w) : spat u v w = half 0 (u % 8 + 8 * (v % 8)) + half 1 (v % 8 + 8 * (w % 8)) := by rw [spat_eq, Cls_eq]; /-> ⊢ half 0 ((u % 8 + 8 * (v % 8) + 64 * (w % 8)) % 64) + half 1 ((u % 8 + 8 * (v % 8) + 64 * (w % 8)) / 8) = … -/ congr 2 <;> omega
  have l (x) : seg 8 A x 0 < 256 := seg_lt ..
  have u (x e m) (he : e < 2 ∧ m = e + 2 * seg 8 A x 0 + 520 * seg 8 A (x + 1) 0 + i / 8 * 133120) :
      Half m = ∑ k ∈ range 8, half e (a x k % 8 + 8 * (a (x + 1) k % 8)) * 2 ^ (8 * k) := by
    have := l x; have := l (x + 1)
    --> this✝ : seg 8 A x 0 < 256;  this : seg 8 A (x + 1) 0 < 256
    simp [Half_eq, a, P2_eq, show m % 2 = e ∧ m % 520 / 2 = seg 8 A x 0 ∧ m / 520 % 256 = seg 8 A (x + 1) 0 ∧ m / 133120 = i / 8 by omega]
  have v := h.triple hj
  --> v : CP.triple lo hi j = code 8 3 A (-2 + ↑j) 0
  simp [code_succ] at v
  --> v : CP.triple lo hi j = seg 8 A (-2 + ↑j) 0 + (seg 8 A (-2 + ↑j + 1) 0 + seg 8 A (-2 + ↑j + 1 + 1) 0 * 256) * 256
  have := l (-2 + j); have := l (-2 + j + 1); have := l (-2 + j + 1 + 1)
  --> this✝¹ : seg 8 A (-2 + ↑j) 0 < 256;  this✝ : seg 8 A (-2 + ↑j + 1) 0 < 256
  --> this : seg 8 A (-2 + ↑j + 1 + 1) 0 < 256
  rw [CP.kk, u (-2 + j) 0 _ (by omega), u (-2 + j + 1) 1 _ (by omega), ← sum_add_distrib, site_at (by omega)]
  --> ⊢ ((∑ x ∈ range 8, (half 0 (a (-2 + ↑j) x % 8 + 8 * (a (-2 + ↑j + 1) x % 8)) * 2 ^ (8 * x) + half 1 (a (-2 + ↑j + 1) x % 8 + 8 * (a (-2 + ↑j + 1 + 1) x % 8)) * 2 ^ (8 * x))) / 2 ^ (8 * (i % 8)) % if i = 7 then 0 else 256) = cls A (-1 + ↑j, -1 + ↑i)
  simp only [← add_mul, ← t, s]
  --> ⊢ ((∑ x ∈ range 8, cls A (-1 + ↑j, -1 + ↑(8 * (i / 8) + x)) * 2 ^ (8 * x)) / 2 ^ (8 * (i % 8)) % if i = 7 then 0 else 256) = cls A (-1 + ↑j, -1 + ↑i)
  clear * - e
  rw [show range 8 = range (7 - i % 8 + 1 + i % 8) from congr_arg _ (by omega), digits_sum fun _ => cls_lt _ _, sum_range_succ', zero_add, Nat.div_add_mod]
  --> ⊢ ((∑ k ∈ range (7 - i % 8), cls A (-1 + ↑j, -1 + ↑(8 * (i / 8) + (k + 1 + i % 8))) * 2 ^ (8 * (k + 1)) + cls A (-1 + ↑j, -1 + ↑i) * 2 ^ (8 * 0)) % if i = 7 then 0 else 256) = cls A (-1 + ↑j, -1 + ↑i)
  split_ifs with c
  --> c : i = 7  ⊢ … % 0 = cls A (-1 + ↑j, -1 + ↑i)
  · simp [c]
  --> c : ¬i = 7  ⊢ … % 256 = cls A (-1 + ↑j, -1 + ↑i)
  · simp [mul_add_one, pow_add, ← mul_assoc, ← sum_mul, cls_lt]

theorem Board.val (r : Board A lo hi top) (n : #A ≤ 112) : Is PhiE (valE lo hi top) A := by
  obtain ⟨U, e, a⟩ : ∃ U : ℕ → ℕ, (∀ p < B%25, U p = TabE p) ∧ ∀ w s, rowE w s = grow U U B%48 w s ∧ rowT w s = grow U TabE B%48 w s :=
    ⟨_, fun p h => (a_tabE p h).2.2, by simp [rowE_eq, rowT_eq, grow, ladder]⟩
  rw [valE_eq, longE_eq]
  --> ⊢ Is PhiE (if hi = 0 then blockE lo top else have v := blockE lo top + blockE (lo / 4294967296 + hi % 4294967296 * 4294967296) top - blockE (lo / 4294967296) top; if hi < 4294967296 then v else v + blockE hi top - blockE (hi % 4294967296) top) A
  refine winE.val (c := B%48) (U := U) (V := TabE) n (by simp +contextual [e]) r fun l h => ?_
  --> l : ℕ;  h : l < 18446744073709551616  ⊢ blockE l top = gblock U TabE 281474976710656 l top
  simp [blockE_eq, gblock, ladder, strip, sum_range_succ, wclass, a, show l / B%59 % 32 = l / B%59 by omega]

end CP
end
end

section -- A.Scan


open Finset Problem
noncomputable section
set_option maxHeartbeats 200000
seal Nat.add Nat.sub Nat.mul
namespace CP
/-! The general walker's columns, and the choice of a move. -/

open Lean in
/-- `f (a 0) .. (a 31)`. -/
macro:max "C%" f:term:max a:term:max : term => (List.range 32).foldlM (fun f j => `($f ($a $(quote j)))) f

def Cols (A : Conf) (x y : ℤ) (a : ℕ → ℕ) : Prop := (∀ u v, (u, v) ∈ A → x ≤ u ∧ y ≤ v) ∧ (∀ j ≥ 32, a j = 0) ∧ ∀ j : ℕ, Col A (x + j) y (a j)
def Wide (A : Conf) (s : ℕ) (a : ℕ → ℕ) : Prop := ∃ x y, Cols A x y fun j => C% (ncol j s) a

variable {A B : Conf} {x y : ℤ} {lo hi top b c i j s r : ℕ} {a K : ℕ → ℕ}

theorem Cols.column (h : Cols A x y a) (j) : C% (column j) a = a j := by
  rw [column_eq]
  obtain e | e := lt_or_ge j 32
  --> e : j < 32  ⊢ (long)
  · interval_cases j <;> rfl
  --> e : 32 ≤ j  ⊢ (long)
  · simp (disch := omega) only [if_neg, h.2.1 j e]

theorem tog_test (p k i : ℕ) : (tog p k).testBit i ↔ (p.testBit i ↔ i ≠ k) := by
  have h (i) (e : p.testBit i) : i < p := Nat.lt_two_pow_self.trans_le (Nat.ge_two_pow_of_testBit e)
  nth_rw 1 [show p = bits (p + k + 1) (p.testBit ·) from bit_ext (by simp only [testBit_bits]; /-> ⊢ ∀ (k_1 : ℕ), p.testBit k_1 = true ↔ k_1 < p + k + 1 ∧ p.testBit k_1 = true -/ grind)]
  --> ⊢ (tog (bits (p + k + 1) fun x => p.testBit x = true) k).testBit i = true ↔ (p.testBit i = true ↔ i ≠ k)
  rw [tog_bits (by omega), testBit_bits]; /-> ⊢ i < p + k + 1 ∧ (p.testBit i = true ↔ i ≠ k) ↔ (p.testBit i = true ↔ i ≠ k) -/ grind

theorem Cols.flip (h : Cols A x y a) (e : s < 1024) : Wide (flp A (site x y s)) s a := by
  simp only [Wide, ncol_eq, h.column]
  --> ⊢ ∃ x_1 y_1, Cols (flp A (site x y s)) x_1 y_1 fun j => if j = s / 32 then tog (a j) (s % 32) else a j
  refine ⟨x, y, fun u v => by have := h.1 u v; grind [mem_flp, site], fun j c => (if_neg (by omega)).trans (h.2.1 j c), fun j k => ?_⟩
  --> j k : ℕ  ⊢ ((fun j => …) j).testBit k = true ↔ (x + ↑j, y + ↑k) ∈ flp A (site x y s)
  simp only [mem_flp, site, ne_eq, Prod.mk.injEq, add_right_inj, Nat.cast_inj, ← h.2.2 j k]
  --> ⊢ (if j = s / 32 then tog (a j) (s % 32) else a j).testBit k = true ↔ ((a j).testBit k = true ↔ ¬(j = s / 32 ∧ k = s % 32))
  split_ifs with c <;> simp [c, tog_test]

theorem Board.cols (h : Board A lo hi top) : Cols A (-1) (-1) (byte lo hi) := by
  have b := h.box
  --> b : ∀ (x y : ℤ), (x, y) ∈ A → 0 ≤ x ∧ x < 15 ∧ 0 ≤ y ∧ y < 8
  refine ⟨by grind, fun j e => by rw [byte_eq, if_pos (by omega)], fun j => ?_⟩
  --> j : ℕ  ⊢ Col A (-1 + ↑j) (-1) (byte lo hi j)
  rw [byte_eq, P2_eq, P2_eq, h.lo, h.hi]
  --> ⊢ Col A (-1 + ↑j) (-1) (if j = 0 ∨ 16 ≤ j then 0 else 2 * ((if j < 9 then code 8 8 A 0 0 / 2 ^ (8 * (j - 1)) else code 8 8 A 8 0 / 2 ^ (8 * (j - 9))) % 256))
  split_ifs
  --> h✝ : j = 0 ∨ 16 ≤ j  ⊢ Col A (-1 + ↑j) (-1) 0
  · intro k; /-> k : ℕ  ⊢ Nat.testBit 0 k = true ↔ (-1 + ↑j, -1 + ↑k) ∈ A -/ grind
  --> h✝¹ : ¬(j = 0 ∨ 16 ≤ j);  h✝ : j < 9
  --> ⊢ Col A (-1 + ↑j) (-1) (2 * (code 8 8 A 0 0 / 2 ^ (8 * (j - 1)) % 256))
  all_goals rw [code_byte (by omega)]; exact (h.col _ 1).conv

theorem Wide.box (h : Wide A s a) (e : C% (boxok b s) a = 0) : b / 1024 % 32 ≤ 29 ∧ b / 32768 % 32 ≤ 29 ∧ ∃ x y,
    Box A x (x + (b / 1024 % 32 : ℕ)) y (y + (b / 32768 % 32 : ℕ)) ∧ ∀ j : ℕ, Col A (x + j) (y - (b / 32 % 32 : ℕ)) (C% (ncol (b % 32 + j) s) a) := by
  obtain ⟨x, y, p, q, r⟩ := h
  --> x y : ℤ;  p : ∀ (u v : ℤ), (u, v) ∈ A → x ≤ u ∧ y ≤ v
  --> q : ∀ j ≥ 32, (fun j => ncol j s (a 0) (a 1) (a 2) (a 3) (a 4) (a 5) (a 6) (a 7) (a 8) (a 9) (a 10) (a 11) (a 12) (a 13) (a 14) (a 15) (a 16) (a 17) (a 18) (a 19) (a 20) (a 21) (a 22) (a 23) (a 24) (a 25) (a 26) (a 27) (a 28) (a 29) (a 30) (a 31)) j = 0
  --> r : ∀ (j : ℕ), Col A (x + ↑j) y ((fun j => ncol j s (a 0) (a 1) (a 2) (a 3) (a 4) (a 5) (a 6) (a 7) (a 8) (a 9) (a 10) (a 11) (a 12) (a 13) (a 14) (a 15) (a 16) (a 17) (a 18) (a 19) (a 20) (a 21) (a 22) (a 23) (a 24) (a 25) (a 26) (a 27) (a 28) (a 29) (a 30) (a 31)) j)
  simp only [boxok_eq, Nat.add_eq_zero_iff, sum_eq_zero_iff, inbox_eq, ite_eq_left_iff, one_ne_zero, imp_false, not_not, mem_range, P2_eq] at e
  refine ⟨by omega, by omega, x + (b % 32 : ℕ), y + (b / 32 % 32 : ℕ), fun u v m => ?_, fun j => (r _).conv⟩
  --> u v : ℤ;  m : (u, v) ∈ A
  --> ⊢ x + ↑(b % 32) ≤ u ∧ u < x + ↑(b % 32) + ↑(b / 1024 % 32) ∧ y + ↑(b / 32 % 32) ≤ v ∧ v < y + ↑(b / 32 % 32) + ↑(b / 32768 % 32)
  obtain ⟨j, rfl⟩ := Int.le.dest (p u v m).1
  --> j : ℕ;  m : (x + ↑j, v) ∈ A  ⊢ x + ↑(b % 32) ≤ x + ↑j ∧ x + ↑j < x + ↑(b % 32) + ↑(b / 1024 % 32) ∧ …
  obtain ⟨k, rfl⟩ := Int.le.dest (p _ v m).2
  --> k : ℕ;  m : (x + ↑j, y + ↑k) ∈ A
  --> ⊢ x + ↑(b % 32) ≤ x + ↑j ∧ … ∧ y + ↑(b / 32 % 32) ≤ y + ↑k ∧ y + ↑k < …
  replace m := (r j k).2 m
  --> m : ((fun j => ncol j s (a 0) (a 1) (a 2) (a 3) (a 4) (a 5) (a 6) (a 7) (a 8) (a 9) (a 10) (a 11) (a 12) (a 13) (a 14) (a 15) (a 16) (a 17) (a 18) (a 19) (a 20) (a 21) (a 22) (a 23) (a 24) (a 25) (a 26) (a 27) (a 28) (a 29) (a 30) (a 31)) j).testBit k = true
  replace e := e.1.1 j
  replace q := q j
  --> q : j ≥ 32 → (fun j => ncol j s (a 0) (a 1) (a 2) (a 3) (a 4) (a 5) (a 6) (a 7) (a 8) (a 9) (a 10) (a 11) (a 12) (a 13) (a 14) (a 15) (a 16) (a 17) (a 18) (a 19) (a 20) (a 21) (a 22) (a 23) (a 24) (a 25) (a 26) (a 27) (a 28) (a 29) (a 30) (a 31)) j = 0
  beta_reduce at m q
  --> m : (ncol j s (a 0) (a 1) (a 2) (a 3) (a 4) (a 5) (a 6) (a 7) (a 8) (a 9) (a 10) (a 11) (a 12) (a 13) (a 14) (a 15) (a 16) (a 17) (a 18) (a 19) (a 20) (a 21) (a 22) (a 23) (a 24) (a 25) (a 26) (a 27) (a 28) (a 29) (a 30) (a 31)).testBit k = true
  --> q : j ≥ 32 → … = 0
  generalize C% (ncol j s) a = w at m e q
  --> w : ℕ;  m : w.testBit k = true
  --> e : j < 32 → w = 0 ∨ b % 32 ≤ j ∧ j < b % 32 + b / 1024 % 32 ∧ w % 2 ^ (b / 32 % 32) = 0 ∧ w < 2 ^ (b / 32 % 32 + b / 32768 % 32)
  --> q : j ≥ 32 → w = 0
  have w0 : w ≠ 0 := by rintro rfl; /-> m : Nat.testBit 0 k = true;  e : j < 32 → 0 = 0 ∨ b % 32 ≤ j ∧ j < b % 32 + b / 1024 % 32 ∧ 0 % 2 ^ (b / 32 % 32) = 0 ∧ 0 < 2 ^ (b / 32 % 32 + b / 32768 % 32);  q : j ≥ 32 → 0 = 0  ⊢ False -/ simp at m
  obtain ⟨_, _, c, d⟩ := (e (by omega)).resolve_left w0
  --> left✝¹ : b % 32 ≤ j;  left✝ : j < b % 32 + b / 1024 % 32;  c : w % 2 ^ (b / 32 % 32) = 0
  --> d : w < 2 ^ (b / 32 % 32 + b / 32768 % 32)
  have := (Nat.pow_lt_pow_iff_right one_lt_two).1 ((Nat.ge_two_pow_of_testBit m).trans_lt d)
  --> this : k < b / 32 % 32 + b / 32768 % 32
  have := congr_arg (Nat.testBit · k) c
  --> this : (w % 2 ^ (b / 32 % 32)).testBit k = Nat.testBit 0 k
  simp [m] at this
  --> this : b / 32 % 32 ≤ k
  omega

theorem Wide.val {φ T b'} (h : Wide A s a) (e : C% (boxok b s) a = 0) (n : #A ≤ 112) (W : Win φ T b') {m : ℕ → ℕ → ℕ → ℕ}
    (hm : ∀ {x y a b}, m a b (code 5 5 A x y) = B%40 + mixed φ A a b x y) : Is φ (
      let w := b / 1024 % 32 - 5; let h := b / 32768 % 32 - 5; let c j := C% (ncol (b % 32 + j) s) a
      let window x p := c x / p % 32 + c (x + 1) / p % 32 * 32 + c (x + 2) / p % 32 * 1024 + c (x + 3) / p % 32 * B%15 + c (x + 4) / p % 32 * B%20
      B%48 + ∑ i ∈ range (w + 1), ∑ j ∈ range (h + 1), m (if i < w then 2 else 1) (if j < h then 2 else 1)
        (window i (P2 (b / 32 % 32 + j))) - (w + 1) * (h + 1) * B%40) A := by
  obtain ⟨-, -, x, y, p, q⟩ := h.box e
  --> x y : ℤ;  p : Box A x (x + ↑(b / 1024 % 32)) y (y + ↑(b / 32768 % 32))
  --> q : ∀ (j : ℕ), Col A (x + ↑j) (y - ↑(b / 32 % 32)) (ncol (b % 32 + j) s (a 0) (a 1) (a 2) (a 3) (a 4) (a 5) (a 6) (a 7) (a 8) (a 9) (a 10) (a 11) (a 12) (a 13) (a 14) (a 15) (a 16) (a 17) (a 18) (a 19) (a 20) (a 21) (a 22) (a 23) (a 24) (a 25) (a 26) (a 27) (a 28) (a 29) (a 30) (a 31))
  extract_lets w h c window
  --> w h : ℕ;  c : ℕ → ℕ;  window : ℕ → ℕ → ℕ  ⊢ Is φ (… - (w + 1) * (h + 1) * 1099511627776) A
  have e (i j) : window i (P2 (b / 32 % 32 + j)) = code 5 5 A (x + i) (y + j) := by
    have e (i : ℕ) : c i / 2 ^ (b / 32 % 32 + j) % 32 = seg 5 A (x + i) (y + j) := (((q i).div _).conv.mod 5).symm
    simp [window, P2_eq, e, code_sum, sum_range_succ, add_assoc]
  simp only [e]
  --> ⊢ Is φ (281474976710656 + ∑ x_1 ∈ range (w + 1), ∑ x_2 ∈ range (h + 1), m (if x_1 < w then 2 else 1) (if x_2 < h then 2 else 1) (code 5 5 A (x + ↑x_1) (y + ↑x_2)) - (w + 1) * (h + 1) * 1099511627776) A
  generalize hs : (∑ i ∈ range (w + 1), _ : ℕ) = S
  --> S : ℕ
  --> hs : ∑ i ∈ range (w + 1), ∑ x_1 ∈ range (h + 1), m (if i < w then 2 else 1) (if x_1 < h then 2 else 1) (code 5 5 A (x + ↑i) (y + ↑x_1)) = S
  --> ⊢ Is φ (281474976710656 + S - (w + 1) * (h + 1) * 1099511627776) A
  have : S = ((w + 1) * (h + 1) * B%40 : ℕ) + tot φ A := by
    simp only [← hs, Nat.cast_sum, hm, sum_add_distrib, mixed_grid]
    --> ⊢ ∑ x ∈ range (w + 1), ∑ x ∈ range (h + 1), 1099511627776 + tot φ (cut A x (x + ↑w + 5) y (y + ↑h + 5)) = …
    rw [cut, filter_true_of_mem fun z m => by have := p z.1 z.2 m; /-> hm : ∀ {x y : ℤ} {a b : ℕ}, ↑(m✝ a b (code 5 5 A x y)) = 1099511627776 + mixed φ A a b x y;  hs : ∑ i ∈ range (w + 1), ∑ x_1 ∈ range (h + 1), m✝ (if i < w then 2 else 1) (if x_1 < h then 2 else 1) (code 5 5 A (x + ↑i) (y + ↑x_1)) = S;  z : Site;  m : z ∈ A;  this : x ≤ z.1 ∧ z.1 < x + ↑(b / 1024 % 32) ∧ y ≤ z.2 ∧ z.2 < y + ↑(b / 32768 % 32)  ⊢ x ≤ z.1 ∧ z.1 < x + ↑w + 5 ∧ y ≤ z.2 ∧ z.2 < y + ↑h + 5 -/ omega]
    --> ⊢ … + tot φ A = …
    simp [mul_assoc]
  have := abs_lt.1 (tot_bound (fun p e => (W.lt p e).1) n)
  --> this : -8796093022208 < tot φ A ∧ tot φ A < 8796093022208
  unfold Is; /-> ⊢ ↑(281474976710656 + S - (w + 1) * (h + 1) * 1099511627776) = 281474976710656 + tot φ A -/ omega

theorem Wide.cols (h : Wide A s a) (e : C% (boxok b s) a = 0) : ∃ x y, Box A (x + 2) (x + 2 + (b / 1024 % 32 : ℕ)) (y + 2) (y + 2 + (b / 32768 % 32 : ℕ)) ∧
    Cols A x y fun j => if 2 ≤ j ∧ j < b / 1024 % 32 + 2 then 4 * C% (ncol (b % 32 + (j - 2)) s) a / P2 (b / 32 % 32) else 0 := by
  obtain ⟨_, -, x, y, p, q⟩ := h.box e
  --> left✝ : b / 1024 % 32 ≤ 29;  x y : ℤ;  p : Box A x (x + ↑(b / 1024 % 32)) y (y + ↑(b / 32768 % 32))
  --> q : ∀ (j : ℕ), Col A (x + ↑j) (y - ↑(b / 32 % 32)) (ncol (b % 32 + j) s (a 0) (a 1) (a 2) (a 3) (a 4) (a 5) (a 6) (a 7) (a 8) (a 9) (a 10) (a 11) (a 12) (a 13) (a 14) (a 15) (a 16) (a 17) (a 18) (a 19) (a 20) (a 21) (a 22) (a 23) (a 24) (a 25) (a 26) (a 27) (a 28) (a 29) (a 30) (a 31))
  refine ⟨x - 2, y - 2, by simpa only [sub_add_cancel], fun u v m => by have := p u v m; omega, fun j _ => if_neg (by omega), fun j => ?_⟩
  --> j : ℕ  ⊢ Col A (x - 2 + ↑j) (y - 2) ((fun j => …) j)
  simp only [P2_eq]
  --> ⊢ Col A (x - 2 + ↑j) (y - 2) (if 2 ≤ j ∧ j < b / 1024 % 32 + 2 then … / 2 ^ (b / 32 % 32) else 0)
  split_ifs
  --> h✝ : 2 ≤ j ∧ j < b / 1024 % 32 + 2  ⊢ Col A (x - 2 + ↑j) (y - 2) (… / 2 ^ (b / 32 % 32))
  · exact (((q _).mul 2 fun v m => by have := p _ _ m; omega).div _).conv
  --> h✝ : ¬(2 ≤ j ∧ j < b / 1024 % 32 + 2)  ⊢ Col A (x - 2 + ↑j) (y - 2) 0
  · exact fun k => iff_of_false (by simp) fun m => by have := p _ _ m; /-> k : ℕ;  m : (x - 2 + ↑j, y - 2 + ↑k) ∈ A;  this : x ≤ x - 2 + ↑j ∧ x - 2 + ↑j < x + ↑(b / 1024 % 32) ∧ y ≤ y - 2 + ↑k ∧ y - 2 + ↑k < y + ↑(b / 32768 % 32)  ⊢ False -/ omega

theorem Cols.spat (h : Cols A x y a) (e : j < 31) :
    spat (a i / 2 ^ j) (a (i + 1) / 2 ^ j) (a (i + 2) / 2 ^ j) = cls A (site x y (32 * (i + 1) + (j + 1))) :=
  ((h.2.2 _).div _).cls ((h.2.2 _).div _).conv ((h.2.2 _).div _).conv (by rw [site_at] <;> omega)

def hit (c : ℕ) (K : ℕ → ℕ) : List ℕ → ℕ → ℕ
  | [], r => r
  | s :: L, r => if B%63 ≤ r then r else if r < Rate (12 * (c % B%17) + K s) then B%63 + 256 * s + K s
    else hit c K L (r - Rate (12 * (c % B%17) + K s))

theorem hit_done (L) (h : B%63 ≤ r) : hit c K L r = r := by cases L <;> simp [hit, h]

theorem hit_append (L M r) : hit c K (L ++ M) r = hit c K M (hit c K L r) := by
  induction L generalizing r with
  --> ⊢ hit c K ([] ++ M) r = hit c K M (hit c K [] r)
  | nil => simp [hit]
  --> s : ℕ;  ih : ∀ (r : ℕ), hit c K (L ++ M) r = hit c K M (hit c K L r)
  --> ⊢ hit c K (s :: L ++ M) r = hit c K M (hit c K (s :: L) r)
  | cons s L ih => simp only [List.cons_append, hit]; /-> ⊢ (if 9223372036854775808 ≤ r then r else if r < Rate (12 * (c % 131072) + K s) then 9223372036854775808 + 256 * s + K s else hit c K (L ++ M) (r - Rate (12 * (c % 131072) + K s))) = hit c K M (if 9223372036854775808 ≤ r then r else if r < Rate (12 * (c % 131072) + K s) then 9223372036854775808 + 256 * s + K s else hit c K L (r - Rate (12 * (c % 131072) + K s))) -/ split_ifs <;> first | exact ih _ | rw [hit_done _ (by omega)]

theorem hit_cons {L} (h : r < B%63) : hit c K (s :: L) r =
    if r < Rate (12 * (c % B%17) + K s) then B%63 + 256 * s + K s else hit c K L (r - Rate (12 * (c % B%17) + K s)) := by
  rw [hit, if_neg h.not_ge]

def grid (J : List ℕ) (o n : ℕ) := J.flatMap fun j => List.range' (32 * j + o) n

theorem pick_hit {v e} (l : ∀ s, K s < 256) (hr : r < B%63) : ((∀ i < 10, kk v i = K (32 * j + i)) →
    pick0 (B%63 + 8192 * j) v c r = hit c K (.range' (32 * j) 8) r ∧ pick1 (B%63 + 8192 * j) v c r = hit c K (.range' (32 * j + 8) 2) r) ∧
    ((∀ i < 10, kk v i * (e / 2 ^ i % 2) = K (32 * j + i)) → pickx (B%63 + 8192 * j) v c r e = hit c K (.range' (32 * j) 8) r) := by
  have f (r i s z) {L} (e : r < B%63 ∧ i = B%63 + 256 * s + K s) (ih : z = hit c K L (r - Rate (12 * (c % B%17) + K s))) :
      (if r < Rate (12 * (c % B%17) + K s) then i else z) = hit c K (s :: L) r := by rw [hit_cons e.1, e.2, ih]
  refine ⟨fun h => ⟨?_, ?_⟩, fun h => ?_⟩ <;>
  · simp [↓Nat.forall_lt_succ_right, kk] at h
    simp only [pick0_eq, pick1_eq, pickx_eq, h, List.range'_succ, List.range'_zero, add_assoc (32 * j), Nat.reduceAdd]
    clear h
    repeat with_reducible refine f _ _ _ _ ⟨by simp only [tsub_lt_of_lt, Nat.sub_sub, hr], by omega⟩ ?_
    simp [hit]

theorem Board.halves [Ok] (b : Board A lo hi top) : ∃ L M : List ℕ, (L ++ M).Perm (grid (.range' 0 (if hi = 0 then 10 else 17)) 0 (if top < B%24 then 8 else 10)) ∧
    ∀ r, evens c lo hi top r = hit c (fun s => cls A (site (-1) (-1) s)) L r ∧ oddones c lo hi top r = hit c (fun s => cls A (site (-1) (-1) s)) M r := by
  have p (j r) (h : j < 17) := fun e => (@pick_hit c j r (fun s => cls A (site (-1) (-1) s)) _ 0 (fun _ => cls_lt _ _) e).1 fun _ => b.kk h
  --> p : ∀ (j r : ℕ), j < 17 → r < 9223372036854775808 → pick0 (9223372036854775808 + 8192 * j) (CP.triple lo hi j) c r = hit c (fun s => cls A (site (-1) (-1) s)) (List.range' (32 * j) 8) r ∧ pick1 (9223372036854775808 + 8192 * j) (CP.triple lo hi j) c r = hit c (fun s => cls A (site (-1) (-1) s)) (List.range' (32 * j + 8) 2) r
  generalize (fun s => cls A _) = K at *
  --> K : ℕ → ℕ
  --> p : ∀ (j r : ℕ), j < 17 → r < 9223372036854775808 → … = hit c K (List.range' (32 * j) 8) r ∧ … = hit c K (List.range' (32 * j + 8) 2) r
  --> ⊢ ∃ L M, … ∧ ∀ (r : ℕ), evens c lo hi top r = hit c K L r ∧ oddones c lo hi top r = hit c K M r
  have s (n j r) (h : j + n ≤ 17) : scan0 j n c lo hi r = hit c K (grid (.range' j n) 0 8) r ∧ scan1 j n c lo hi r = hit c K (grid (.range' j n) 8 2) r := by
    induction n generalizing j r with rw [scan0_eq, scan1_eq]
    --> h : j + 0 ≤ 17
    --> ⊢ (if 0 = 0 ∨ 9223372036854775808 ≤ r then r else scan0 (j + 1) (0 - 1) c lo hi (pick0 (9223372036854775808 + 8192 * j) (CP.triple lo hi j) c r)) = hit c K (grid (List.range' j 0) 0 8) r ∧ (if 0 = 0 ∨ 9223372036854775808 ≤ r then r else scan1 (j + 1) (0 - 1) c lo hi (pick1 (9223372036854775808 + 8192 * j) (CP.triple lo hi j) c r)) = hit c K (grid (List.range' j 0) 8 2) r
    | zero => simp [grid, hit]
    | succ n ih =>
      --> ih : ∀ (j r : ℕ), j + n ≤ 17 → scan0 j n c lo hi r = hit c K (grid (List.range' j n) 0 8) r ∧ scan1 j n c lo hi r = hit c K (grid (List.range' j n) 8 2) r
      --> h : j + (n + 1) ≤ 17
      --> ⊢ (if n + 1 = 0 ∨ 9223372036854775808 ≤ r then r else scan0 (j + 1) (n + 1 - 1) c lo hi (pick0 (9223372036854775808 + 8192 * j) (CP.triple lo hi j) c r)) = hit c K (grid (List.range' j (n + 1)) 0 8) r ∧ (if n + 1 = 0 ∨ 9223372036854775808 ≤ r then r else scan1 (j + 1) (n + 1 - 1) c lo hi (pick1 (9223372036854775808 + 8192 * j) (CP.triple lo hi j) c r)) = hit c K (grid (List.range' j (n + 1)) 8 2) r
      by_cases d : B%63 ≤ r
      --> d : 9223372036854775808 ≤ r
      · simp [d, hit_done]
      --> d : ¬9223372036854775808 ≤ r
      simp [d, ih (j + 1) _ (by omega), List.range'_succ (s := j), grid, hit_append, p j r (by omega) (by omega)]
  refine ⟨grid [2, 4, 6, 0, 8] 0 8, grid [3, 1, 5, 7, 9] 0 8 ++ (if hi = 0 then [] else grid (.range' 10 7) 0 8) ++
    if top < B%24 then [] else grid (.range' 0 (if hi = 0 then 10 else 17)) 8 2, by split_ifs <;> decide +kernel, fun r => ?_⟩
  --> r : ℕ
  --> ⊢ evens c lo hi top r = hit c K (grid [2, 4, 6, 0, 8] 0 8) r ∧ oddones c lo hi top r = hit c K ((grid [3, 1, 5, 7, 9] 0 8 ++ if hi = 0 then [] else grid (List.range' 10 7) 0 8) ++ if top < 16777216 then [] else grid … 8 2) r
  have q (j) (h : j < 10) (r) : (if B%63 ≤ r then r else pick0 (B%63 + 8192 * j) (CP.triple lo hi j) c r) = hit c K (.range' (32 * j) 8) r := by
    split_ifs with e
    --> e : 9223372036854775808 ≤ r  ⊢ r = hit c K (List.range' (32 * j) 8) r
    exacts [(hit_done _ e).symm, (p j r (by omega) (by omega)).1]
  simp [↓Nat.forall_lt_succ_right, triple_eq] at q
  use by simp only [evens_eq, q]; /-> ⊢ hit c K (List.range' 256 8) (hit c K (List.range' 0 8) (hit c K (List.range' 192 8) (hit c K (List.range' 128 8) (hit c K (List.range' 64 8) r)))) = … -/ simp [grid, hit_append]
  --> ⊢ oddones c lo hi top r = hit c K ((grid [3, 1, 5, 7, 9] 0 8 ++ if hi = 0 then [] else grid (List.range' 10 7) 0 8) ++ if top < 16777216 then [] else grid (List.range' 0 (if hi = 0 then 10 else 17)) 8 2) r
  rw [oddones_eq, hit_append, hit_append]
  extract_lets r1 r2 r3 r4 r5 r6
  --> r1 r2 r3 r4 r5 r6 : ℕ
  --> ⊢ (if 9223372036854775808 ≤ r6 ∨ top < 16777216 then r6 else scan1 0 (if hi = 0 then 10 else 17) c lo hi r6) = hit c K (if top < 16777216 then [] else …) (hit c K (if hi = 0 then [] else grid (List.range' 10 7) 0 8) (hit c K (grid [3, 1, 5, 7, 9] 0 8) r))
  rw [show hit c K _ r = r5 by simp only [r1, r2, r3, r4, r5, q]; /-> ⊢ … = hit c K (List.range' 288 8) (hit c K (List.range' 224 8) (hit c K (List.range' 160 8) (hit c K (List.range' 32 8) (hit c K (List.range' 96 8) r)))) -/ simp [grid, hit_append]]
  --> ⊢ … = hit c K … (hit c K … r5)
  clear_value r5
  have this (P) [Decidable P] (L r) : hit c K (if P then [] else L) r = if B%63 ≤ r ∨ P then r else hit c K L r := by
    by_cases p : P <;> simp +contextual [p, hit, hit_done]
  rw [this, this, ← (s _ _ _ (by simp)).1, ← (s _ _ _ (by split_ifs <;> simp)).2]

theorem Board.scan [Ok] (b : Board A lo hi top) : ∃ L : List ℕ, L.Perm (grid (.range' 0 (if hi = 0 then 10 else 17)) 0 (if top < B%24 then 8 else 10)) ∧
    ∀ r, scan c lo hi top r = hit c (fun s => cls A (site (-1) (-1) s)) L r := by
  obtain ⟨L, M, p, e⟩ := b.halves (c := c)
  --> L M : List ℕ
  --> p : (L ++ M).Perm (grid (List.range' 0 (if hi = 0 then 10 else 17)) 0 (if top < 16777216 then 8 else 10))
  --> e : ∀ (r : ℕ), evens c lo hi top r = hit c (fun s => cls A (site (-1) (-1) s)) L r ∧ oddones c lo hi top r = hit c (fun s => cls A (site (-1) (-1) s)) M r
  exact ⟨_, p, by simp [scan_eq, e, hit_append]⟩

theorem flux_grid (x y : ℤ) (w h : ℕ) (e : Box A (x + 1) (x + w - 1) (y + 1) (y + h - 1)) (f) :
    flux A f = ∑ i ∈ range w, ∑ j ∈ range h, rate A (x + i, y + j) * f (x + i, y + j) :=
  (sum2_flux A f).eq (.rect (f := fun x y => rate A (x, y) * f (x, y)) x y w h fun u v c => by
    --> ⊢ ↑(rate A (u, v)) * f (u, v) = 0
    have e (u v) := mt (e u v)
    --> e : ∀ (u v : ℤ), ¬(x + 1 ≤ u ∧ u < x + ↑w - 1 ∧ y + 1 ≤ v ∧ v < y + ↑h - 1) → (u, v) ∉ A
    simp (disch := omega) [rate_eq, ind, e]) fun _ _ => rfl

theorem sum_list {L : List ℕ} {o w h : ℕ} (p : L.Perm (grid (.range' o w) o h)) (f : ℕ → ℝ) :
    (L.map f).sum = ∑ i ∈ range w, ∑ j ∈ range h, f (32 * (o + i) + o + j) := by
  have a (o n) (f : ℕ → ℝ) : ((List.range' o n).map f).sum = ∑ i ∈ range n, f (o + i) := by
    induction n <;> simp [List.range'_concat, sum_range_succ, *]
  simp only [(p.map _).sum_eq, grid, List.flatMap, List.map_flatten, List.sum_flatten, List.map_map, a, Function.comp]

theorem flux_list {L : List ℕ} {o w h : ℕ} (p : L.Perm (grid (.range' o w) o h)) (l : o + h ≤ 32)
    (e : Box A (x + o + 1) (x + o + w - 1) (y + o + 1) (y + o + h - 1)) :
    (∀ s ∈ L, s / 32 < o + w ∧ s % 32 < o + h) ∧ ∀ f, flux A f = (L.map fun s => rate A (site x y s) * f (site x y s)).sum := by
  refine ⟨fun s m => ?_, fun f => ?_⟩
  --> s : ℕ;  m : s ∈ L  ⊢ s / 32 < o + w ∧ s % 32 < o + h
  · simp [p.mem_iff, grid] at m
    --> m : ∃ a, (o ≤ a ∧ a < o + w) ∧ 32 * a + o ≤ s ∧ s < 32 * a + o + h
    obtain ⟨j, m⟩ := m; /-> j : ℕ;  m : (o ≤ j ∧ j < o + w) ∧ 32 * j + o ≤ s ∧ s < 32 * j + o + h -/ omega
  --> f : Site → ℝ
  rw [sum_list p, flux_grid _ _ _ _ e]
  --> ⊢ ∑ i ∈ range w, ∑ j ∈ range h, ↑(rate A (x + ↑o + ↑i, y + ↑o + ↑j)) * f (x + ↑o + ↑i, y + ↑o + ↑j) = ∑ i ∈ range w, ∑ j ∈ range h, ↑(rate A (site x y (32 * (o + i) + o + j))) * f (site x y (32 * (o + i) + o + j))
  congr! 2 with i _ j hj
  --> i : ℕ;  a✝ : i ∈ range w;  j : ℕ;  hj : j ∈ range h
  --> ⊢ ↑(rate A (x + ↑o + ↑i, y + ↑o + ↑j)) * f (x + ↑o + ↑i, y + ↑o + ↑j) = ↑(rate A (site x y (32 * (o + i) + o + j))) * f (site x y (32 * (o + i) + o + j))
  rw [add_assoc (32 * _), site_at (by grind)]; /-> ⊢ … = ↑(rate A (x + ↑(o + i), y + ↑(o + j))) * f (x + ↑(o + i), y + ↑(o + j)) -/ simp [add_assoc]

end CP
end
end

section -- A.Term


open Finset Problem
noncomputable section
set_option maxHeartbeats 200000
seal Nat.add Nat.sub Nat.mul
namespace CP
/-! The trial function, and its sum over the neighbours of a set. -/
open Real

variable {A B : Conf} {x y : ℤ} {lo hi top q v t s e l n : ℕ} {a : ℝ}

@[irreducible] def ff (A : Conf) (q : ℕ) : ℝ := exp (1 - (EE A + Yo #A - sg * q) / B%24)
@[irreducible] def err (A : Conf) (q : ℕ) : ℝ := B%64 * (sg * ext A - sg * ff A q - 6e-17)
theorem Same.ff (h : Same B A) : ff B q = ff A q := by simp only [CP.ff, h.log, h.card]
theorem Same.err (h : Same B A) : err B q = err A q := by simp only [CP.err, h.ff, h.ext]
theorem flux_ext (A : Conf) : flux A (fun z => ext (flp A z)) = ext A * deg A := sub_eq_zero.1 ((gen_flux _).symm.trans (gen_ext A))

/-- `v` bounds `a`, in the unit of the level `l`. -/
def Term (v l : ℕ) (a : ℝ) : Prop := v < B%55 → a ≤ sg * exp (1 - (l - B%48) / B%24) / B%46 * v

theorem Term.zero : Term 0 l 0 := by simp [Term]
theorem Term.sum {v : ℕ → ℕ} {a : ℕ → ℝ} (h : ∀ i < n, Term (v i) l (a i)) : Term (∑ i ∈ range n, v i) l (∑ i ∈ range n, a i) := fun e => by
  --> ⊢ ∑ i ∈ range n, a i ≤ sg * rexp (1 - (↑l - 281474976710656) / 16777216) / 70368744177664 * ↑(∑ i ∈ range n, v i)
  rw [Nat.cast_sum, mul_sum]
  --> ⊢ ∑ i ∈ range n, a i ≤ ∑ i ∈ range n, … * ↑(v i)
  exact sum_le_sum fun i hi => h i (mem_range.1 hi) ((single_le_sum (by simp) hi).trans_lt e)
theorem Term.mul (h : Term v l a) : Term (if n = 0 then 0 else n * v) l (n * a) := by
  split_ifs with c
  --> c : n = 0  ⊢ Term 0 l (↑n * a)
  · simp [c, zero]
  --> c : ¬n = 0  ⊢ Term (n * v) l (↑n * a)
  intro e; push_cast
  --> e : n * v < 36028797018963968
  --> ⊢ ↑n * a ≤ sg * rexp (1 - (↑l - 281474976710656) / 16777216) / 70368744177664 * (↑n * ↑v)
  linear_combination (n : ℝ) * h ((Nat.le_mul_of_pos_left _ (by omega)).trans_lt e)

def idx (x y : ℤ) (z : Site) : ℕ := (32 * (z.1 - x) + (z.2 - y)).toNat
theorem idx_site : idx x y (site x y s) = s := by simp only [idx, site]; /-> ⊢ (32 * (x + ↑(s / 32) - x) + (y + ↑(s % 32) - y)).toNat = s -/ omega
theorem flp_le (h : #A < n) {z} : #(flp A z) ≤ n := by rw [← card_flp]; /-> ⊢ #A + 1 - 2 * ind A z ≤ n -/ omega

variable [Ok]

theorem ff_le {y : ℕ} (h : #A ≤ 112) (hq : q ≤ Hi #A) (hy : y ≤ EE A + Yl #A) : 0 < ff A q ∧ ff A q ≤ exp (1 - y / B%24) := by
  have := (a_band.2.2 #A (by omega)).1
  --> this : Yl #A + sd * Hi #A ≤ Yo #A
  rify at *
  --> h : ↑(#A) ≤ 112;  hq : ↑q ≤ ↑(Hi #A);  hy : ↑y ≤ ↑(EE A) + ↑(Yl #A)
  --> this : ↑(Yl #A) + ↑sd * ↑(Hi #A) ≤ ↑(Yo #A)
  rw [ff, exp_le_exp]
  --> ⊢ 0 < rexp (1 - (↑(EE A) + ↑(Yo #A) - sg * ↑q) / 16777216) ∧ 1 - (↑(EE A) + ↑(Yo #A) - sg * ↑q) / 16777216 ≤ 1 - ↑y / 16777216
  use exp_pos _
  --> ⊢ 1 - (↑(EE A) + ↑(Yo #A) - sg * ↑q) / 16777216 ≤ 1 - ↑y / 16777216
  obtain a | a := sides <;> push_cast [a] at this ⊢ <;> linarith [q.cast_nonneg (α := ℝ)]

theorem ff_abs (h : #A ≤ 112) (hq : q ≤ Hi #A) : |sg * ff A q| ≤ 3 := by
  have := ff_le (y := 0) h hq (by have := log_nonneg A; /-> this : 0 ≤ EE A  ⊢ ↑0 ≤ EE A + ↑(Yl #A) -/ omega)
  --> this : 0 < ff A q ∧ ff A q ≤ rexp (1 - ↑0 / 16777216)
  obtain a | a := sides <;> simp [a, abs_of_pos this.1] at this ⊢ <;> linarith [exp_one_lt_d9]

theorem level_spec (h : Is PhiE e A) (n : #A ≤ 112) (hq : q ≤ Hi #A) : B%48 ≤ level e #A q ∧ exp (1 - (level e #A q - B%48) / B%24) = ff A q := by
  have b := (a_band.2.2 #A (by omega)).1; have := log_nonneg A
  --> b : Yl #A + sd * Hi #A ≤ Yo #A;  this : 0 ≤ EE A
  rw [Is] at h
  --> h : ↑e = 281474976710656 + EE A
  have r : (e : ℝ) = B%48 + EE A := mod_cast h
  obtain a | a := sides <;> simp [level_eq, ff, a] at b ⊢ <;> use by omega
  --> a : sd = 0 ∧ sg = -1;  b : Yl #A ≤ Yo #A
  --> ⊢ ↑e + ↑(Yo #A) + ↑q - 281474976710656 = ↑(EE A) + ↑(Yo #A) + ↑q
  · linarith
  --> a : sd = 1 ∧ sg = 1;  b : Yl #A + Hi #A ≤ Yo #A
  --> ⊢ ↑(e + Yo #A - q) - 281474976710656 = ↑(EE A) + ↑(Yo #A) - ↑q
  · rw [Nat.cast_sub (by omega)]; push_cast; /-> ⊢ ↑e + ↑(Yo #A) - ↑q - 281474976710656 = ↑(EE A) + ↑(Yo #A) - ↑q -/ linarith

theorem term_ratio (h : Is PhiE e A) (n : #A ≤ 112) (hq : q ≤ Hi #A) : Term (ratio l (level e #A q)) l (sg * ff A q) := by
  rw [← (level_spec h n hq).2, ratio_eq]
  --> ⊢ Term (have z := l + 50331648 - level e (#A) q; if 0 < z ∧ z < 100663296 then ex z + 600 * sd - 300 else 36028797018963968) l (sg * rexp (1 - (↑(level e (#A) q) - 281474976710656) / 16777216))
  generalize level e #A q = m
  --> m : ℕ  ⊢ Term (have z := l + 50331648 - m; …) l (sg * rexp (1 - (↑m - 281474976710656) / 16777216))
  lets z
  --> z : ℕ;  z_ : z = l + 50331648 - m
  --> ⊢ Term (if 0 < z ∧ z < 100663296 then ex z + 600 * sd - 300 else 36028797018963968) l …
  split_ifs with c <;> intro h
  swap; /-> c : ¬(0 < z ∧ z < 100663296);  h : 36028797018963968 < 36028797018963968  ⊢ sg * … ≤ sg * rexp (1 - (↑l - 281474976710656) / 16777216) / 70368744177664 * ↑36028797018963968 -/ omega
  --> c : 0 < z ∧ z < 100663296;  h : ex z + 600 * sd - 300 < 36028797018963968
  --> ⊢ sg * … ≤ sg * rexp (1 - (↑l - 281474976710656) / 16777216) / 70368744177664 * ↑(ex z + 600 * sd - 300)
  have e := abs_le.1 (ex_spec c.2)
  --> h✝ : Is PhiE e✝ A
  --> e : -300 ≤ ↑(ex z) - 70368744177664 * rexp (↑z / 16777216 - 3) ∧ ↑(ex z) - 70368744177664 * rexp (↑z / 16777216 - 3) ≤ 300
  have : 1 / 27 ≤ exp (z / B%24 - 3) := by
    grw [← z.zero_le, show ((0 : ℕ) / B%24 - 3 : ℝ) = (3 : ℕ) * -1 by simp, exp_nat_mul, ← exp_neg_one_gt_d9]; /-> ⊢ 1 / 27 ≤ 0.36787944116 ^ 3 -/ norm_num
  have hz : (z + m : ℝ) = l + 50331648 := by norm_cast; /-> ⊢ z + m = l + 50331648 -/ omega
  rw [show (1 - (m - B%48) / B%24 : ℝ) = 1 - (l - B%48) / B%24 + (z / B%24 - 3) by linarith, exp_add,
    Nat.cast_sub (le_add_right (by rify; /-> ⊢ 300 ≤ ↑(ex z) -/ linarith))]
  --> ⊢ sg * (… * rexp (↑z / 16777216 - 3)) ≤ sg * rexp (1 - (↑l - 281474976710656) / 16777216) / 70368744177664 * (↑(ex z + 600 * sd) - ↑300)
  obtain a | a := sides <;> push_cast [a]
  --> a : sd = 0 ∧ sg = -1  ⊢ -1 * … ≤ -1 * … / 70368744177664 * (↑(ex z) + 0 - 300)
  · linear_combination exp (1 - (l - B%48) / B%24) / B%46 * e.2
  --> a : sd = 1 ∧ sg = 1  ⊢ 1 * … ≤ 1 * … / 70368744177664 * (↑(ex z) + 600 - 300)
  · linear_combination exp (1 - (l - B%48) / B%24) / B%46 * e.1

theorem Wide.term {a} (h : Wide A s a) (n : #A ≤ 112) : Term (C% (sterm l #A s) a) l (sg * ff A (min (C% (sgain #A s) a) (Hi #A))) := by
  simp only [sterm_eq]
  split_ifs with c
  · exact term_ratio (by rw [svalE_eq]; exact h.val c n winE mixE_code) n inf_le_right
  --> ⊢ Term 36028797018963968 l …
  · simp [Term]

omit [Ok] in
theorem bgain_le : bgain n lo hi top ≤ Hi n := by simp only [bgain_eq, inf_le_right, zero_le]

theorem Board.term (b : Board A lo hi top) (n : #A ≤ 112) : Term (bterm l #A lo hi top) l (sg * ff A (bgain #A lo hi top)) := by
  rw [bterm_val]; /-> ⊢ Term (ratio l (level (valE lo hi top) (#A) (bgain (#A) lo hi top))) l (sg * ff A (bgain (#A) lo hi top)) -/ exact term_ratio (b.val n) n bgain_le

theorem Board.move (b : Board A lo hi top) (n : #A < 112) (hs : s / 32 < 17 ∧ s % 32 < 10) :
    let B := flp A (site (-1) (-1) s)
    let p := ind A (site (-1) (-1) s)
    fgain #B lo hi top s p ≤ Hi #B ∧ (∀ l, Term (fterm l #B lo hi top s p) l (sg * ff B (fgain #B lo hi top s p))) := by
  have f (n p) : fgain n lo hi top s p = CP.next lo hi top s p (bgain n) (ogain n s lo hi) := by rw [fgain_eq, CP.next]
  have g (l n p) : fterm l n lo hi top s p = CP.next lo hi top s p (bterm l n) (oterm l n s lo hi) := by rw [fterm_eq, CP.next]
  obtain e | ⟨B, l, h, u, m, b, e⟩ := b.next ℕ hs <;> simp only [f, g, e]
  --> e : CP.next lo hi top s (ind A (site (-1) (-1) s)) = fun x z => z
  --> ⊢ ogain (#(flp A (site (-1) (-1) s))) s lo hi ≤ Hi #(flp A (site (-1) (-1) s)) ∧ ∀ (l : ℕ), Term (oterm l (#(flp A (site (-1) (-1) s))) s lo hi) l (sg * ff (flp A (site (-1) (-1) s)) (ogain (#(flp A (site (-1) (-1) s))) s lo hi))
  · have w := b.cols.flip (s := s) (by omega)
    --> w : Wide (flp A (site (-1) (-1) s)) s (byte lo hi)
    simp only [ogain_eq, oterm_eq]
    exact ⟨inf_le_right, fun _ => w.term (flp_le n)⟩
  --> B : Conf;  l h u : ℕ;  m : Same B (flp A (site (-1) (-1) s));  b : Board B l h u
  --> e : CP.next lo hi top s (ind A (site (-1) (-1) s)) = fun F x => F l h u
  --> ⊢ bgain (#(flp A (site (-1) (-1) s))) l h u ≤ Hi #(flp A (site (-1) (-1) s)) ∧ ∀ (l_1 : ℕ), Term (bterm l_1 (#(flp A (site (-1) (-1) s))) l h u) l_1 (sg * ff (flp A (site (-1) (-1) s)) (bgain (#(flp A (site (-1) (-1) s))) l h u))
  · simp only [← m.card, ← m.ff]
    --> ⊢ bgain (#B) l h u ≤ Hi #B ∧ ∀ (l_1 : ℕ), Term (bterm l_1 (#B) l h u) l_1 (sg * ff B (bgain (#B) l h u))
    exact ⟨bgain_le, fun _ => b.term (m.card.trans_le (flp_le n))⟩

theorem Cols.term {u b} (C : Cols A x y u) (n : #A < 112) (w : b / 1024 % 32 ≤ 29) (h : b / 32768 % 32 ≤ 29)
    (B : Box A (x + 2) (x + 2 + (b / 1024 % 32 : ℕ)) (y + 2) (y + 2 + (b / 32768 % 32 : ℕ))) :
    Term (C% (ssum l #A b) u) l (flux A fun z => sg * ff (flp A z) (min (C% (sgain #(flp A z) (idx x y z)) u) (Hi #(flp A z)))) := by
  rw [ssum_eq, flux_grid (x + (1 : ℕ)) (y + (1 : ℕ)) (b / 1024 % 32 + 2) (b / 32768 % 32 + 2) fun u v m => by have := B u v m; /-> C : Cols A x y u✝;  u v : ℤ;  m : (u, v) ∈ A;  this : x + 2 ≤ u ∧ u < x + 2 + ↑(b / 1024 % 32) ∧ y + 2 ≤ v ∧ v < y + 2 + ↑(b / 32768 % 32)  ⊢ x + ↑1 + 1 ≤ u ∧ u < x + ↑1 + ↑(b / 1024 % 32 + 2) - 1 ∧ y + ↑1 + 1 ≤ v ∧ v < y + ↑1 + ↑(b / 32768 % 32 + 2) - 1 -/ omega]
  refine .sum fun i _ => .sum fun j _ => ?_
  --> i : ℕ;  x✝¹ : i < b / 1024 % 32 + 2;  j : ℕ;  x✝ : j < b / 32768 % 32 + 2  ⊢ (long)
  simp only [skind_eq, C.column, P2_eq, C.spat (j := j) (by omega), add_assoc x, add_assoc y, ← Nat.cast_add, add_comm 1, ← site_at (j := j + 1) (by omega),
    idx_site, dies_cls, card_flp, cc_cls]
  exact ((C.flip (by omega)).term (flp_le n)).mul

omit [Ok] in
theorem Board.size (b : Board A lo hi top) {w h : ℕ} (hw : hi = 0 ∧ w = 10 ∨ w = 17) (hh : top < B%24 ∧ h = 8 ∨ h = 10) :
    Box A (-1 + (0 : ℕ) + 1) (-1 + (0 : ℕ) + w - 1) (-1 + (0 : ℕ) + 1) (-1 + (0 : ℕ) + h - 1) := fun x y m => by
  --> ⊢ -1 + ↑0 + 1 ≤ x ∧ x < -1 + ↑0 + ↑w - 1 ∧ -1 + ↑0 + 1 ≤ y ∧ y < -1 + ↑0 + ↑h - 1
  have := b.box x y m; have := (b.wide · x y m); have := (b.high 6 · x y m); /-> this✝¹ : 0 ≤ x ∧ x < 15 ∧ 0 ≤ y ∧ y < 8;  this✝ : hi = 0 → x < 8;  this : top < 16 ^ 6 → y < ↑6 -/ omega

omit [Ok] in
theorem Board.flux (b : Board A lo hi top) {w : ℕ} (hw : hi = 0 ∧ w = 10 ∨ w = 17) (f) :
    flux A f = ∑ j ∈ range w, ∑ i ∈ range 10, rate A (site (-1) (-1) (32 * j + i)) * f (site (-1) (-1) (32 * j + i)) := by
  rw [flux_grid _ _ _ _ (b.size hw (.inr rfl))]
  --> ⊢ ∑ i ∈ range w, ∑ j ∈ range 10, ↑(rate A (-1 + ↑0 + ↑i, -1 + ↑0 + ↑j)) * f (-1 + ↑0 + ↑i, -1 + ↑0 + ↑j) = …
  congr! 2 with j _ i hi
  --> b : Board A lo hi✝ top;  hw : hi✝ = 0 ∧ w = 10 ∨ w = 17;  j : ℕ;  a✝ : j ∈ range w;  i : ℕ
  --> hi : i ∈ range 10  ⊢ ↑(rate A (-1 + ↑0 + ↑j, -1 + ↑0 + ↑i)) * f (-1 + ↑0 + ↑j, -1 + ↑0 + ↑i) = …
  simp [site_at (j := i) (by grind)]

omit [Ok] in
theorem board_empty : Board ∅ 0 0 0 := ⟨by simp, by simp, by simp, by simp [pw]⟩

theorem Board.sum_cols (b : Board A lo hi top) (col T : ℕ → ℕ → ℕ) {f}
    (e : ∀ j v, col j v = ∑ i ∈ range 10, if Cc (CP.kk v i) = 0 then 0 else Cc (CP.kk v i) * T (32 * (j % 32) + i) (CP.kk v i))
    (h : ∀ s, s / 32 < 17 ∧ s % 32 < 10 → Term (T s (cls A (site (-1) (-1) s))) l (f (site (-1) (-1) s))) :
    Term (∑ j ∈ range 17, if CP.triple lo hi j = 0 then 0 else col j (CP.triple lo hi j)) l (CP.flux A f) := by
  rw [b.flux (.inr rfl)]
  --> ⊢ Term … l (∑ j ∈ range 17, ∑ i ∈ range 10, ↑(rate A (site (-1) (-1) (32 * j + i))) * f (site (-1) (-1) (32 * j + i)))
  refine .sum fun j hj => ?_
  --> j : ℕ;  hj : j < 17
  --> ⊢ Term (if CP.triple lo hi j = 0 then 0 else col j (CP.triple lo hi j)) l (∑ i ∈ range 10, …)
  split_ifs with c
  --> c : CP.triple lo hi j = 0
  --> ⊢ Term 0 l (∑ i ∈ range 10, ↑(rate A (site (-1) (-1) (32 * j + i))) * f (site (-1) (-1) (32 * j + i)))
  · rw [sum_eq_zero fun i e => ?_]
    --> ⊢ Term 0 l 0
    · exact .zero
    --> i : ℕ;  e : i ∈ range 10
    --> ⊢ ↑(rate A (site (-1) (-1) (32 * j + i))) * f (site (-1) (-1) (32 * j + i)) = 0
    rw [mem_range] at e
    --> e : i < 10
    rw [← cc_cls, ← b.kk hj e, show CP.triple lo hi j = CP.triple 0 0 j by simp [c, board_empty.triple hj], board_empty.kk hj e, cc_cls]
    --> ⊢ ↑(rate ∅ (site (-1) (-1) (32 * j + i))) * f (site (-1) (-1) (32 * j + i)) = 0
    simp [rate, ind]
  --> c : ¬CP.triple lo hi j = 0  ⊢ Term (col j (CP.triple lo hi j)) l …
  rw [e, show j % 32 = j by omega]
  --> ⊢ Term (∑ i ∈ range 10, if Cc (CP.kk (CP.triple lo hi j) i) = 0 then 0 else Cc (CP.kk (CP.triple lo hi j) i) * T (32 * j + i) (CP.kk (CP.triple lo hi j) i)) l …
  refine .sum fun i hi => ?_
  --> b : Board A lo hi✝ top;  c : ¬CP.triple lo hi✝ j = 0;  i : ℕ;  hi : i < 10
  --> ⊢ Term (if Cc (CP.kk (CP.triple lo hi✝ j) i) = 0 then 0 else Cc (CP.kk (CP.triple lo hi✝ j) i) * T (32 * j + i) (CP.kk (CP.triple lo hi✝ j) i)) l (… * f (site (-1) (-1) (32 * j + i)))
  rw [b.kk hj hi, cc_cls]
  --> ⊢ Term (if rate A (site (-1) (-1) (32 * j + i)) = 0 then 0 else rate A (site (-1) (-1) (32 * j + i)) * T (32 * j + i) (cls A (site (-1) (-1) (32 * j + i)))) l …
  exact (h _ (by omega)).mul

theorem Board.sum (b : Board A lo hi top) (n1 : #A < 112) : Term (fsum l #A lo hi top) l
    (CP.flux A fun z => sg * ff (flp A z) (fgain #(flp A z) lo hi top (idx (-1) (-1) z) (ind A z))) := by
  rw [fsum_eq]
  --> ⊢ Term (have col := fun j v => if v = 0 then 0 else lcol l (#A) lo hi top j v 0; ∑ j ∈ range 17, col j (CP.triple lo hi j)) l …
  refine b.sum_cols (lcol l #A lo hi top · · 0) (fun s k => fterm l (#A + 1 - 2 * Dies k) lo hi top s (Dies k)) ?_ fun s h => ?_
  --> ⊢ ∀ (j v : ℕ), lcol l (#A) lo hi top j v 0 = ∑ i ∈ range 10, if Cc (CP.kk v i) = 0 then 0 else Cc (CP.kk v i) * fterm l (#A + 1 - 2 * Dies (CP.kk v i)) lo hi top (32 * (j % 32) + i) (Dies (CP.kk v i))
  · simp [lcol_eq, classes1_eq, sum_range_succ, CP.kk, add_assoc]
  --> s : ℕ;  h : s / 32 < 17 ∧ s % 32 < 10
  --> ⊢ Term (fterm l (#A + 1 - 2 * Dies (cls A (site (-1) (-1) s))) lo hi top s (Dies (cls A (site (-1) (-1) s)))) l (sg * ff (flp A (site (-1) (-1) s)) (fgain (#(flp A (site (-1) (-1) s))) lo hi top (idx (-1) (-1) (site (-1) (-1) s)) (ind A (site (-1) (-1) s))))
  · simpa only [idx_site, dies_cls, card_flp] using (b.move n1 h).2 _

end CP
end
end

section -- A.Prior





open Finset Problem
noncomputable section
set_option maxHeartbeats 200000
seal Nat.add Nat.sub Nat.mul
namespace CP
/-! The a priori bound on the error. -/
open Real

@[irreducible] def resid (A : Conf) (q : ℕ) (g : Site → ℕ) : ℝ := B%64 * flux A fun z => sg * ff (flp A z) (g z) - sg * ff A q

variable {A B : Conf} {q q' t y : ℕ} {g g' : Site → ℕ}

theorem ff_mono (A) (h : q ≤ q') : sg * ff A q ≤ sg * ff A q' := by
  rify at h; rw [ff, ff]; apply sg_exp
  --> h : ↑q ≤ ↑q'
  --> ⊢ sg * (1 - (↑(EE A) + ↑(Yo #A) - sg * ↑q) / 16777216) ≤ sg * (1 - (↑(EE A) + ↑(Yo #A) - sg * ↑q') / 16777216)
  obtain a | a := sides <;> rw [a.2] <;> linarith

theorem resid_mono (h : q' ≤ q) (e : ∀ z, g z ≤ g' z) : resid A q g ≤ resid A q' g' := by
  grw [resid, resid, flux_mono fun z _ => sub_le_sub (ff_mono _ (e z)) (ff_mono A h)]

theorem err_eq (A q g) : deg A * err A q = flux A (fun z => err (flp A z) (g z)) + resid A q g := by
  simp only [err, resid, flux_sub, flux_mul, flux_const, flux_ext]; /-> ⊢ deg A * (18446744073709551616 * (sg * ext A - sg * ff A q - 6e-17)) = 18446744073709551616 * ((sg * (ext A * deg A) - sg * flux A fun x => ff (flp A x) (g x)) - 6e-17 * deg A) + 18446744073709551616 * ((sg * flux A fun x => ff (flp A x) (g x)) - sg * (ff A q * deg A)) -/ ring

theorem cell_lt {n} (h : #A < n) (e : n ≤ 113 := by omega) : cell A < n * 1024 := by have := cell_div (A := A); /-> this : #A ≤ 112 → cell A / 1024 = #A -/ omega

variable [Ok]

theorem cell_ok (h0 : 0 < #A) (h : #A < 112) : cellok (cell A) ≠ 0 := by
  have := a_cell (cell A); have := cell_eq A; have := plaq_le A; /-> this✝¹ : cell A < 114688 → cell A < 1024 ∨ 9 * (cell A / 1024) < cell A % 1024 ∨ cellok (cell A) = 1;  this✝ : cell A = stat plaq A + 1024 * #A;  this : stat plaq A ≤ 9 * #A -/ omega

theorem psi_pos (h : #A ≤ 112) (e : Psi (cell A) ≠ 0) : 0 < #A ∧ #A < 112 := by
  have := a_psi (cell A); have := cell_div h; /-> this✝ : cell A < 115712 → 5 * (cell A / 1024) * Psi (cell A) < 9223372036854775808 ∧ (1024 ≤ cell A ∧ cell A < 114688 ∨ Psi (cell A) = 0);  this : cell A / 1024 = #A -/ omega

def Costs (A : Conf) (ρ : Site → ℕ) (K : ℕ) : Prop :=
  ∃ f s, Sum2 f s ∧ s ≤ K / B%24 ∧ ∀ x y, kcost #A (kcl (code 3 3 A (x - 1) (y - 1))) (ρ (x, y)) ≤ f x y

theorem costs_cell (h0 : 0 < #A) (h : #A < 112) : Costs A (fun _ => B%24) (Kc (cell A)) := by
  have c := cell_ok h0 h
  --> c : cellok (cell A) ≠ 0
  simp only [cellok_eq, ite_ne_right_iff, cell_div h.le, cell_mod h.le] at c
  obtain ⟨s, a, b⟩ := rows_le A (kapY (4 * #A + pickK (cell A) % 4))
  --> s : ℝ
  --> a : s ≤ ∑ j ∈ range 49, ↑(kapY (4 * #A + pickK (cell A) % 4) j) * (RowB (#A) j + (if j < 36 then locC j 1 else 0) * ↑(stat plaq A))
  --> b : Sum2 (fun x y => ↑(∑ j ∈ range 49, kapY (4 * #A + pickK (cell A) % 4) j * RowV (#A) (kcl (code 3 3 A x y)) j) - ↑((∑ j ∈ range 49, kapY (4 * #A + pickK (cell A) % 4) j) * 1048576)) s
  have k := a_kap (4 * #A + pickK (cell A) % 4) (by omega)
  --> k : ∀ k < 102, kcost ((4 * #A + pickK (cell A) % 4) / 4) k 16777216 * 68719476736 ≤ ↑(∑ j ∈ range 49, kapY (4 * #A + pickK (cell A) % 4) j * RowV ((4 * #A + pickK (cell A) % 4) / 4) k j) - ↑((∑ j ∈ range 49, kapY (4 * #A + pickK (cell A) % 4) j) * 1048576)
  rw [show (4 * #A + _) / 4 = #A by omega] at k
  --> k : ∀ k < 102, kcost (#A) k 16777216 * 68719476736 ≤ ↑(∑ j ∈ range 49, … * RowV (#A) k j) - …
  replace a := a.trans c.1.2.1
  --> a : s ≤ ↑(Kc (cell A) * 4096)
  push_cast at a
  --> a : s ≤ ↑(Kc (cell A)) * 4096
  exact ⟨_, _, (b.mul (1 / B%36)).back 1 1, by linear_combination a / B%36, fun x y => by linear_combination k _ (a_kcl (code 3 3 A (x - 1) (y - 1)) code_lt).1 / B%36⟩

theorem resid_le {ρ K} (c : Costs A ρ K) (h : #A < 112) (hq : q ≤ Hi #A) (hg : ∀ z, g z ≤ q + (Kap (256 * #A + cls A z) - ρ z))
    (ht : (FF A + K) * exp (1 - (EE A + Yl #A) / B%24) ≤ t * exp (1 - y / B%24)) : resid A q g + 1 / 256 ≤ scale t y := by
  obtain ⟨_, s, b, a, k⟩ := c
  --> w✝ : ℤ → ℤ → ℝ;  s : ℝ;  b : Sum2 w✝ s;  a : s ≤ ↑K / 16777216
  --> k : ∀ (x y : ℤ), kcost (#A) (kcl (code 3 3 A (x - 1) (y - 1))) (ρ (x, y)) ≤ w✝ x y
  have f := flux_bound (A := A) (ρ := ρ) h (d := fun z => (Yo #A - Yo #(flp A z) + sg * (g z - q)) / B%24) (fun z => by
    --> z : Site
    --> ⊢ sg * ((↑(Yo #A) - ↑(Yo #(flp A z)) + sg * (↑(g z) - ↑q)) / 16777216) ≤ keff (#A) (cls A z) (ρ z)
    have := hg z
    --> this : g z ≤ q + (Kap (256 * #A + cls A z) - ρ z)
    rw [keff_eq, dies_cls, card_flp]
    --> ⊢ … ≤ (↑(Kap (256 * #A + cls A z) - ρ z) + sg * (↑(Yo #A) - ↑(Yo #(flp A z)))) / 16777216
    rify at this
    --> this : ↑(g z) ≤ ↑q + ↑(Kap (256 * #A + cls A z) - ρ z)
    obtain a | a := sides <;> rw [a.2] <;> linear_combination this / B%24) b k
  --> f : (flux A fun z => sg * rexp ((↑(EE A) - ↑(EE (flp A z))) / 16777216 + (↑(Yo #A) - ↑(Yo #(flp A z)) + sg * (↑(g z) - ↑q)) / 16777216) - sg) ≤ ↑(FF A) / 16777216 + s
  obtain ⟨Y, hY⟩ := Int.eq_ofNat_of_zero_le (show 0 ≤ EE A + Yl #A by have := log_nonneg A; /-> this : 0 ≤ EE A -/ omega)
  --> Y : ℕ;  hY : EE A + ↑(Yl #A) = ↑Y
  obtain ⟨u, v⟩ := ff_le h.le hq hY.ge
  --> u : 0 < ff A q;  v : ff A q ≤ rexp (1 - ↑Y / 16777216)
  rify at hY
  --> hY : ↑(EE A) + ↑(Yl #A) = ↑Y
  grw [show FF A / B%24 + s ≤ (FF A + K) / B%24 by linear_combination a] at f
  --> f : … ≤ (↑(FF A) + ↑K) / 16777216
  have : B%64 * (ff A q * ((FF A + K) / B%24)) ≤ B%40 * t * exp (1 - y / B%24) := by
    obtain e | e := le_total (FF A + K : ℝ) 0
    --> e : ↑(FF A) + ↑K ≤ 0
    · grw [e]; simp; /-> ⊢ 0 ≤ 1099511627776 * ↑t * rexp (1 - ↑y / 16777216) -/ positivity
    --> e : 0 ≤ ↑(FF A) + ↑K
    · rw [← hY] at v; grw [v]; /-> v : ff A q ≤ rexp (1 - (↑(EE A) + ↑(Yl #A)) / 16777216)  ⊢ 18446744073709551616 * (rexp (1 - (↑(EE A) + ↑(Yl #A)) / 16777216) * ((↑(FF A) + ↑K) / 16777216)) ≤ … -/ linear_combination B%40 * ht
  grw [← scale_spec, ← this, ← f, ← flux_mul, resid]
  --> ⊢ (18446744073709551616 * flux A fun z => sg * ff (flp A z) (g z) - sg * ff A q) + 1 / 256 ≤ (18446744073709551616 * flux A fun x => ff A q * (sg * rexp ((↑(EE A) - ↑(EE (flp A x))) / 16777216 + (↑(Yo #A) - ↑(Yo #(flp A x)) + sg * (↑(g x) - ↑q)) / 16777216) - sg)) + 1 / 256
  gcongr 2
  --> ⊢ (flux A …) ≤ …
  refine flux_mono fun z _ => ?_
  --> z : Site;  x✝ : 0 < rate A z
  --> ⊢ … ≤ ff A q * (sg * rexp ((↑(EE A) - ↑(EE (flp A z))) / 16777216 + (↑(Yo #A) - ↑(Yo #(flp A z)) + sg * (↑(g z) - ↑q)) / 16777216) - sg)
  simp only [ff, mul_sub (exp _), mul_left_comm (exp _), ← exp_add]
  --> ⊢ sg * rexp (1 - (↑(EE (flp A z)) + ↑(Yo #(flp A z)) - sg * ↑(g z)) / 16777216) - sg * rexp (1 - (↑(EE A) + ↑(Yo #A) - sg * ↑q) / 16777216) ≤ sg * rexp (1 - (↑(EE A) + ↑(Yo #A) - sg * ↑q) / 16777216 + …) - rexp (1 - (↑(EE A) + ↑(Yo #A) - sg * ↑q) / 16777216) * sg
  ring_nf; rfl

theorem resid_src (h0 : 0 < #A) (h : #A < 112) (hq : q ≤ Hi #A) (hg : ∀ z, g z ≤ q + (Kap (256 * #A + cls A z) - B%24)) :
    resid A q g + 1 / 256 ≤ Src (cell A) := by
  have := cell_eq A; have := plaq_le A
  --> this✝ : cell A = stat plaq A + 1024 * #A;  this : stat plaq A ≤ 9 * #A
  obtain ⟨a, b, d⟩ := a_pick (cell A) (by omega)
  --> a : pickF (cell A) < Qc (cell A / 1024);  b : 0 < Qa (pickF (cell A))
  --> d : 9 * (cell A / 1024) < cell A % 1024 ∨ 0 < depth (cell A)
  have c := le_bound h.le (cell_div h.le ▸ a)
  --> c : 70368744177664 + (↑(Qa (pickF (cell A))) * FF A - 64 * EE A) ≤ 64 * ↑(bound (pickF (cell A)) (cell A))
  rw [Src_eq, if_pos (by omega)]
  --> ⊢ resid A q g + 1 / 256 ≤ ↑(scale ((1073741824 + (Qa (pickF (cell A)) - 1)) / Qa (pickF (cell A))) (depth (cell A)))
  refine resid_le (costs_cell h0 h) h hq hg ?_
  --> ⊢ (↑(FF A) + ↑(Kc (cell A))) * rexp (1 - (↑(EE A) + ↑(Yl #A)) / 16777216) ≤ ↑… * rexp (1 - ↑(depth (cell A)) / 16777216)
  have e := depth_eq (cell A)
  --> e : depth (cell A) = 1099528404992 + Yl (cell A / 1024) - (bound (pickF (cell A)) (cell A) + (Qa (pickF (cell A)) * Kc (cell A) + 63) / 64)
  rw [cell_div h.le] at e
  --> e : depth (cell A) = 1099528404992 + Yl #A - …
  generalize Qa _ = α at *
  --> α : ℕ;  b : 0 < α
  --> c : 70368744177664 + (↑α * FF A - 64 * EE A) ≤ 64 * ↑(bound (pickF (cell A)) (cell A))
  --> e : depth (cell A) = 1099528404992 + Yl #A - (bound (pickF (cell A)) (cell A) + (α * Kc (cell A) + 63) / 64)
  --> ⊢ … ≤ ↑((1073741824 + (α - 1)) / α) * …
  have k : 64 * depth (cell A) + α * FF A + (α * Kc (cell A) : ℕ) ≤ B%30 + 64 * (EE A + Yl #A) := by omega
  rify at k
  --> k : 64 * ↑(depth (cell A)) + ↑α * ↑(FF A) + ↑α * ↑(Kc (cell A)) ≤ 1073741824 + 64 * (↑(EE A) + ↑(Yl #A))
  calc _ ≤ B%30 / α * exp (α * (FF A + Kc (cell A)) / B%30 - 1) * exp (1 - (EE A + Yl #A) / B%24) := by
        grw [← add_one_le_exp (_ - 1)]; /-> ⊢ … ≤ 1073741824 / ↑α * (… - 1 + 1) * … -/ exact le_of_eq (by field)
    _ ≤ _ := by
      rw [mul_assoc, ← exp_add]
      --> ⊢ 1073741824 / ↑α * rexp (… - 1 + …) ≤ …
      exact mul_le_mul (mod_cast le_cdiv B%30 _ α (by omega)) (exp_le_exp.2 (by linear_combination k / B%30)) (exp_nonneg _) (by simp)

theorem guide (h0 : 0 < #A) (h : #A < 112) : flux A (fun z => Psi (cell (flp A z))) + Src (cell A) ≤ deg A * Psi (cell A) := by
  have c := cell_ok h0 h
  --> c : cellok (cell A) ≠ 0
  simp only [cellok_eq, ite_ne_right_iff, cell_div h.le, cell_mod h.le] at c
  obtain ⟨w, -, c, d⟩ := c.1
  --> w : 0 < cellW (cell A)
  --> c : cellW (cell A) * ∑ x ∈ range 49, ↑(cellY (cell A) x) * (RowB (#A) x + (if x < 36 then locC x 1 else 0) * ↑(stat plaq A)) + ↑(Src (cell A)) ≤ 0
  --> d : ∀ k < 102, ↑(Cc (Cls (krep k))) * (↑(Psi (cell A + Off (Cls (krep k)) - 2048)) - ↑(Psi (cell A))) ≤ cellW (cell A) * (↑(∑ x ∈ range 49, cellY (cell A) x * RowV (#A) k x) - ↑((∑ x ∈ range 49, cellY (cell A) x) * 1048576))
  obtain ⟨s, a, b⟩ := rows_le A (cellY (cell A))
  --> s : ℝ
  --> a : s ≤ ∑ j ∈ range 49, ↑(cellY (cell A) j) * (RowB (#A) j + (if j < 36 then locC j 1 else 0) * ↑(stat plaq A))
  --> b : Sum2 (fun x y => ↑(∑ j ∈ range 49, cellY (cell A) j * RowV (#A) (kcl (code 3 3 A x y)) j) - ↑((∑ j ∈ range 49, cellY (cell A) j) * 1048576)) s
  have := (sum2_flux A fun z => Psi (cell (flp A z)) - Psi (cell A)).le ((b.back 1 1).mul (cellW (cell A))) fun x y => by
    --> x y : ℤ
    --> ⊢ ↑(rate A (x, y)) * (↑(Psi (cell (flp A (x, y)))) - ↑(Psi (cell A))) ≤ cellW (cell A) * (↑(∑ j ∈ range 49, cellY (cell A) j * RowV (#A) (kcl (code 3 3 A (x - 1) (y - 1))) j) - ↑((∑ j ∈ range 49, cellY (cell A) j) * 1048576))
    obtain ⟨k, e, -⟩ := a_kcl (code 3 3 A (x - 1) (y - 1)) code_lt
    --> k : kcl (code 3 3 A (x - 1) (y - 1)) < 102
    --> e : Cls (krep (kcl (code 3 3 A (x - 1) (y - 1)))) = Cls (code 3 3 A (x - 1) (y - 1))
    grw [← d _ k, e, ← cc_cls, ← cell_flp, cls]
  --> this : (flux A fun z => ↑(Psi (cell (flp A z))) - ↑(Psi (cell A))) ≤ cellW (cell A) * s
  rw [flux_sub, flux_const] at this
  --> this : (flux A fun z => ↑(Psi (cell (flp A z)))) - ↑(Psi (cell A)) * deg A ≤ cellW (cell A) * s
  linear_combination this + c + cellW (cell A) * a

theorem err_le (h : #A ≤ 112) (q) : err A q ≤ Psi (cell A) := by
  refine le_trans (b := err A 0) (by grw [err, err, ff_mono A q.zero_le]) ?_
  --> ⊢ err A 0 ≤ ↑(Psi (cell A))
  suffices ∀ (k : ℕ) A, #A ≤ 112 → err A 0 ≤ Psi (cell A) + max 0 (B%66 - k / B%18 : ℝ) by
    --> this : ∀ (k : ℕ) (A : Finset Site), #A ≤ 112 → err A 0 ≤ ↑(Psi (cell A)) + max 0 (73786976294838206464 - ↑k / 262144)
    obtain ⟨k, e⟩ := exists_nat_ge (B%84 : ℝ)
    --> k : ℕ;  e : 19342813113834066795298816 ≤ ↑k
    grw [this k A h, ← e]; /-> ⊢ ↑(Psi (cell A)) + max 0 (73786976294838206464 - 19342813113834066795298816 / 262144) ≤ ↑(Psi (cell A)) -/ norm_num
  intro k
  --> k : ℕ
  --> ⊢ ∀ (A : Finset Site), #A ≤ 112 → err A 0 ≤ ↑(Psi (cell A)) + max 0 (73786976294838206464 - ↑k / 262144)
  induction k with
  | zero =>
    --> ⊢ ∀ (A : Finset Site), #A ≤ 112 → err A 0 ≤ ↑(Psi (cell A)) + max 0 (73786976294838206464 - ↑0 / 262144)
    intro A h
    --> h✝ : #A✝ ≤ 112;  A : Finset Site
    grw [← le_max_right, err, ← (abs_le.1 (ff_abs h (Nat.zero_le _))).1, ← (Psi _).zero_le]
    --> ⊢ 18446744073709551616 * (sg * ext A - -3 - 6e-17) ≤ ↑0 + (73786976294838206464 - ↑0 / 262144)
    obtain a | a := sides <;> norm_num [a] <;> linarith [ext_nonneg A, ext_le_one A]
  | succ k ih =>
    --> ih : ∀ (A : Finset Site), #A ≤ 112 → err A 0 ≤ ↑(Psi (cell A)) + max 0 (73786976294838206464 - ↑k / 262144)
    --> ⊢ ∀ (A : Finset Site), #A ≤ 112 → err A 0 ≤ ↑(Psi (cell A)) + max 0 (73786976294838206464 - ↑(k + 1) / 262144)
    intro A h
    --> h✝ : #A✝ ≤ 112;  A : Finset Site
    obtain rfl | h0 := A.eq_empty_or_nonempty
    --> A : Conf;  h : #∅ ≤ 112
    --> ⊢ err ∅ 0 ≤ ↑(Psi (cell ∅)) + max 0 (73786976294838206464 - ↑(k + 1) / 262144)
    · exact le_trans (b := 0) (by norm_num [err, ff, a_band, ext_empty]) (by positivity)
    --> h0 : A.Nonempty
    obtain e | h := h.eq_or_lt
    --> e : #A = 112
    · refine le_trans (b := 0) ?_ (by positivity)
      --> ⊢ err A 0 ≤ 0
      obtain ⟨u, -⟩ := ff_le (y := 0) h (Nat.zero_le _) (by have := log_nonneg A; omega)
      --> u : 0 < ff A 0
      rw [err, sg_eq, sd_eq, Nat.cast_one]; /-> ⊢ 18446744073709551616 * ((2 * 1 - 1) * ext A - (2 * 1 - 1) * ff A 0 - 6e-17) ≤ 0 -/ linarith [ext_large A e.ge]
    --> h : #A < 112
    have a := flux_mono (A := A) fun z _ => ih (flp A z) (by rw [← card_flp]; /-> z : Site;  x✝ : 0 < rate A z  ⊢ #A + 1 - 2 * ind A z ≤ 112 -/ omega)
    --> a : (flux A fun z => err (flp A z) 0) ≤ flux A fun z => ↑(Psi (cell (flp A z))) + max 0 (73786976294838206464 - ↑k / 262144)
    rw [flux_add, flux_const] at a
    --> a : (flux A fun z => err (flp A z) 0) ≤ (flux A fun z => ↑(Psi (cell (flp A z)))) + … * deg A
    obtain ⟨b, c⟩ := deg_bounds A
    --> b : ↑(#A) ≤ deg A;  c : deg A ≤ 5 * ↑(#A)
    grw [h] at c
    --> c : deg A < 5 * ↑112
    have d : 0 < deg A := b.trans_lt' (by positivity)
    have r := resid_src (g := fun _ => 0) h0.card_pos h (Nat.zero_le _) (by simp)
    --> r : (resid A 0 fun x => 0) + 1 / 256 ≤ ↑(Src (cell A))
    refine le_trans (b := Psi (cell A) + max 0 (B%66 - k / B%18 : ℝ) - 1 / B%18) (le_of_mul_le_mul_left ?_ d) (by clear * -; /-> ⊢ ↑(Psi (cell A)) + max 0 (73786976294838206464 - ↑k / 262144) - 1 / 262144 ≤ … -/ grind)
    --> ⊢ deg A * err A 0 ≤ deg A * (↑(Psi (cell A)) + max 0 (73786976294838206464 - ↑k / 262144) - 1 / 262144)
    push_cast at c
    --> c : deg A < 5 * 112
    linear_combination err_eq A 0 (fun _ => 0) + a + r + guide h0.card_pos h + c / B%18

end CP
end
end

section -- A.Screen


open Finset Problem
noncomputable section
set_option maxHeartbeats 200000
seal Nat.add Nat.sub Nat.mul
namespace CP
/-! A sharper bound on the residual, from the logarithms of the neighbours. -/
open Real

variable [Ok] {A : Conf} {lo hi top q k v l s e u zr zc : ℕ} {ρ : Site → ℕ}

def cutAt (A : Conf) (zr zc : ℕ) (z : Site) : ℕ := cutof #A zr zc (idx (-1) (-1) z) (cls A z)

theorem Board.vals (r : Board A lo hi top) (n : #A ≤ 112) : Is PhiE (valL lo hi top) A ∧ Is PhiF (valF lo hi top) A := by
  let U (p) := Both p % B%32
  let V (p) := Both p / B%32
  have a (w s) : rowL w s = grow U U B%48 w s ∧ rowF w s = grow V V 281473902968832 w s := by simp [rowL_eq, rowF_eq, grow, ladder, U, V]
  rw [valL_eq, valF_eq, longL_eq, longF_eq]
  refine ⟨winE.val (c := B%48) (U := U) (V := U) n (by simp +contextual [U, a_both]) r fun l h => ?_,
    winF.val (c := 281473902968832) (U := V) (V := V) n (fun p h => by have := a_both p h; unfold V; omega) r fun l h => ?_⟩ <;>
  simp [blockL_eq, blockF_eq, gblock, ladder, strip, sum_range_succ, wclass, a, show l / B%59 % 32 = l / B%59 by omega]

omit [Ok] in
theorem sg_one : sg = 1 := by norm_num [sg_eq, sd_eq]
theorem ff_add : ff A (q + k) = exp (q / B%24) * ff A k := by simp only [ff, sg_one, ← exp_add, Nat.cast_add]; /-> ⊢ rexp (1 - (↑(EE A) + ↑(Yo #A) - 1 * (↑q + ↑k)) / 16777216) = rexp (↑q / 16777216 + (1 - (↑(EE A) + ↑(Yo #A) - 1 * ↑k) / 16777216)) -/ ring_nf

theorem Term.raise (h : Term v (l + k) (sg * ff A 0)) : Term v l (ff A k) := fun c => by
  --> ⊢ ff A k ≤ sg * rexp (1 - (↑l - 281474976710656) / 16777216) / 70368744177664 * ↑v
  have := h c
  --> this : sg * ff A 0 ≤ sg * rexp (1 - (↑(l + k) - 281474976710656) / 16777216) / 70368744177664 * ↑v
  simp only [sg_one, one_mul] at this ⊢
  --> this : ff A 0 ≤ rexp (1 - (↑(l + k) - 281474976710656) / 16777216) / 70368744177664 * ↑v
  --> ⊢ ff A k ≤ rexp (1 - (↑l - 281474976710656) / 16777216) / 70368744177664 * ↑v
  grw [← add_zero k, ff_add, this, ← mul_assoc, mul_div, ← exp_add, Nat.cast_add]
  --> ⊢ rexp (↑k / 16777216 + (1 - (↑l + ↑k - 281474976710656) / 16777216)) / 70368744177664 * ↑v ≤ …
  ring_nf; /-> ⊢ rexp (16777217 + ↑l * (-1 / 16777216)) * ↑v * (1 / 70368744177664) ≤ rexp (16777217 + ↑l * (-1 / 16777216)) * ↑v * (1 / 70368744177664) -/ rfl

theorem Board.eterm (b : Board A lo hi top) (n : #A < 112) (hs : s / 32 < 17 ∧ s % 32 < 10) :
    Term (eterm l #(flp A (site (-1) (-1) s)) lo hi top s (ind A (site (-1) (-1) s))) l (sg * ff (flp A (site (-1) (-1) s)) 0) := by
  have t {B x y u z} (m : Same B (flp A z)) (b : Board B x y u) : Term (ratio l (level (valL x y u) #(flp A z) 0)) l (sg * ff (flp A z) 0) := by
    have := m.card.trans_le (flp_le n)
    --> this : #B ≤ 112
    rw [← m.card, ← m.ff]; /-> ⊢ Term (ratio l (level (valL x y u) (#B) 0)) l (sg * ff B 0) -/ exact term_ratio (b.vals this).1 this (Nat.zero_le _)
  simp only [eterm_eq]
  refine iteInduction (motive := (Term · _ _)) (fun _ => ?_) fun c => ?_
  --> x✝ : CP.quick lo hi top s (ind A (site (-1) (-1) s)) = 0
  --> ⊢ Term (efar l (#(flp A (site (-1) (-1) s))) lo hi top s (ind A (site (-1) (-1) s))) l …
  · have g (n p) : efar l n lo hi top s p = CP.next lo hi top s p (fun x y u => ratio l (level (valL x y u) n 0)) B%55 := by rw [efar_eq, CP.next]
    obtain e | ⟨B, _, h, u, m, b, e⟩ := b.next ℕ hs <;> simp only [g, e]
    --> e : CP.next lo hi top s (ind A (site (-1) (-1) s)) = fun x z => z
    --> ⊢ Term 36028797018963968 l (sg * ff (flp A (site (-1) (-1) s)) 0)
    exacts [by simp [Term], t m b]
  --> c : ¬CP.quick lo hi top s (ind A (site (-1) (-1) s)) = 0
  --> ⊢ Term (ratio l (level (enear (CP.quick lo hi top s (ind A (site (-1) (-1) s))) ((if s % 32 = 0 then 16 * top else top) + P2 (4 * (s % 32 - 1) % 64) * (1 - ind A (site (-1) (-1) s) % 2) - P2 (4 * (s % 32 - 1) % 64) * (ind A (site (-1) (-1) s) % 2))) (#(flp A (site (-1) (-1) s))) 0)) l …
  obtain ⟨B, m, e, a, c⟩ := b.quick rfl c
  --> B : Conf;  m : Same B (flp A (site (-1) (-1) s));  e : Box B 0 8 0 8
  --> a : CP.quick lo hi top s (ind A (site (-1) (-1) s)) = pw 256 2 B
  --> c : (if s % 32 = 0 then 16 * top else top) + P2 (4 * (s % 32 - 1) % 64) * (1 - ind A (site (-1) (-1) s) % 2) - P2 (4 * (s % 32 - 1) % 64) * (ind A (site (-1) (-1) s) % 2) = pw 1 16 B
  have v (l u) : enear l u = valL l 0 u := by
    rw [enear_eq, valL_eq, if_pos rfl]
    refine ite_eq_left_iff.2 fun e => ?_
    --> e : ¬16777216 ≤ u  ⊢ (long)
    simp only [blockL_eq, show u < B%24 ∧ u < B%28 by omega, if_true]
    by_cases c : u < B%20 <;> simp only [c, if_true, if_false]
  rw [a, c, v]; /-> ⊢ Term (ratio l (level (valL (pw 256 2 B) 0 (pw 1 16 B)) (#(flp A (site (-1) (-1) s))) 0)) l … -/ exact t m e.pw

theorem Board.esum (b : Board A lo hi top) (n : #A < 112) :
    Term (esum l #A zr zc lo hi top) l (CP.flux A fun z => ff (flp A z) (Kap (256 * #A + cls A z) - cutAt A zr zc z % B%24)) := by
  rw [esum_eq]
  --> ⊢ Term (have col := fun j v => if v = 0 then 0 else ecol l (#A) zr zc lo hi top j v 0; ∑ j ∈ range 17, col j (CP.triple lo hi j)) l …
  refine b.sum_cols (ecol l #A zr zc lo hi top · · 0) (fun s k => CP.eterm (l + (Kap (256 * #A + k) - cutof #A zr zc s k % B%24)) (#A + 1 - 2 * Dies k) lo hi top s (Dies k)) ?_ fun s h => ?_
  --> ⊢ ∀ (j v : ℕ), ecol l (#A) zr zc lo hi top j v 0 = ∑ i ∈ range 10, if Cc (CP.kk v i) = 0 then 0 else Cc (CP.kk v i) * CP.eterm (l + (Kap (256 * #A + CP.kk v i) - cutof (#A) zr zc (32 * (j % 32) + i) (CP.kk v i) % 16777216)) (#A + 1 - 2 * Dies (CP.kk v i)) lo hi top (32 * (j % 32) + i) (Dies (CP.kk v i))
  · simp [ecol_eq, classes1_eq, sum_range_succ, CP.kk, add_assoc]
  --> s : ℕ;  h : s / 32 < 17 ∧ s % 32 < 10
  --> ⊢ Term (CP.eterm (l + (Kap (256 * #A + cls A (site (-1) (-1) s)) - cutof (#A) zr zc s (cls A (site (-1) (-1) s)) % 16777216)) (#A + 1 - 2 * Dies (cls A (site (-1) (-1) s))) lo hi top s (Dies (cls A (site (-1) (-1) s)))) l (ff (flp A (site (-1) (-1) s)) (Kap (256 * #A + cls A (site (-1) (-1) s)) - cutAt A zr zc (site (-1) (-1) s) % 16777216))
  · simpa only [dies_cls, card_flp, cutAt, idx_site] using (b.eterm n h).raise

def Bill (A : Conf) (ρ : Site → ℕ) (s : ℕ) : Prop :=
  Term s 0 (CP.flux A fun z => sg * exp (1 - ((0 : ℕ) - B%48) / B%24) / B%46 * (ρ z / B%24 % B%32 : ℕ))

theorem Cols.bill {x y u b} (C : Cols A x y u) (h : b / 32768 % 32 ≤ 29)
    (B : Box A (x + 2) (x + 2 + (b / 1024 % 32 : ℕ)) (y + 2) (y + 2 + (b / 32768 % 32 : ℕ))) :
    Bill A (fun z => cutof #A zr zc (idx x y z - 33) (cls A z)) (C% (sksum #A zr zc b) u) := by
  rw [Bill, sksum_eq, flux_grid (x + (1 : ℕ)) (y + (1 : ℕ)) (b / 1024 % 32 + 2) (b / 32768 % 32 + 2) fun u v m => by have := B u v m; omega]
  refine .sum fun i _ => .sum fun j _ => ?_
  --> i : ℕ;  x✝¹ : i < b / 1024 % 32 + 2;  j : ℕ;  x✝ : j < b / 32768 % 32 + 2  ⊢ (long)
  simp only [skind_eq, C.column, P2_eq, C.spat (j := j) (by omega), add_assoc x, add_assoc y, ← Nat.cast_add, add_comm 1, ← site_at (j := j + 1) (by omega),
    idx_site, cc_cls, scut_eq]
  --> ⊢ Term (rate A (site x y (32 * (i + 1) + (j + 1))) * (cutof (#A) zr zc (32 * (i + 1) + (j + 1) - 33) (cls A (site x y (32 * (i + 1) + (j + 1)))) / 16777216 % 4294967296)) 0 (↑(rate A (site x y (32 * (i + 1) + (j + 1)))) * (sg * rexp (1 - (↑0 - 281474976710656) / 16777216) / 70368744177664 * ↑(cutof (#A) zr zc (32 * (i + 1) + (j + 1) - 33) (cls A (site x y (32 * (i + 1) + (j + 1)))) / 16777216 % 4294967296)))
  exact fun _ => by rw [Nat.cast_mul, mul_left_comm]

theorem Board.bill (b : Board A lo hi top) : Bill A (cutAt A zr zc) (ksum #A zr zc lo hi) := by
    rw [ksum_eq]
    --> ⊢ Bill A (cutAt A zr zc) (have col := fun j v => if v = 0 then 0 else kcol (#A) zr zc j v; ∑ j ∈ range 17, col j (CP.triple lo hi j))
    refine b.sum_cols (kcol #A zr zc) (fun s k => cutof #A zr zc s k / B%24 % B%32) ?_ fun s _ _ => by simp only [cutAt, idx_site, le_refl]
    --> ⊢ ∀ (j v : ℕ), kcol (#A) zr zc j v = ∑ i ∈ range 10, if Cc (CP.kk v i) = 0 then 0 else Cc (CP.kk v i) * (cutof (#A) zr zc (32 * (j % 32) + i) (CP.kk v i) / 16777216 % 4294967296)
    have z (a b : ℕ) : (if a = 0 then 0 else a * b) = a * b := by split_ifs with h <;> simp [h]
    simp only [z]
    --> ⊢ ∀ (j v : ℕ), kcol (#A) zr zc j v = ∑ x ∈ range 10, Cc (CP.kk v x) * (cutof (#A) zr zc (32 * (j % 32) + x) (CP.kk v x) / 16777216 % 4294967296)
    simp [z, kcol_eq, cutof_eq, classes1_eq, sum_range_succ, CP.kk, add_assoc, P2_eq, Nat.mul_add_div]

theorem Bill.costs {σ : Site → ℕ} (t : Bill A ρ s) (r : ∀ z, ρ z = cutof #A zr zc (σ z) (cls A z)) (n : #A < 112) (e : s < B%55) : Costs A (ρ · % B%24) s := by
  let c (z) : ℝ := (ρ z / B%24 % B%32 : ℕ)
  replace t : CP.flux A c ≤ s := le_of_mul_le_mul_left ((flux_mul _ c).ge.trans (t e)) (by simp [sg_one, exp_pos])
  refine ⟨_, _, (sum2_flux A c).mul (1 / B%24), by linear_combination t / B%24, fun x y => ?_⟩
  --> x y : ℤ
  --> ⊢ kcost (#A) (kcl (code 3 3 A (x - 1) (y - 1))) ((fun x => ρ x % 16777216) (x, y)) ≤ 1 / 16777216 * (↑(rate A (x, y)) * c (x, y))
  have k := a_kcl (code 3 3 A (x - 1) (y - 1)) code_lt
  --> k : kcl (code 3 3 A (x - 1) (y - 1)) < 102 ∧ Cls (krep (kcl (code 3 3 A (x - 1) (y - 1)))) = Cls (code 3 3 A (x - 1) (y - 1)) ∧ AuxK (kcl (code 3 3 A (x - 1) (y - 1))) % 16777216 = 4194304 ∧ Aux (code 3 3 A (x - 1) (y - 1) + auxB 12) = AuxK (kcl (code 3 3 A (x - 1) (y - 1)))
  obtain ⟨z, l, h⟩ : ∃ z < 16, ρ (x, y) = Trim (512 * (#A % 128) + 2 * cls A (x, y)) * z + Trim (512 * (#A % 128) + 2 * cls A (x, y) + 1) * (15 - z) :=
    ⟨_, Nat.mod_lt _ (by omega), (r _).trans ((cutof_eq ..).trans ((cutone_eq ..).trans (cutin_eq ..)))⟩
  have a := a_cheap #A n _ k.1 z l
  --> a : cheap (#A) (kcl (code 3 3 A (x - 1) (y - 1))) (Trim (512 * #A + 2 * Cls (krep (kcl (code 3 3 A (x - 1) (y - 1))))) * z + Trim (512 * #A + 2 * Cls (krep (kcl (code 3 3 A (x - 1) (y - 1)))) + 1) * (15 - z)) ≠ 0
  rw [Nat.mod_eq_of_lt (by omega)] at h
  --> h : ρ (x, y) = Trim (512 * #A + 2 * cls A (x, y)) * z + Trim (512 * #A + 2 * cls A (x, y) + 1) * (15 - z)
  simp only [cheap_eq, ite_ne_right_iff, k.2.1, show Cls (code 3 3 A (x - 1) (y - 1)) = cls A (x, y) from rfl, ← h, Nat.cast_mul, cc_cls] at a
  --> a : kcost (#A) (kcl (code 3 3 A (x - 1) (y - 1))) (ρ (x, y) % 16777216) * 16777216 ≤ ↑(rate A (x, y)) * ↑(ρ (x, y) / 16777216 % 4294967296) ∧ 1 ≠ 0
  linear_combination a.1 / B%24

theorem sharpen_le : sharpen u s k l ≤ u := by rw [sharpen_eq]; /-> ⊢ (if s < 36028797018963968 then min u (max (u / 16) (scale ((s - k * 70368744177664) / 4194304 + 1) l)) else u) ≤ u -/ split_ifs <;> simp

def Covers (A : Conf) (ρ : Site → ℕ) (u : ℕ) : Prop := u ≤ Src (cell A) ∧ ∀ q ≤ Hi #A, ∀ g : Site → ℕ, (∀ z, g z ≤ q + (Kap (256 * #A + cls A z) - ρ z)) → resid A q g ≤ u

theorem covers_chance {f} (n0 : 0 < #A) (n : #A < 112) (hv : Is PhiE e A ∧ Is PhiF f A) (c : s < B%55 → Costs A (ρ · % B%24) s)
    (o : v = s ∨ v = Kc (cell A) + Kup (cell A)) : Covers A (fun z => grant (cell A) e f s (ρ z)) (chance (cell A) e f v) := by
  refine ⟨by simp [chance_eq], fun q hq g hg => ?_⟩
  --> q : ℕ;  hq : q ≤ Hi #A;  g : Site → ℕ
  --> hg : ∀ (z : Site), g z ≤ q + (Kap (256 * #A + cls A z) - (fun z => grant (cell A) e f s (ρ z)) z)
  --> ⊢ resid A q g ≤ ↑(chance (cell A) e f v)
  have := log_nonneg A
  --> this : 0 ≤ EE A
  unfold Is at hv
  --> hv : ↑e = 281474976710656 + EE A ∧ ↑f = 281474976710656 + FF A
  have t {σ w v} (c : v < B%55 → Costs A σ w) (l : w ≤ v) (hg : ∀ z, g z ≤ q + (Kap (256 * #A + cls A z) - σ z)) (k : asked (cell A) e f v < Src (cell A)) :
      resid A q g ≤ asked (cell A) e f v := by
    have a : (e + Yl #A - B%48 : ℕ) = EE A + Yl #A ∧ FF A + w ≤ (f + v - B%48 : ℕ) := by clear * - hv this l; omega
    rify at a
    --> a : ↑(e + Yl #A - 281474976710656) = ↑(EE A) + ↑(Yl #A) ∧ ↑(FF A) + ↑w ≤ ↑(f + v - 281474976710656)
    have l : v < B%55 := by_contra fun l => k.ne (by rw [asked_eq, if_neg l])
    rw [asked_eq, if_pos l, cell_div n.le]
    --> ⊢ resid A q g ≤ ↑(scale (f + v - 281474976710656) (e + Yl #A - 281474976710656))
    exact le_of_add_le_of_nonneg_left (resid_le (c l) n hq hg (by grw [a.1, a.2])) (by simp)
  suffices resid A q g ≤ Src (cell A) ∧ (asked (cell A) e f v < Src (cell A) → resid A q g ≤ asked (cell A) e f v) by
    --> this : resid A q g ≤ ↑(Src (cell A)) ∧ (asked (cell A) e f v < Src (cell A) → resid A q g ≤ ↑(asked (cell A) e f v))
    rw [chance_eq]
    --> ⊢ resid A q g ≤ ↑(min (asked (cell A) e f v) (Src (cell A)))
    obtain k | k := lt_or_ge (asked (cell A) e f v) (Src (cell A))
    --> k : asked (cell A) e f v < Src (cell A)
    · rw [min_eq_left k.le]; /-> ⊢ resid A q g ≤ ↑(asked (cell A) e f v) -/ exact this.2 k
    --> k : Src (cell A) ≤ asked (cell A) e f v
    · rw [min_eq_right k]; /-> ⊢ resid A q g ≤ ↑(Src (cell A)) -/ exact this.1
  by_cases k : s ≤ Kc (cell A) + Kup (cell A) ∧ asked (cell A) e f s < Src (cell A) <;> simp only [grant_eq, k, and_self, if_true, if_false] at hg
  --> k : s ≤ Kc (cell A) + Kup (cell A) ∧ asked (cell A) e f s < Src (cell A)
  --> hg : ∀ (z : Site), g z ≤ q + (Kap (256 * #A + cls A z) - ρ z % 16777216)
  · have m : s ≤ v := by clear * - o k; omega
    exact ⟨(t c le_rfl hg k.2).trans (Nat.cast_le.2 k.2.le), t (fun l => c (m.trans_lt l)) m hg⟩
  --> k : ¬(s ≤ Kc (cell A) + Kup (cell A) ∧ asked (cell A) e f s < Src (cell A))
  --> hg : ∀ (z : Site), g z ≤ q + (Kap (256 * #A + cls A z) - 16777216)
  · exact ⟨le_of_add_le_of_nonneg_left (resid_src n0 n hq hg) (by simp), fun l => t (fun _ => costs_cell n0 n) (by clear * - o k l; obtain rfl | rfl := o <;> omega) hg l⟩

theorem Covers.mix (a : Covers A ρ u) (b : Covers A ρ v) (l) : Covers A ρ (min u (max l v)) :=
  ⟨inf_le_left.trans a.1, fun q h g e => by push_cast; /-> ⊢ resid A q g ≤ min (↑u) (max ↑l ↑v) -/ exact le_min (a.2 q h g e) (le_max_of_le_right (b.2 q h g e))⟩

theorem le_grant {f} : v % B%24 ≤ grant k e f s v := by rw [grant_eq]; /-> ⊢ v % 16777216 ≤ if s ≤ Kc k + Kup k ∧ asked k e f s < Src k then v % 16777216 else 16777216 -/ split_ifs <;> omega

theorem Covers.sharpen (h : Covers A ρ u) (r : ∀ z, cutAt A zr zc z % B%24 ≤ ρ z) (b : Board A lo hi top) (n : #A < 112) (v : Is PhiE e A) :
    Covers A ρ (sharpen u (esum (level e #A 0) #A zr zc lo hi top) (dgr A) (e + Yl #A - B%48)) := by
  refine ⟨sharpen_le.trans h.1, fun q hq g hg => ?_⟩
  --> q : ℕ;  hq : q ≤ Hi #A;  g : Site → ℕ;  hg : ∀ (z : Site), g z ≤ q + (Kap (256 * #A + cls A z) - ρ z)
  --> ⊢ resid A q g ≤ ↑…
  have S := b.esum (l := level e #A 0) (zr := zr) (zc := zc) n
  --> S : Term (esum (level e (#A) 0) (#A) zr zc lo hi top) (level e (#A) 0) (flux A fun z => ff (flp A z) (Kap (256 * #A + cls A z) - cutAt A zr zc z % 16777216))
  generalize esum _ _ _ _ _ _ _ = s at *
  --> s : ℕ
  --> S : Term s (level e (#A) 0) (flux A fun z => ff (flp A z) (Kap (256 * #A + cls A z) - cutAt A zr zc z % 16777216))
  --> ⊢ resid A q g ≤ ↑(CP.sharpen u s (dgr A) (e + Yl #A - 281474976710656))
  rw [sharpen_eq]
  --> ⊢ resid A q g ≤ ↑(if s < 36028797018963968 then min u (max (u / 16) (scale ((s - dgr A * 70368744177664) / 4194304 + 1) (e + Yl #A - 281474976710656))) else u)
  split_ifs with c
  swap; /-> c : ¬s < 36028797018963968  ⊢ resid A q g ≤ ↑u -/ exact h.2 q hq g hg
  --> c : s < 36028797018963968  ⊢ resid A q g ≤ ↑(min u …)
  rw [Nat.cast_min, Nat.cast_max]
  --> ⊢ resid A q g ≤ min (↑u) (max ↑(u / 16) ↑…)
  refine le_min (h.2 q hq g hg) (le_max_of_le_right ?_)
  --> ⊢ resid A q g ≤ ↑(scale ((s - dgr A * 70368744177664) / 4194304 + 1) (e + Yl #A - 281474976710656))
  replace hg (z) := (hg z).trans (add_le_add le_rfl (tsub_le_tsub_left (r z) _))
  --> hg : ∀ (z : Site), g z ≤ q + (Kap (256 * #A + cls A z) - cutAt A zr zc z % 16777216)
  obtain ⟨p, f⟩ := ff_le (y := e + Yl #A - B%48) n.le hq (by have := log_nonneg A; unfold Is at v; /-> v : ↑e = 281474976710656 + EE A;  this : 0 ≤ EE A  ⊢ ↑(e + Yl #A - 281474976710656) ≤ EE A + ↑(Yl #A) -/ omega)
  --> p : 0 < ff A q;  f : ff A q ≤ rexp (1 - ↑(e + Yl #A - 281474976710656) / 16777216)
  replace S := S c
  --> S : … ≤ sg * rexp (1 - (↑(level e (#A) 0) - 281474976710656) / 16777216) / 70368744177664 * ↑s
  rw [(level_spec v n.le (Nat.zero_le _)).2, sg_one] at S
  --> S : … ≤ 1 * ff A 0 / 70368744177664 * ↑s
  have t : s ≤ dgr A * B%46 + ((s - dgr A * B%46) / B%22 + 1) * B%22 := by omega
  generalize _ / B%22 + 1 = T at *
  --> T : ℕ;  t : s ≤ dgr A * 70368744177664 + T * 4194304
  --> ⊢ resid A q g ≤ ↑(scale T (e + Yl #A - 281474976710656))
  grw [resid_mono le_rfl hg, ← scale_spec, ← f, resid]
  --> ⊢ (18446744073709551616 * flux A fun z => sg * ff (flp A z) (q + (Kap (256 * #A + cls A z) - cutAt A zr zc z % 16777216)) - sg * ff A q) ≤ 1099511627776 * ↑T * ff A q + 1 / 256
  simp only [sg_one, one_mul, flux_sub, flux_const, ff_add, flux_mul]
  --> ⊢ 18446744073709551616 * ((rexp (↑q / 16777216) * flux A fun x => ff (flp A x) (Kap (256 * #A + cls A x) - cutAt A zr zc x % 16777216)) - ff A q * deg A) ≤ …
  have p := (ff_le (y := 0) n.le (Nat.zero_le _) (by have := log_nonneg A; omega)).1
  --> p : 0 < ff A 0
  grw [S, t, show ff A q = exp (q / B%24) * ff A 0 by rw [← ff_add, add_zero]]
  --> ⊢ 18446744073709551616 * (rexp (↑q / 16777216) * (1 * ff A 0 / 70368744177664 * ↑(dgr A * 70368744177664 + T * 4194304)) - rexp (↑q / 16777216) * ff A 0 * deg A) ≤ 1099511627776 * ↑T * (rexp (↑q / 16777216) * ff A 0) + 1 / 256
  push_cast [dgr_eq]; /-> ⊢ 18446744073709551616 * (rexp (↑q / 16777216) * (1 * ff A 0 / 70368744177664 * (deg A * 70368744177664 + ↑T * 4194304)) - …) ≤ … -/ linarith

end CP
end
end

section -- A.Prob

open Finset Problem
noncomputable section
set_option maxHeartbeats 200000
seal Nat.add Nat.sub Nat.mul
namespace CP
/-! Upper bounds on expectations. -/
open MeasureTheory ProbabilityTheory Chance Real

/-- `f` is below a function of the numbers in `S` whose expectation is at most `c`. -/
inductive Ex (S : Set (List ℕ × ℕ)) (f : Draw → ℝ) (c : ℝ) : Prop
  | mk (g : Draw → ℝ) : (∀ d, f d ≤ g d) → (∀ d, 0 ≤ g d) → Measurable[cylinderEvents S] g → Integrable g law → ∫ d, g d ∂law ≤ c → Ex S f c

variable {S T : Set (List ℕ × ℕ)} {f g : Draw → ℝ} {a b : ℝ} {F : ℕ → Draw → ℝ} {c : ℕ → ℝ} {n j : ℕ}

theorem Ex.const (h : 0 ≤ a) (e : ∀ d, f d ≤ a) : Ex S f a := ⟨_, e, fun _ => h, measurable_const, by simp, by simp⟩

theorem Ex.mono : Ex S f a → S ⊆ T → (∀ d, g d ≤ f d) → a ≤ b → Ex T g b
  | ⟨u, l, p, m, i, e⟩, s, h, c => ⟨u, fun d => (h d).trans (l d), p, m.mono (cylinderEvents_mono s) le_rfl, i, e.trans c⟩

theorem Ex.add : Ex S f a → Ex S g b → Ex S (fun d => f d + g d) (a + b)
  | ⟨u, l, p, m, i, e⟩, ⟨v, l', p', m', i', e'⟩ =>
    ⟨_, fun d => add_le_add (l d) (l' d), fun d => add_nonneg (p d) (p' d), m.add m', i.add i', by grw [integral_add i i', e, e']⟩

theorem Ex.sum (h : ∀ i < n, Ex S (F i) (c i)) : Ex S (fun d => ∑ i ∈ range n, F i d) (∑ i ∈ range n, c i) := by
  induction n with
  --> h : ∀ i < 0, Ex S (F i) (c i)  ⊢ Ex S (fun d => ∑ i ∈ range 0, F i d) (∑ i ∈ range 0, c i)
  | zero => exact .const (by simp) (by simp)
  --> ih : (∀ i < n, Ex S (F i) (c i)) → Ex S (fun d => ∑ i ∈ range n, F i d) (∑ i ∈ range n, c i)
  --> h : ∀ i < n + 1, Ex S (F i) (c i)
  --> ⊢ Ex S (fun d => ∑ i ∈ range (n + 1), F i d) (∑ i ∈ range (n + 1), c i)
  | succ n ih => simpa only [sum_range_succ] using (ih (by grind)).add (h n (by simp))

theorem Ex.mul (h : Disjoint S T) (g0 : ∀ d, 0 ≤ g d) : Ex S f a → Ex T g b → Ex (S ∪ T) (fun d => f d * g d) (a * b)
  | ⟨u, l, p, m, i, e⟩, ⟨v, l', p', m', i', e'⟩ => by
    --> ⊢ Ex (S ∪ T) (fun d => f d * g d) (a * b)
    have k : iIndepFun (fun k (d : Draw) => d k) law := iIndepFun_infinitePi (X := fun _ => id) (by fun_prop)
    have : IndepFun u v law := indep_of_indep_of_le
      (indep_iSup_of_disjoint (fun i => (measurable_pi_apply i).comap_le) k.iIndep h) m.comap_le m'.comap_le
    refine ⟨_, fun d => mul_le_mul (l d) (l' d) (g0 d) (p d), fun d => mul_nonneg (p d) (p' d),
      .mul (m.mono (cylinderEvents_mono (by simp)) le_rfl) (m'.mono (cylinderEvents_mono (by simp)) le_rfl), this.integrable_mul i i', ?_⟩
    --> ⊢ ∫ (d : Draw), u d * v d ∂law ≤ a * b
    rw [this.integral_fun_mul_eq_mul_integral i.1 i'.1]
    --> ⊢ (∫ (x : Draw), u x ∂law) * ∫ (x : Draw), v x ∂law ≤ a * b
    exact mul_le_mul e e' (integral_nonneg p') ((integral_nonneg p).trans e)

theorem Ex.event {E : Set Draw} (h : MeasurableSet[cylinderEvents S] E) : Ex S (E.indicator 1) (law.real E) :=
  have m := cylinderEvents_le_pi _ h
  ⟨_, fun _ => le_rfl, Set.indicator_nonneg (by simp), measurable_const.indicator h, (integrable_const _).indicator m, (integral_indicator_one m).le⟩

theorem meas_randint (h : ([], j) ∈ S) (n) : Measurable[cylinderEvents S] (randint · j n) :=
  (measurable_randint j n).comp (f := fun (d : Draw) _ => d ([], j)) (.comp (g := fun x _ => x) (by fun_prop) (measurable_cylinderEvent_apply h))

theorem Ex.step (h : ∀ r < n, Ex T (F r) (c r)) (p : ∀ r d, 0 ≤ F r d) (hn : 0 < n) (e : ([], j) ∉ T) :
    Ex ({([], j)} ∪ T) (fun d => F (randint d j n) d) ((∑ r ∈ range n, c r) / n) := by
  refine (sum fun r hr => (event (E := {d | randint d j n = r}) (meas_randint (S := {([], j)}) rfl n (.singleton r))).mul
    (by simpa) (p r) (h r hr)).mono subset_rfl (fun d => by simp [Set.indicator, randint_lt, hn]) ?_
  --> ⊢ ∑ i ∈ range n, law.real {d | randint d j n = i} * c i ≤ (∑ r ∈ range n, c r) / ↑n
  rw [sum_div]
  --> ⊢ ∑ i ∈ range n, law.real {d | randint d j n = i} * c i ≤ ∑ i ∈ range n, c i / ↑n
  exact sum_le_sum fun r hr => by rw [law_randint j (mem_range.1 hr), one_div_mul_eq_div]

theorem Ex.part (i) : Ex S f a → Ex {k ∈ Set.univ | k.1.headI = i} (fun d => f (part d i)) a
  | ⟨u, l, p, m, n, e⟩ => by
    --> ⊢ Ex {k | k ∈ Set.univ ∧ k.1.headI = i} (fun d => f (Chance.part d i)) a
    replace m := m.mono cylinderEvents_le_pi le_rfl
    refine ⟨_, fun _ => l _, fun _ => p _, m.comp (@measurable_pi_lambda _ _ _ (_) _ _ fun k => measurable_cylinderEvent_apply (by simp)),
      (law_part i).integrable_comp_of_integrable n, ?_⟩
    --> ⊢ ∫ (d : Draw), u (Chance.part d i) ∂law ≤ a
    rwa [← integral_map (by fun_prop) m.aestronglyMeasurable, (law_part i).map_eq]

theorem Ex.markov {E : Set Draw} (b0 : 0 ≤ b) (h : ∀ d ∈ E, b ≤ f d) : Ex S f a → b * law.real E ≤ a
  | ⟨u, l, p, _, i, e⟩ => by
    --> ⊢ b * law.real E ≤ a
    grw [← e, ← mul_meas_ge_le_integral_of_nonneg (.of_forall p) i b]
    --> ⊢ b * law.real E ≤ b * law.real {x | b ≤ u x}
    exact mul_le_mul_of_nonneg_left (measureReal_mono fun d m => (h d m).trans (l d)) b0

structure Nn (S : Set (List ℕ × ℕ)) (f : Draw → ℝ) (c : ℝ) : Prop where
  pos : ∀ d, 0 ≤ f d
  ex : Ex S f c

/-- The random numbers of a walker whose clock is at `t`, with and without the first. -/
def upto (t : ℕ) : Set (List ℕ × ℕ) := {k | k.2 / 16384 = t / 16384 ∧ k.2 ≤ t}
def below (t : ℕ) : Set (List ℕ × ℕ) := {k | k.2 / 16384 = t / 16384 ∧ k.2 < t}
theorem upto_sub (h : j % 16384 ≠ 0) : upto (j - 1) ⊆ below j := fun k e => by simp [upto, below] at e ⊢; /-> e : k.2 / 16384 = (j - 1) / 16384 ∧ k.2 ≤ j - 1  ⊢ k.2 / 16384 = j / 16384 ∧ k.2 < j -/ omega

namespace Nn
theorem nonneg : Nn S f a → 0 ≤ a | ⟨_, _, _, p, _, _, e⟩ => (integral_nonneg p).trans e
theorem mono (h : Nn S f a) (s : S ⊆ T) (e : a ≤ b) : Nn T f b := ⟨h.1, h.2.mono s (fun _ => le_rfl) e⟩
theorem const (h : 0 ≤ a) (e : a ≤ b) : Nn S (fun _ => a) b := ⟨fun _ => h, .const (h.trans e) fun _ => e⟩
theorem add (h : Nn S f a) (e : Nn S g b) : Nn S (fun d => f d + g d) (a + b) := ⟨fun d => add_nonneg (h.1 d) (e.1 d), h.2.add e.2⟩
theorem mul (h : Nn S f a) (e : Nn T g b) (s : ∀ k ∈ S, k ∉ T) : Nn (S ∪ T) (fun d => f d * g d) (a * b) :=
  ⟨fun d => mul_nonneg (h.1 d) (e.1 d), h.2.mul (Set.disjoint_left.2 s) e.1 e.2⟩
theorem smul (h : Nn S f a) (b) (e : 0 ≤ b := by positivity) : Nn S (fun d => f d * b) (a * b) := by
  simpa using h.mul (const (S := ∅) e le_rfl)

theorem prod (l : List ℕ × ℕ → ℕ) (h : ∀ i, Nn {k | l k = i} (F i) (c i)) (n) :
    Nn {k | l k < n} (fun d => ∏ i ∈ range n, F i d) (∏ i ∈ range n, c i) := by
  induction n with
  --> ⊢ Nn {k | l k < 0} (fun d => ∏ i ∈ range 0, F i d) (∏ i ∈ range 0, c i)
  | zero => exact .const zero_le_one le_rfl
  --> ih : Nn {k | l k < n} (fun d => ∏ i ∈ range n, F i d) (∏ i ∈ range n, c i)
  --> ⊢ Nn {k | l k < n + 1} (fun d => ∏ i ∈ range (n + 1), F i d) (∏ i ∈ range (n + 1), c i)
  | succ n ih => simpa only [prod_range_succ] using (ih.mul (h n) (by grind)).mono (by grind) le_rfl

theorem step (h : ∀ r < n, Nn (below j) (F r) (c r)) (hn : 0 < n) : Nn (upto j) (fun d => F (randint d j n) d) ((∑ r ∈ range n, c r) / n) := by
  refine ⟨fun d => (h _ (by simp [randint_lt, hn])).1 d, (Ex.step (j := j) (F := fun r d => max (F r d) 0)
    (fun r e => (h r e).2.mono subset_rfl (by simp [(h r e).1]) le_rfl) (by simp) hn (by simp [below])).mono ?_ (by simp) le_rfl⟩
  --> ⊢ {([], j)} ∪ below j ⊆ upto j
  rintro k (rfl | e); /-> ⊢ ([], j) ∈ upto j -/ exacts [⟨rfl, le_rfl⟩, ⟨e.1, e.2.le⟩]

theorem split (K : ℝ) : Nn S f a → ∃ (E : Set Draw) (b : ℝ), Ex S (Eᶜ.indicator fun _ => K) (a - b) ∧ Nn S (E.indicator f) b ∧ ∀ d ∈ E, f d < K
  | ⟨h, u, l, p, m, i, e⟩ => by
    --> ⊢ ∃ E b, Ex S (Eᶜ.indicator fun x => K) (a - b) ∧ Nn S (E.indicator f) b ∧ ∀ d ∈ E, f d < K
    have E := m (measurableSet_Iio (a := K))
    --> E : MeasurableSet (u ⁻¹' Set.Iio K)
    have E' := cylinderEvents_le_pi _ E
    --> E' : MeasurableSet (u ⁻¹' Set.Iio K)
    refine ⟨u ⁻¹' Set.Iio K, _, ⟨_, fun d => Set.indicator_le_indicator' (by simp), Set.indicator_nonneg fun d _ => p d, m.indicator E.compl, i.indicator E'.compl, ?_⟩,
      ⟨Set.indicator_nonneg fun d _ => h d, _, fun d => Set.indicator_le_indicator (l d), Set.indicator_nonneg fun d _ => p d, m.indicator E, i.indicator E', le_rfl⟩,
      fun d => (l d).trans_lt⟩
    --> ⊢ ∫ (d : Draw), (u ⁻¹' Set.Iio K)ᶜ.indicator u d ∂law ≤ a - ∫ (d : Draw), (u ⁻¹' Set.Iio K).indicator u d ∂law
    rwa [integral_indicator E', integral_indicator E'.compl, le_sub_iff_add_le', integral_add_compl E' i]

theorem ville {w : Draw → ℕ → ℝ → ℕ} {K : ℝ} (K0 : 0 < K) (h : ∀ k, Nn .univ (F k) 1)
    (e : ∀ d k x, w d k x = if K ≤ x then 1 else if k = 0 then 0 else w d (k - 1) (x * F k (part d k))) (n) (H : Nn {k | n < k.1.headI} f a) :
    Ex .univ (fun d => K * w d n (f d)) a := by
  have one (d m x) : w d m x ≤ 1 := by induction m generalizing x <;> rw [e] <;> clear e H <;> grind
  induction n generalizing f a with
  --> H : Nn {k | 0 < k.1.headI} f a  ⊢ Ex Set.univ (fun d => K * ↑(w d 0 (f d))) a
  | zero => exact H.2.mono (by simp) (fun d => by rw [e, if_pos rfl]; split_ifs with c <;> simp [c, H.1]) le_rfl
  | succ n ih =>
    --> ih : ∀ {f : Draw → ℝ} {a : ℝ}, Nn {k | n < k.1.headI} f a → Ex Set.univ (fun d => K * ↑(w d n (f d))) a
    --> H : Nn {k | n + 1 < k.1.headI} f a  ⊢ Ex Set.univ (fun d => K * ↑(w d (n + 1) (f d))) a
    obtain ⟨E, b, u, v, l⟩ := H.split K
    --> E : Set Draw;  b : ℝ;  u : Ex {k | n + 1 < k.1.headI} (Eᶜ.indicator fun x => K) (a - b)
    --> v : Nn {k | n + 1 < k.1.headI} (E.indicator f) b;  l : ∀ d ∈ E, f d < K
    have := ih ((v.mul ⟨fun d => (h (n + 1)).1 (part d (n + 1)), (h _).2.part _⟩ (by grind)).mono (by grind) le_rfl)
    --> this : Ex Set.univ (fun d => K * ↑(w d n (E.indicator f d * F (n + 1) (part d (n + 1))))) (b * 1)
    refine ((u.mono (Set.subset_univ _) (fun _ => le_rfl) le_rfl).add this).mono subset_rfl (fun d => ?_) (by simp)
    --> d : Draw
    --> ⊢ K * ↑(w d (n + 1) (f d)) ≤ Eᶜ.indicator (fun x => K) d + K * ↑(w d n (E.indicator f d * F (n + 1) (part d (n + 1))))
    by_cases c : d ∈ E
    --> c : d ∈ E
    · rw [e]; /-> ⊢ K * ↑(if K ≤ f d then 1 else if n + 1 = 0 then 0 else w d (n + 1 - 1) (f d * F (n + 1) (part d (n + 1)))) ≤ … -/ simp [c, (l d c).not_ge]
    --> c : d ∉ E
    · grw [one d (n + 1)]; /-> ⊢ K * ↑1 ≤ Eᶜ.indicator (fun x => K) d + K * ↑(w d n (E.indicator f d * F (n + 1) (part d (n + 1)))) -/ simp [c, K0]
end Nn

def Aff (L : (ℕ → ℝ) → ℝ) : Prop := ∃ V c, ∀ m, L m = Finsupp.linearCombination ℝ m V + c

namespace Aff
variable {L M : (ℕ → ℝ) → ℝ}
theorem const : Aff fun _ => a := ⟨0, a, by simp⟩
theorem eval : Aff fun m => m j := ⟨.single j 1, 0, by simp⟩
theorem add : Aff L → Aff M → Aff fun m => L m + M m | ⟨V, a, h⟩, ⟨W, b, e⟩ => ⟨V + W, a + b, by grind⟩
theorem sub : Aff L → Aff M → Aff fun m => L m - M m | ⟨V, a, h⟩, ⟨W, b, e⟩ => ⟨V - W, a - b, by grind⟩
theorem mul : Aff L → Aff fun m => b * L m | ⟨V, a, h⟩ => ⟨b • V, b * a, by simp [h, mul_add]⟩
theorem ite {P} [Decidable P] (h : Aff L) (e : Aff M) : Aff fun m => if P then L m else M m := by split_ifs <;> assumption
theorem sum {L : ℕ → (ℕ → ℝ) → ℝ} (h : ∀ i, Aff (L i)) : Aff fun m => ∑ i ∈ range n, L i m := by
  induction n with
  --> ⊢ Aff fun m => ∑ i ∈ range 0, L i m
  | zero => exact const
  --> ih : Aff fun m => ∑ i ∈ range n, L i m  ⊢ Aff fun m => ∑ i ∈ range (n + 1), L i m
  | succ n ih => simpa only [sum_range_succ] using ih.add (h n)

theorem zero (h : Aff L) {E : Set Draw} (p : 1 / 10 ^ 9 < law.real E) (e : ∀ d ∈ E, L (randint d · 1073741824) = 0) (m) : L m = 0 := by
  obtain ⟨V, c, h⟩ := h
  --> V : ℕ →₀ ℝ;  c : ℝ;  h : ∀ (m : ℕ → ℝ), L m = (Finsupp.linearCombination ℝ m) V + c
  obtain ⟨d, hd⟩ := nonempty_of_measureReal_ne_zero (p.trans' (by positivity)).ne'
  --> d : Draw;  hd : d ∈ E
  suffices V = 0 by simpa [h, this] using e d hd
  ext j
  --> j : ℕ  ⊢ V j = 0 j
  by_contra hj
  --> hj : ¬V j = 0 j  ⊢ False
  let R (d) := -(∑ k ∈ V.support.erase j, V k * randint d k 1073741824 + c) / V j
  have m : Measurable[cylinderEvents {([], j)}ᶜ] R := ((Finset.measurable_sum _ fun k hk =>
    (measurable_from_nat.comp (meas_randint (by simpa using ne_of_mem_erase hk) _)).const_mul _).add_const _).neg.div_const _
  have := (Ex.step (n := 1073741824) (j := j) (fun r _ => .event (m (.singleton (r : ℝ)))) (fun _ => Set.indicator_nonneg (by simp))
    (by simp) (by simp)).markov (E := E) zero_le_one ?_
  --> this : 1 * law.real E ≤ (∑ r ∈ range 1073741824, law.real (R ⁻¹' {↑r})) / ↑1073741824
  · grw [← p, sum_measureReal_le_measureReal_univ (fun r _ => cylinderEvents_le_pi _ (m (.singleton _))) fun _ _ _ _ n =>
      Disjoint.preimage _ (by simpa)] at this
    --> this : 1 * (1 / 10 ^ 9) < law.real Set.univ / ↑1073741824
    norm_num at this
  --> ⊢ ∀ d ∈ E, 1 ≤ (R ⁻¹' {↑(randint d j 1073741824)}).indicator 1 d
  refine fun d hd => (Set.indicator_of_mem ?_ (1 : Draw → ℝ)).ge
  --> hd✝ : d✝ ∈ E  ⊢ d ∈ R ⁻¹' {↑(randint d j 1073741824)}
  have := e d hd
  --> this : (L fun x => ↑(randint d x 1073741824)) = 0
  rw [h, Finsupp.linearCombination_apply, Finsupp.sum, ← add_sum_erase _ _ (Finsupp.mem_support_iff.2 hj)] at this
  --> this : V j • ↑(randint d j 1073741824) + ∑ x ∈ V.support.erase j, V x • ↑(randint d x 1073741824) + c = 0
  simp only [smul_eq_mul] at this
  --> this : V j * ↑(randint d j 1073741824) + ∑ x ∈ V.support.erase j, V x * ↑(randint d x 1073741824) + c = 0
  exact (div_eq_iff hj).2 (by linarith)
end Aff

end CP
end
end

section -- A.Walk




open Finset Problem
noncomputable section
set_option maxHeartbeats 200000
seal Nat.add Nat.sub Nat.mul
namespace CP
/-! A walker's expected payoff is below 1 by the error of its starting point. -/
open Chance Real

@[irreducible] def pay (q v : ℕ) : ℝ := if v / B%40 ≤ q then (73014444032 - v % B%40 : ℕ) / B%32 else 0

variable {A B : Conf} {x y : ℤ} {lo hi top q v t s e l n : ℕ} {a b : ℝ}

theorem pay_pos : 0 ≤ pay q v := by rw [pay]; /-> ⊢ 0 ≤ if v / 1099511627776 ≤ q then ↑(73014444032 - v % 1099511627776) / 4294967296 else 0 -/ positivity
theorem pay_abort : pay q 73014444032 = 0 := by norm_num [pay]
theorem pay_off : pay q B%36 = 1 := by norm_num [pay]
theorem pay_back : pay q (if v < B%40 then v else back v s t) = pay (min s (q + t)) v := by
  rw [back_eq]
  --> ⊢ pay q (if v < 1099511627776 then v else if v / 1099511627776 ≤ s then v % 1099511627776 + (v / 1099511627776 - t) * 1099511627776 else 73014444032) = pay (min s (q + t)) v
  split_ifs
  --> h✝ : v < 1099511627776  ⊢ pay q v = pay (min s (q + t)) v
  · rw [pay, pay, if_pos, if_pos] <;> omega
  --> h✝¹ : ¬v < 1099511627776;  h✝ : v / 1099511627776 ≤ s
  --> ⊢ pay q (v % 1099511627776 + (v / 1099511627776 - t) * 1099511627776) = pay (min s (q + t)) v
  · rw [pay, pay, Nat.add_mul_mod_self_right, Nat.mod_mod]; /-> ⊢ (if … / 1099511627776 ≤ q then ↑(73014444032 - v % 1099511627776) / 4294967296 else 0) = if v / 1099511627776 ≤ min s (q + t) then ↑(73014444032 - v % 1099511627776) / 4294967296 else 0 -/ exact if_congr (by omega) rfl rfl
  --> h✝¹ : ¬v < 1099511627776;  h✝ : ¬v / 1099511627776 ≤ s  ⊢ pay q 73014444032 = pay (min s (q + t)) v
  · rw [pay_abort, pay, if_neg (by omega)]

/-- The expected payoffs of the first `n` walkers fall short by `a` in total. -/
def Short (S : Set (List ℕ × ℕ)) (q : ℕ) (F : ℕ → Draw → ℕ) (n : ℕ) (a : ℝ) : Prop :=
  ∃ c : ℕ → ℝ, a ≤ ∑ r ∈ range n, c r ∧ ∀ r < n, Nn S (fun d => pay q (F r d)) (1 - c r)
def Pays (S : Set (List ℕ × ℕ)) (q : ℕ) (f : Draw → ℕ) (n : ℕ) (a : ℝ) : Prop := a ≤ n ∧ (n ≠ 0 → Nn S (fun d => pay q (f d)) (1 - a / n))

theorem Short.step {F} (e : Short (below t) q F n a) (h : 0 < n) : Nn (upto t) (fun d => pay q (F (randint d t n) d)) (1 - a / n) := by
  obtain ⟨c, h1, h2⟩ := e
  --> c : ℕ → ℝ;  h1 : a ≤ ∑ r ∈ range n, c r
  --> h2 : ∀ r < n, Nn (below t) (fun d => pay q (F r d)) (1 - c r)
  exact (Nn.step h2 h).mono subset_rfl (by grw [h1]; /-> ⊢ (∑ r ∈ range n, (1 - c r)) / ↑n ≤ 1 - (∑ r ∈ range n, c r) / ↑n -/ simp [sub_div, h.ne'])

theorem short_off {S F} (h : ∀ r < n, ∀ d, F r d = B%36) : Short S q F n 0 :=
  ⟨0, by simp, fun r e => by simpa [h r e, pay_off] using .const zero_le_one le_rfl⟩

theorem Short.cons {S F G} {f : Draw → ℕ} (h : Short S q G (n - t) b) (l : t ≤ n) (p : Pays S q f t a)
    (e : ∀ r < n, ∀ d, F r d = if r < t then f d else G (r - t) d) : Short S q F n (a + b) := by
  obtain ⟨c, s, h⟩ := h
  --> c : ℕ → ℝ;  s : b ≤ ∑ r ∈ range (n - t), c r
  --> h : ∀ r < n - t, Nn S (fun d => pay q (G r d)) (1 - c r)
  obtain ⟨h0, h1⟩ := p
  --> h0 : a ≤ ↑t;  h1 : t ≠ 0 → Nn S (fun d => pay q (f d)) (1 - a / ↑t)
  refine ⟨fun r => if r < t then a / t else c (r - t), ?_, fun r hr => ?_⟩
  --> ⊢ a + b ≤ ∑ r ∈ range n, (fun r => if r < t then a / ↑t else c (r - t)) r
  · rw [← Nat.add_sub_cancel' l, sum_range_add, sum_ite_of_true (by simp)]
    --> ⊢ a + b ≤ ∑ x ∈ range t, a / ↑t + ∑ x ∈ range (n - t), if t + x < t then a / ↑t else c (t + x - t)
    refine add_le_add ?_ (by simpa)
    --> ⊢ a ≤ ∑ x ∈ range t, a / ↑t
    by_cases c : t = 0 <;> simp [c, mul_div_cancel₀] at h0 ⊢; /-> s : b ≤ ∑ r ∈ range (n - t), c✝ r;  h : ∀ r < n - t, Nn S (fun d => pay q (G r d)) (1 - c✝ r);  c : t = 0;  h0 : a ≤ 0  ⊢ a ≤ 0 -/ exact h0
  --> r : ℕ;  hr : r < n
  --> ⊢ Nn S (fun d => pay q (F r d)) (1 - (fun r => if r < t then a / ↑t else c (r - t)) r)
  · simp only [e r hr]
    --> ⊢ Nn S (fun d => pay q (if r < t then f d else G (r - t) d)) (1 - if r < t then a / ↑t else c (r - t))
    split_ifs
    --> h✝ : r < t  ⊢ Nn S (fun d => pay q (f d)) (1 - a / ↑t)
    exacts [h1 (by omega), h _ (by omega)]

theorem hit_total {c K r} {L : List ℕ} (l : r < B%63) (h : (L.map fun s => Rate (12 * (c % B%17) + K s)).sum ≤ r) :
    hit c K L r = r - (L.map fun s => Rate (12 * (c % B%17) + K s)).sum := by
  induction L generalizing r with
  --> h : (List.map (fun s => Rate (12 * (c % 131072) + K s)) []).sum ≤ r
  --> ⊢ hit c K [] r = r - (List.map (fun s => Rate (12 * (c % 131072) + K s)) []).sum
  | nil => simp [hit]
  --> s : ℕ
  --> ih : ∀ {r : ℕ}, r < 9223372036854775808 → (List.map (fun s => Rate (12 * (c % 131072) + K s)) L).sum ≤ r → hit c K L r = r - (List.map (fun s => Rate (12 * (c % 131072) + K s)) L).sum
  --> h : (List.map (fun s => Rate (12 * (c % 131072) + K s)) (s :: L)).sum ≤ r
  --> ⊢ hit c K (s :: L) r = r - (List.map (fun s => Rate (12 * (c % 131072) + K s)) (s :: L)).sum
  | cons s L ih => rw [List.map_cons, List.sum_cons] at h ⊢; /-> h : Rate (12 * (c % 131072) + K s) + (List.map (fun s => Rate (12 * (c % 131072) + K s)) L).sum ≤ r  ⊢ hit c K (s :: L) r = r - (Rate (12 * (c % 131072) + K s) + (List.map … L).sum) -/ rw [hit_cons l, if_neg, ih] <;> omega

theorem short_then {S c K G} {L : List ℕ} (M : ℕ → ℕ → Draw → ℕ) {a : ℕ → ℝ} (k : ∀ s, K s < 256) (l : n ≤ B%63) (g : Short S q G t b)
    (w : ∀ s ∈ L, s < 1024 ∧ Pays S q (M s (K s)) (Rate (12 * (c % B%17) + K s)) (a s)) (h : (L.map fun s => Rate (12 * (c % B%17) + K s)).sum + t = n) :
    Short S q (fun r d => if hit c K L r < B%63 then G (n - 1 - r) d else M (hit c K L r / 256 % 1024) (hit c K L r % 256) d) n ((L.map a).sum + b) := by
  induction L generalizing n with
  | nil =>
    --> w : ∀ s ∈ [], s < 1024 ∧ Pays S q (M s (K s)) (Rate (12 * (c % 131072) + K s)) (a s)
    --> h : (List.map (fun s => Rate (12 * (c % 131072) + K s)) []).sum + t = n
    --> ⊢ Short S q (fun r d => if hit c K [] r < 9223372036854775808 then G (n - 1 - r) d else M (hit c K [] r / 256 % 1024) (hit c K [] r % 256) d) n ((List.map a []).sum + b)
    obtain rfl : t = n := by simpa using h
    --> ⊢ Short S q (fun r d => if hit c K [] r < 9223372036854775808 then G (t - 1 - r) d else …) t ((List.map a []).sum + b)
    obtain ⟨c, s, h⟩ := g
    --> w : ∀ s ∈ [], s < 1024 ∧ Pays S q (M s (K s)) (Rate (12 * (c✝ % 131072) + K s)) (a s)
    --> h✝ : (List.map (fun s => Rate (12 * (c✝ % 131072) + K s)) []).sum + t = t;  c : ℕ → ℝ
    --> s : b ≤ ∑ r ∈ range t, c r;  h : ∀ r < t, Nn S (fun d => pay q (G r d)) (1 - c r)
    --> ⊢ Short S q (fun r d => if hit c✝ K [] r < 9223372036854775808 then G (t - 1 - r) d else M (hit c✝ K [] r / 256 % 1024) (hit c✝ K [] r % 256) d) t ((List.map a []).sum + b)
    exact ⟨fun r => c (t - 1 - r), by simpa [sum_range_reflect], fun r e => by simpa [hit, e.trans_le l] using h (t - 1 - r) (by omega)⟩
  | cons s L ih =>
    --> s : ℕ
    --> ih : ∀ {n : ℕ}, n ≤ 9223372036854775808 → (∀ s ∈ L, s < 1024 ∧ Pays S q (M s (K s)) (Rate (12 * (c % 131072) + K s)) (a s)) → (List.map (fun s => Rate (12 * (c % 131072) + K s)) L).sum + t = n → Short S q (fun r d => if hit c K L r < 9223372036854775808 then G (n - 1 - r) d else M (hit c K L r / 256 % 1024) (hit c K L r % 256) d) n ((List.map a L).sum + b)
    --> w : ∀ s_1 ∈ s :: L, s_1 < 1024 ∧ Pays S q (M s_1 (K s_1)) (Rate (12 * (c % 131072) + K s_1)) (a s_1)
    --> h : (List.map (fun s => Rate (12 * (c % 131072) + K s)) (s :: L)).sum + t = n
    --> ⊢ Short S q (fun r d => if hit c K (s :: L) r < 9223372036854775808 then G (n - 1 - r) d else M (hit c K (s :: L) r / 256 % 1024) (hit c K (s :: L) r % 256) d) n ((List.map a (s :: L)).sum + b)
    rw [List.map_cons, List.sum_cons, add_assoc] at h ⊢
    --> h : Rate (12 * (c % 131072) + K s) + ((List.map (fun s => Rate (12 * (c % 131072) + K s)) L).sum + t) = n
    --> ⊢ Short S q … n (a s + ((List.map a L).sum + b))
    rw [List.forall_mem_cons] at w
    --> w : (s < 1024 ∧ Pays S q (M s (K s)) (Rate (12 * (c % 131072) + K s)) (a s)) ∧ ∀ x ∈ L, x < 1024 ∧ Pays S q (M x (K x)) (Rate (12 * (c % 131072) + K x)) (a x)
    refine (ih (by omega) w.2 (by omega)).cons (by omega) w.1.2 fun r _ d => ?_
    --> r : ℕ;  x✝ : r < n;  d : Draw
    --> ⊢ (if … then G (n - 1 - r) d else …) = if r < Rate (12 * (c % 131072) + K s) then M s (K s) d else if hit c K L (r - Rate (12 * (c % 131072) + K s)) < 9223372036854775808 then G (n - Rate (12 * (c % 131072) + K s) - 1 - (r - Rate (12 * (c % 131072) + K s))) d else M (hit c K L (r - Rate (12 * (c % 131072) + K s)) / 256 % 1024) (hit c K L (r - Rate (12 * (c % 131072) + K s)) % 256) d
    rw [hit_cons (by omega)]
    have := k s
    --> this : K s < 256  ⊢ (long)
    by_cases e : r < Rate (12 * (c % B%17) + K s) <;> simp only [e, if_true, if_false]
    --> e : r < Rate (12 * (c % 131072) + K s)
    --> ⊢ (if 9223372036854775808 + 256 * s + K s < 9223372036854775808 then G (n - 1 - r) d else M ((9223372036854775808 + 256 * s + K s) / 256 % 1024) ((9223372036854775808 + 256 * s + K s) % 256) d) = M s (K s) d
    · exact (if_neg (by omega)).trans (congr_arg₂ (M · · d) (by omega) (by omega))
    --> e : ¬r < Rate (12 * (c % 131072) + K s)
    --> ⊢ (if … then G (n - 1 - r) d else …) = if hit c K L (r - Rate (12 * (c % 131072) + K s)) < 9223372036854775808 then G (n - Rate (12 * (c % 131072) + K s) - 1 - (r - Rate (12 * (c % 131072) + K s))) d else M (hit c K L (r - Rate (12 * (c % 131072) + K s)) / 256 % 1024) (hit c K L (r - Rate (12 * (c % 131072) + K s)) % 256) d
    · congr 2; /-> ⊢ n - 1 - r = n - Rate (12 * (c % 131072) + K s) - 1 - (r - Rate (12 * (c % 131072) + K s)) -/ omega

theorem short_hit {S c K} {L : List ℕ} (M : ℕ → ℕ → Draw → ℕ) {a : ℕ → ℝ} (k : ∀ s, K s < 256) (l : n ≤ B%63)
    (w : ∀ s ∈ L, s < 1024 ∧ Pays S q (M s (K s)) (Rate (12 * (c % B%17) + K s)) (a s)) (h : (L.map fun s => Rate (12 * (c % B%17) + K s)).sum ≤ n) :
    Short S q (fun r d => if hit c K L r < B%63 then B%36 else M (hit c K L r / 256 % 1024) (hit c K L r % 256) d) n (L.map a).sum := by
  simpa using short_then M k l (short_off fun _ _ _ => rfl) w (Nat.add_sub_cancel' h)

/-- Unless both `u` and `v` are moves, `m` is the one that is. -/
def Either (m u v : ℕ) : Prop := u < B%63 ∨ v < B%63 → m + 1 - B%63 = (u + 1 - B%63) + (v + 1 - B%63)

theorem short_both {S c K} {L R : List ℕ} (M : ℕ → ℕ → Draw → ℕ) {σ : ℕ → ℕ → ℕ} {a : ℕ → ℝ}
    (e : ∀ r, ∀ u < B%63, Either (σ r u) (hit c K L r) (hit c K R u)) (k : ∀ s, K s < 256) (l : n ≤ B%63)
    (w : ∀ s ∈ L ++ R, s < 1024 ∧ Pays S q (M s (K s)) (Rate (12 * (c % B%17) + K s)) (a s)) (h : ((L ++ R).map fun s => Rate (12 * (c % B%17) + K s)).sum ≤ n) :
    Short S q (fun r d => (fun m => if m < B%63 then B%36 else M (m / 256 % 1024) (m % 256) d) (σ r (n - 1 - r))) n ((L ++ R).map a).sum := by
  rw [List.map_append, List.sum_append] at h ⊢
  --> h : (List.map … L).sum + (List.map (fun s => Rate (12 * (c % 131072) + K s)) R).sum ≤ n
  --> ⊢ Short S q … n ((List.map a L).sum + (List.map a R).sum)
  rw [List.forall_mem_append] at w
  --> w : (∀ x ∈ L, x < 1024 ∧ Pays S q (M x (K x)) (Rate (12 * (c % 131072) + K x)) (a x)) ∧ ∀ x ∈ R, x < 1024 ∧ Pays S q (M x (K x)) (Rate (12 * (c % 131072) + K x)) (a x)
  obtain ⟨C, s, p⟩ := short_then M k l (short_hit M k (tsub_le_self.trans l) w.2 (Nat.le_sub_of_add_le' h)) w.1 (by omega)
  --> C : ℕ → ℝ;  s : (List.map a L).sum + (List.map a R).sum ≤ ∑ r ∈ range n, C r
  --> p : ∀ r < n, Nn S (fun d => pay q ((fun r d => if hit c K L r < 9223372036854775808 then if hit c K R (n - 1 - r) < 9223372036854775808 then 68719476736 else M (hit c K R (n - 1 - r) / 256 % 1024) (hit c K R (n - 1 - r) % 256) d else M (hit c K L r / 256 % 1024) (hit c K L r % 256) d) r d)) (1 - C r)
  refine ⟨C, s, fun r hr => ?_⟩
  --> r : ℕ;  hr : r < n  ⊢ Nn S (fun d => pay q (… r d)) (1 - C r)
  convert p r hr using 3 with d
  --> d : Draw
  --> ⊢ … r d = (fun r d => if hit c K L r < 9223372036854775808 then if hit c K R (n - 1 - r) < 9223372036854775808 then 68719476736 else M (hit c K R (n - 1 - r) / 256 % 1024) (hit c K R (n - 1 - r) % 256) d else M (hit c K L r / 256 % 1024) (hit c K L r % 256) d) r d
  have u := @hit_total c K r L (by omega); have v := @hit_total c K (n - 1 - r) R (by omega)
  --> u : (List.map (fun s => Rate (12 * (c % 131072) + K s)) L).sum ≤ r → hit c K L r = r - (List.map (fun s => Rate (12 * (c % 131072) + K s)) L).sum
  --> v : (List.map (fun s => Rate (12 * (c % 131072) + K s)) R).sum ≤ n - 1 - r → hit c K R (n - 1 - r) = n - 1 - r - (List.map (fun s => Rate (12 * (c % 131072) + K s)) R).sum
  have o : hit c K L r < B%63 ∨ hit c K R (n - 1 - r) < B%63 := by omega
  replace e := e r (n - 1 - r) (by omega) o
  --> e : σ r (n - 1 - r) + 1 - 9223372036854775808 = hit c K L r + 1 - 9223372036854775808 + (hit c K R (n - 1 - r) + 1 - 9223372036854775808)
  beta_reduce; clear * - e o
  --> ⊢ (if σ r (n - 1 - r) < 9223372036854775808 then 68719476736 else M (σ r (n - 1 - r) / 256 % 1024) (σ r (n - 1 - r) % 256) d) = …
  split_ifs <;> first | omega | congr 3 <;> omega

def Good (A : Conf) (t : ℕ) (f : Draw → ℕ) : Prop := #A ≤ 112 → Psi (cell A) ≠ 0 → ∀ q ≤ Hi #A,
  Nn (upto t) (fun d => pay q (f d)) (1 - err A q / Psi (cell A))

theorem Cols.scan {a c} (e : Cols A x y a) {h} (l : h ≤ 31) (w r) :
    C% (sscan w h c r) a = hit c (fun s => cls A (site x y s)) (grid (List.range' 1 w).reverse 1 h) r := by
  have row (i h j r) (l : h + j ≤ 31) (hr : r < B%63) : srow h (32 * (i + 1) + (j + 1)) c r (a i / 2 ^ j) (a (i + 1) / 2 ^ j) (a (i + 2) / 2 ^ j) =
      hit c (fun s => cls A (site x y s)) (.range' (32 * (i + 1) + (j + 1)) h) r := by
    induction h generalizing j r with rw [srow_eq]
    --> l : 0 + j ≤ 31
    --> ⊢ (have k := CP.spat (a i / 2 ^ j) (a (i + 1) / 2 ^ j) (a (i + 2) / 2 ^ j); have t := Rate (12 * (c % 131072) + k); if 0 = 0 then r else if r < t then 9223372036854775808 + 256 * (32 * (i + 1) + (j + 1)) + k else srow (0 - 1) (32 * (i + 1) + (j + 1) + 1) c (r - t) (a i / 2 ^ j / 2) (a (i + 1) / 2 ^ j / 2) (a (i + 2) / 2 ^ j / 2)) = hit c (fun s => cls A (site x y s)) (List.range' (32 * (i + 1) + (j + 1)) 0) r
    | zero => simp [hit]
    | succ h ih =>
      --> ih : ∀ (j r : ℕ), h + j ≤ 31 → r < 9223372036854775808 → srow h (32 * (i + 1) + (j + 1)) c r (a i / 2 ^ j) (a (i + 1) / 2 ^ j) (a (i + 2) / 2 ^ j) = hit c (fun s => cls A (site x y s)) (List.range' (32 * (i + 1) + (j + 1)) h) r
      --> l : h + 1 + j ≤ 31  ⊢ (long)
      rw [List.range'_succ, hit_cons hr, e.spat (by omega), add_assoc _ (j + 1), ← ih _ _ (by omega) (by omega)]
      simp [Nat.div_div_eq_div_mul, pow_succ]
  induction w generalizing r with rw [sscan_eq]
  | zero => simp [grid, hit]
  | succ w ih =>
    --> ih : ∀ (r : ℕ), sscan w h c r (a 0) (a 1) (a 2) (a 3) (a 4) (a 5) (a 6) (a 7) (a 8) (a 9) (a 10) (a 11) (a 12) (a 13) (a 14) (a 15) (a 16) (a 17) (a 18) (a 19) (a 20) (a 21) (a 22) (a 23) (a 24) (a 25) (a 26) (a 27) (a 28) (a 29) (a 30) (a 31) = hit c (fun s => cls A (site x y s)) (grid (List.range' 1 w).reverse 1 h) r
    --> ⊢ (long)
    by_cases d : B%63 ≤ r
    --> d : 9223372036854775808 ≤ r  ⊢ (long)
    · simp [d, hit_done]
    --> d : ¬9223372036854775808 ≤ r  ⊢ (long)
    have := row w h 0 r (by omega) (by omega)
    --> this : srow h (32 * (w + 1) + (0 + 1)) c r (a w / 2 ^ 0) (a (w + 1) / 2 ^ 0) (a (w + 2) / 2 ^ 0) = hit c (fun s => cls A (site x y s)) (List.range' (32 * (w + 1) + (0 + 1)) h) r
    --> ⊢ (long)
    simp at this
    --> this : srow h (32 * (w + 1) + 1) c r (a w) (a (w + 1)) (a (w + 2)) = hit c (fun s => cls A (site x y s)) (List.range' (32 * (w + 1) + 1) h) r
    --> ⊢ (long)
    simp [d, ih, e.column, add_assoc, this, List.range'_concat, grid, hit_append, add_comm 1]

variable [Ok]

theorem exN_spec (y : ℕ) {e f} (he : e = ExN (min (y / 65536) 10240)) (hf : f = e - (e / B%24 * (y % 65536) + e % B%24 * (y % 65536) / B%24)) :
    (f - 2 : ℕ) ≤ B%56 * exp (1 - y / B%24) ∧ B%56 * exp (1 - y / B%24) ≤ (f + e / 65536 + 1 : ℕ) := by
  obtain ⟨a, b⟩ := a_exN (min (y / 65536) 10240) (by omega)
  --> a : 72057594037927936 * rexp (1 - ↑(min (y / 65536) 10240) / 256) ≤ ↑(ExN (min (y / 65536) 10240))
  --> b : ↑(ExN (min (y / 65536) 10240)) ≤ 72057594037927936 * rexp (1 - ↑(min (y / 65536) 10240) / 256) + 1
  rw [← he] at a b
  --> a : 72057594037927936 * rexp (1 - ↑(min (y / 65536) 10240) / 256) ≤ ↑e
  --> b : ↑e ≤ 72057594037927936 * rexp (1 - ↑(min (y / 65536) 10240) / 256) + 1
  rw [← Nat.mul_add_div (by simp), ← mul_assoc, ← add_mul, Nat.div_add_mod] at hf
  --> hf : f = e - e * (y % 65536) / 16777216
  rw [show (1 - y / B%24 : ℝ) = 1 - (y / 65536 : ℕ) / 256 + -((y % 65536 : ℕ) / B%24) by rw [cast_mod]; ring, exp_add]
  --> ⊢ ↑(f - 2) ≤ 72057594037927936 * (rexp (1 - ↑(y / 65536) / 256) * rexp (-(↑(y % 65536) / 16777216))) ∧ 72057594037927936 * (rexp (1 - ↑(y / 65536) / 256) * rexp (-(↑(y % 65536) / 16777216))) ≤ ↑(f + e / 65536 + 1)
  have l : y % 65536 ≤ 65536 := by omega
  generalize y % 65536 = r, y / 65536 = i at *
  --> r i : ℕ;  he : e = ExN (min i 10240);  hf : f = e - e * r / 16777216
  --> a : 72057594037927936 * rexp (1 - ↑(min i 10240) / 256) ≤ ↑e
  --> b : ↑e ≤ 72057594037927936 * rexp (1 - ↑(min i 10240) / 256) + 1;  l : r ≤ 65536
  --> ⊢ ↑(f - 2) ≤ 72057594037927936 * (rexp (1 - ↑i / 256) * rexp (-(↑r / 16777216))) ∧ 72057594037927936 * (rexp (1 - ↑i / 256) * rexp (-(↑r / 16777216))) ≤ ↑(f + e / 65536 + 1)
  have g : (f : ℝ) = e - (e * r / B%24 : ℕ) := by rw [hf, Nat.cast_sub]; grw [l]; /-> ⊢ e * 65536 / 16777216 ≤ e -/ omega
  have c := div_bounds (e * r) B%24
  --> c : ↑(e * r / 16777216) ≤ ↑(e * r) / ↑16777216 ∧ ↑(e * r) / ↑16777216 ≤ ↑(e * r / 16777216) + 1
  have d := div_bounds e 65536
  --> d : ↑(e / 65536) ≤ ↑e / ↑65536 ∧ ↑e / ↑65536 ≤ ↑(e / 65536) + 1
  rify at l
  --> l : ↑r ≤ 65536
  push_cast at c d ⊢
  --> d : ↑(e / 65536) ≤ ↑e / 65536 ∧ ↑e / 65536 ≤ ↑(e / 65536) + 1
  --> c : ↑(e * r / 16777216) ≤ ↑e * ↑r / 16777216 ∧ ↑e * ↑r / 16777216 ≤ ↑(e * r / 16777216) + 1
  --> ⊢ … ∧ … ≤ ↑f + ↑(e / 65536) + 1
  constructor
  --> ⊢ ↑(f - 2) ≤ 72057594037927936 * (rexp (1 - ↑i / 256) * rexp (-(↑r / 16777216)))
  · obtain h | h := le_or_gt f 2
    --> h : f ≤ 2
    · simp [h]; /-> ⊢ 0 ≤ rexp (1 - ↑i / 256) * rexp (-(↑r / 16777216)) -/ positivity
    --> h : 2 < f
    obtain k | k := le_total 10240 i <;> simp only [k, inf_of_le_left, inf_of_le_right] at b
    --> k : 10240 ≤ i;  b : ↑e ≤ 72057594037927936 * rexp (1 - ↑10240 / 256) + 1
    · grw [show (1 - (10240 : ℕ) / 256 : ℝ) = -37.6 - 1.4 by norm_num, exp_sub, exp_neg37, ← add_one_le_exp, ← show 3 ≤ e by omega] at b
      --> b : ↑3 ≤ 72057594037927936 * (47e-18 / (1.4 + 1)) + 1
      norm_num at b
    --> k : i ≤ 10240;  b : ↑e ≤ 72057594037927936 * rexp (1 - ↑i / 256) + 1
    grw [← add_one_le_exp (-_), Nat.cast_sub h.le]
    --> ⊢ ↑f - ↑2 ≤ 72057594037927936 * (rexp (1 - ↑i / 256) * (-(↑r / 16777216) + 1))
    have : 0 ≤ (1 - r / B%24 : ℝ) := by linarith
    linear_combination (1 - r / B%24) * b + g + c.2 + r.cast_nonneg (α := ℝ) / B%24
  --> ⊢ 72057594037927936 * (rexp (1 - ↑i / 256) * rexp (-(↑r / 16777216))) ≤ ↑f + ↑(e / 65536) + 1
  · grw [min_le_left] at a
    --> a : 72057594037927936 * rexp (1 - ↑i / 256) ≤ ↑e
    have := abs_le.1 (abs_exp_sub_one_sub_id_le (x := -(r / B%24)) (by simp [abs_div]; /-> ⊢ ↑r / 16777216 ≤ 1 -/ linarith))
    --> this : -(-(↑r / 16777216)) ^ 2 ≤ rexp (-(↑r / 16777216)) - 1 - -(↑r / 16777216) ∧ rexp (-(↑r / 16777216)) - 1 - -(↑r / 16777216) ≤ (-(↑r / 16777216)) ^ 2
    grw [← mul_assoc, a]
    --> ⊢ ↑e * rexp (-(↑r / 16777216)) ≤ ↑f + ↑(e / 65536) + 1
    linear_combination (e : ℝ) * this.2 - g + c.1 + d.2 + e * (r + 65536) / B%48 * l

theorem loss_spec {g y q0 : ℕ} (t0 : t ≠ 0) (h : a ≤ t) (e : q0 ≤ q → s < B%55 → a ≤ B%18 * sg * exp (1 - y / B%24) * (s - g * B%46)) :
    pay q (loss s g y t q0) ≤ 1 - a / t := by
  have h := div_le_one_of_le₀ h t.cast_nonneg
  --> h : a / ↑t ≤ 1
  rw [loss_eq]
  lets m n E f u G x l r
  --> m n E f u G x : ℕ;  l r : ℝ;  r_ : r = ↑(64 * x) * ↑t;  l_ : l = ↑(m - n + (n - m)) * ↑u
  --> x_ : x = if n < m then G + G / 65536 + 2 else G - G / 65536 - 1;  G_ : G = guess (m - n + (n - m)) u t
  --> u_ : u = if n < m then f + E / 65536 + 1 else f - 2
  --> f_ : f = E - (E / 16777216 * (y % 65536) + E % 16777216 * (y % 65536) / 16777216)
  --> E_ : E = ExN (min (y / 65536) 10240);  n_ : n = if sd = 1 then g * 70368744177664 else s
  --> m_ : m = if sd = 1 then s else g * 70368744177664
  --> ⊢ pay q (if s < 36028797018963968 ∧ x ≤ 34359738368 ∧ (n < m ∧ l ≤ r ∨ m ≤ n ∧ r ≤ l) then (if n < m then 68719476736 + x else 68719476736 - x) + q0 * 1099511627776 else 73014444032) ≤ 1 - a / ↑t
  obtain ⟨u1, u2⟩ := exN_spec y E_ f_
  --> u1 : ↑(f - 2) ≤ 72057594037927936 * rexp (1 - ↑y / 16777216)
  --> u2 : 72057594037927936 * rexp (1 - ↑y / 16777216) ≤ ↑(f + E / 65536 + 1)
  have mn : sg * (s - g * B%46) = m - n := by obtain a | a := sides <;> simp [m_, n_, a]
  clear m_ n_ E_ f_ G_ x_
  generalize hv : (if n < m then B%36 + x else _) = v
  --> v : ℕ;  hv : (if n < m then 68719476736 + x else 68719476736 - x) = v
  --> ⊢ pay q (if … then v + q0 * 1099511627776 else 73014444032) ≤ 1 - a / ↑t
  split_ifs with c
  swap; rw [pay_abort]; /-> c : ¬(s < 36028797018963968 ∧ x ≤ 34359738368 ∧ (n < m ∧ l ≤ r ∨ m ≤ n ∧ r ≤ l))  ⊢ 0 ≤ 1 - a / ↑t -/ linarith
  --> c : s < 36028797018963968 ∧ x ≤ 34359738368 ∧ (n < m ∧ l ≤ r ∨ m ≤ n ∧ r ≤ l)
  --> ⊢ pay q (v + q0 * 1099511627776) ≤ 1 - a / ↑t
  obtain ⟨c, hx, d⟩ := c
  --> c : s < 36028797018963968;  hx : x ≤ 34359738368;  d : n < m ∧ l ≤ r ∨ m ≤ n ∧ r ≤ l
  rw [pay, show (v + _) / _ = q0 by clear * - hv hx; omg, show (v + _) % _ = v by clear * - hv hx; omg]
  --> ⊢ (if q0 ≤ q then ↑(73014444032 - v) / 4294967296 else 0) ≤ 1 - a / ↑t
  split_ifs with k
  swap; /-> k : ¬q0 ≤ q  ⊢ 0 ≤ 1 - a / ↑t -/ linarith
  --> k : q0 ≤ q  ⊢ ↑(73014444032 - v) / 4294967296 ≤ 1 - a / ↑t
  replace e : a ≤ (m - n) / B%38 * (B%56 * exp (1 - y / B%24)) := by rw [← mn]; /-> ⊢ a ≤ sg * (↑s - ↑g * 70368744177664) / 274877906944 * (72057594037927936 * rexp (1 - ↑y / 16777216)) -/ linear_combination e k c
  obtain z | z := le_total 73014444032 v
  --> z : 73014444032 ≤ v
  · simpa [z]
  --> z : v ≤ 73014444032
  suffices a ≤ (v - B%36) / B%32 * t by grw [this]; simp [z, t0]; /-> this : a ≤ (↑v - 68719476736) / 4294967296 * ↑t  ⊢ (73014444032 - ↑v) / 4294967296 ≤ 1 - (↑v - 68719476736) / 4294967296 -/ linarith
  · clear z
    obtain ⟨k, d⟩ | ⟨k, d⟩ := d
    --> k : n < m;  d : l ≤ r
    · have : 0 ≤ (m - n : ℝ) := by simp [k.le]
      simp [l_, r_, u_, k, k.le, ← hv] at d u2 ⊢
      --> d : (↑m - ↑n) * (↑f + ↑(E / 65536) + 1) ≤ 64 * ↑x * ↑t
      --> u2 : 72057594037927936 * rexp (1 - ↑y / 16777216) ≤ ↑f + ↑(E / 65536) + 1  ⊢ a ≤ ↑x / 4294967296 * ↑t
      linear_combination e + (m - n) / B%38 * u2 + d / B%38
    --> k : m ≤ n;  d : r ≤ l
    · have : 0 ≤ (n - m : ℝ) := by simp [k]
      simp [l_, r_, u_, k, k.not_gt, ← hv, show x ≤ B%36 by omega] at d ⊢
      --> d : 64 * ↑x * ↑t ≤ (↑n - ↑m) * ↑(f - 2)  ⊢ a ≤ -↑x / 4294967296 * ↑t
      linear_combination e + (n - m) / B%38 * u1 + d / B%38

theorem rate_cls (h : #A < 112) (z) : Rate (12 * (cell A % B%17) + cls A z) = rate A z * Psi (cell (flp A z)) := by
  have := cell_lt h; have := cls_mod A z; have := flp_le h (z := z); have l := cell_div this
  --> this✝¹ : cell A < 112 * 1024;  this✝ : cls A z % 12 < 10;  this : #(flp A z) ≤ 112
  --> l : cell (flp A z) / 1024 = #(flp A z)
  rw [← cell_flp] at l ⊢
  --> l : (cell A + Off (cls A z) - 2048) / 1024 = #(flp A z)
  --> ⊢ Rate (12 * (cell A % 131072) + cls A z) = rate A z * Psi (cell A + Off (cls A z) - 2048)
  rw [Rate_eq, if_neg (by omega), if_neg (by omega), ← cc_cls]
  --> ⊢ Cc ((12 * (cell A % 131072) + cls A z) % 12) * Psi (min ((12 * (cell A % 131072) + cls A z) / 12 + Off ((12 * (cell A % 131072) + cls A z) % 12) - 2048) 131072) = Cc (cls A z) * Psi (cell A + Off (cls A z) - 2048)
  simp only [Cc_eq, Off_eq, Nat.mod_mod, Nat.mul_add_mod] at l ⊢
  --> l : (cell A + (cls A z / 12 + if cls A z % 12 < 5 then 3072 else 1004) - 2048) / 1024 = #(flp A z)
  --> ⊢ (if cls A z % 12 < 5 then cls A z % 12 else 1) * Psi (min (… + (cls A z % 12 / 12 + if cls A z % 12 < 5 then 3072 else 1004) - 2048) 131072) = (if cls A z % 12 < 5 then cls A z % 12 else 1) * Psi (cell A + (cls A z / 12 + if cls A z % 12 < 5 then 3072 else 1004) - 2048)
  congr 2; /-> ⊢ min … 131072 = … - 2048 -/ omg

theorem rate_top (h : #A < 112) : Rate (12 * (cell A % B%17) + 10) = Psi (cell A) ∧ Rate (12 * (cell A % B%17) + 11) = Src (cell A) := by
  have : cell A < B%17 := by have := cell_lt h; /-> this : cell A < 112 * 1024 -/ omega
  simp [Rate_eq, Nat.mul_add_div, Cc_eq, Nat.mod_eq_of_lt this, this.le]

theorem Good.pays {W} (h : t ≠ 0 → Good A (t - 1) W) (n : #A ≤ 112) (hs : s ≤ Hi #A) (ρ : ℕ) :
    Pays (below t) q (fun d => let v := if t % 16384 = 0 then 73014444032 else W d; if v < B%40 then v else back v s l)
      (ρ * Psi (cell A)) (ρ * err A (min s (q + l))) := by
  refine ⟨by grw [err_le n, Nat.cast_mul], fun e => ?_⟩
  --> e : ρ * Psi (cell A) ≠ 0
  --> ⊢ Nn (below t) (fun d => pay q (… d)) (1 - ↑ρ * err A (min s (q + l)) / ↑(ρ * Psi (cell A)))
  rw [mul_ne_zero_iff] at e
  --> e : ρ ≠ 0 ∧ Psi (cell A) ≠ 0
  simp only [pay_back]
  --> ⊢ Nn (below t) (fun d => pay (min s (q + l)) (if t % 16384 = 0 then 73014444032 else W d)) …
  rw [Nat.cast_mul, mul_div_mul_left _ _ (mod_cast e.1)]
  --> ⊢ Nn (below t) … (1 - err A (min s (q + l)) / ↑(Psi (cell A)))
  split_ifs with c
  --> c : t % 16384 = 0
  --> ⊢ Nn (below t) (fun d => pay (min s (q + l)) 73014444032) (1 - err A (min s (q + l)) / ↑(Psi (cell A)))
  · exact .const pay_pos (by grw [err_le n]; /-> ⊢ pay (min s (q + l)) 73014444032 ≤ 1 - ↑(Psi (cell A)) / ↑(Psi (cell A)) -/ simp [e, pay_abort])
  --> c : ¬t % 16384 = 0
  --> ⊢ Nn (below t) (fun d => pay (min s (q + l)) (W d)) (1 - err A (min s (q + l)) / ↑(Psi (cell A)))
  · exact (h (by omega) n e.2 _ (inf_le_of_left_le hs)).mono (upto_sub c) le_rfl

theorem psi_lt (n : #A < 112) : dgr A * Psi (cell A) < B%63 := by
  have dg := (deg_bounds A).2
  --> dg : deg A ≤ 5 * ↑(#A)
  rw [← dgr_eq] at dg
  --> dg : ↑(dgr A) ≤ 5 * ↑(#A)
  norm_cast at dg
  --> dg : dgr A ≤ 5 * #A
  grw [dg, ← cell_div n.le]; /-> ⊢ 5 * (cell A / 1024) * Psi (cell A) < 9223372036854775808 -/ exact (a_psi _ (by have := cell_lt n; omega)).1

theorem good_step {L R : List ℕ} {σ : ℕ → ℕ → ℕ} {u} (ρ : ℕ → ℕ → ℕ) (hu : Covers A (fun z => ρ (idx x y z) (cls A z)) u)
    (hσ : ∀ r, ∀ u < B%63, Either (σ r u) (hit (cell A) (fun s => cls A (site x y s)) L r) (hit (cell A) (fun s => cls A (site x y s)) R u))
    (hL : ∀ f, flux A f = ((L ++ R).map fun s => rate A (site x y s) * f (site x y s)).sum)
    (G : ℕ → ℕ → ℕ → ℕ) (W : ℕ → ℕ → ℕ → ℕ → Draw → ℕ) {S q0} (hv : Is PhiE e A) (h0 : q0 ≤ Hi #A)
    (hS : Term S (level e #A q0) (flux A fun z => sg * ff (flp A z) (G #(flp A z) (idx x y z) (ind A z))))
    (hW : ∀ s ∈ L ++ R, ∀ B, B = flp A (site x y s) → s < 1024 ∧ G #B s (ind A (site x y s)) ≤ Hi #B ∧
      (t ≠ 0 → Good B (t - 1) (W (cell B) (dgr B) s (ind A (site x y s))))) :
    Good A t fun d => (fun r d =>
      if r < Src (cell A) then
        if r < u then loss S (dgr A) (level e #A q0 - B%48) u q0 else B%36
      else (fun m => if m < B%63 then B%36 else (fun s k =>
        let v := if t % 16384 = 0 then 73014444032 else W (cell A + Off k - 2048) (dgr A + Dd k - 5) s (Dies k) d
        if v < B%40 then v else back v (G (#A + 1 - 2 * Dies k) s (Dies k)) (Kap (256 * #A + k) - ρ s k))
        (m / 256 % 1024) (m % 256)) (σ (r - Src (cell A)) (dgr A * Psi (cell A) - Src (cell A) - 1 - (r - Src (cell A)))))
      (randint d t (dgr A * Psi (cell A))) d := by
  intro n p q hq
  --> n : #A ≤ 112;  p : Psi (cell A) ≠ 0;  q : ℕ;  hq : q ≤ Hi #A
  --> ⊢ Nn (upto t) (fun d => pay q ((fun d => …) d)) (1 - err A q / ↑(Psi (cell A)))
  obtain ⟨n0, n1⟩ := psi_pos n p
  --> n0 : 0 < #A;  n1 : #A < 112
  let g (z) := min (G #(flp A z) (idx x y z) (ind A z)) (q + (Kap (256 * #A + cls A z) - ρ (idx x y z) (cls A z)))
  let M (s k d) :=
    let v := if t % 16384 = 0 then 73014444032 else W (cell A + Off k - 2048) (dgr A + Dd k - 5) s (Dies k) d
    if v < B%40 then v else back v (G (#A + 1 - 2 * Dies k) s (Dies k)) (Kap (256 * #A + k) - ρ s k)
  let H (m d) := if m < B%63 then B%36 else M (m / 256 % 1024) (m % 256) d
  have gd := guide n0 n1
  --> gd : (flux A fun z => ↑(Psi (cell (flp A z)))) + ↑(Src (cell A)) ≤ deg A * ↑(Psi (cell A))
  have dg := deg_bounds A
  --> dg : ↑(#A) ≤ deg A ∧ deg A ≤ 5 * ↑(#A)
  rw [← dgr_eq] at gd dg
  --> gd : (flux A fun z => ↑(Psi (cell (flp A z)))) + ↑(Src (cell A)) ≤ ↑(dgr A) * ↑(Psi (cell A))
  --> dg : ↑(#A) ≤ ↑(dgr A) ∧ ↑(dgr A) ≤ 5 * ↑(#A)
  norm_cast at dg
  --> dg : #A ≤ dgr A ∧ dgr A ≤ 5 * #A
  have s1 := le_of_add_le_of_nonneg_right gd (by grw [← flux_mono fun _ _ => Nat.cast_nonneg _, flux_const, zero_mul])
  --> s1 : ↑(Src (cell A)) ≤ ↑(dgr A) * ↑(Psi (cell A))
  norm_cast at s1
  --> s1 : Src (cell A) ≤ dgr A * Psi (cell A)
  have s2 := hu.1
  --> s2 : u ≤ Src (cell A)
  have r := hu.2 q hq g fun _ => inf_le_right
  --> r : resid A q g ≤ ↑u
  have moves := short_both (S := below t) (q := q) (L := L) (c := cell A) (K := fun s => cls A (site x y s))
    (n := dgr A * Psi (cell A) - u - (Src (cell A) - u))
    (a := fun s => rate A (site x y s) * err (flp A (site x y s)) (g (site x y s))) M hσ (fun _ => cls_lt _ _) (by have := psi_lt n1; omega) (fun s m => by
      --> s : ℕ;  m : s ∈ L ++ R
      --> ⊢ s < 1024 ∧ Pays (below t) q (M s (cls A (site x y s))) (Rate (12 * (cell A % 131072) + cls A (site x y s))) (↑(rate A (site x y s)) * err (flp A (site x y s)) (g (site x y s)))
      obtain ⟨hs, hg, w⟩ := hW s m _ rfl
      --> hs : s < 1024;  hg : G (#(flp A (site x y s))) s (ind A (site x y s)) ≤ Hi #(flp A (site x y s))
      --> w : t ≠ 0 → Good (flp A (site x y s)) (t - 1) (W (cell (flp A (site x y s))) (dgr (flp A (site x y s))) s (ind A (site x y s)))
      simp only [M, g, rate_cls n1, idx_site, dies_cls, card_flp, cell_flp, dgr_flp]
      exact ⟨hs, Good.pays w (flp_le n1) hg _⟩) (by
      --> ⊢ (List.map (fun s => Rate (12 * (cell A % 131072) + cls A (site x y s))) (L ++ R)).sum ≤ dgr A * Psi (cell A) - u - (Src (cell A) - u)
      rw [tsub_tsub_tsub_cancel_right s2]; rify [s1, hL, rate_cls n1, List.map_map, Function.comp_def] at gd ⊢; /-> gd : (List.map (fun s => ↑(rate A (site x y s)) * ↑(Psi (cell (flp A (site x y s))))) (L ++ R)).sum + ↑(Src (cell A)) ≤ ↑(dgr A) * ↑(Psi (cell A))  ⊢ (List.map (fun x_1 => ↑(rate A (site x y x_1)) * ↑(Psi (cell (flp A (site x y x_1))))) (L ++ R)).sum ≤ ↑(dgr A) * ↑(Psi (cell A)) - ↑(Src (cell A)) -/ linarith)
  --> moves : Short (below t) q (fun r d => (fun m => if m < 9223372036854775808 then 68719476736 else M (m / 256 % 1024) (m % 256) d) (σ r (dgr A * Psi (cell A) - u - (Src (cell A) - u) - 1 - r))) (dgr A * Psi (cell A) - u - (Src (cell A) - u)) (List.map (fun s => ↑(rate A (site x y s)) * err (flp A (site x y s)) (g (site x y s))) (L ++ R)).sum
  rw [← hL fun z => err (flp A z) (g z)] at moves
  --> moves : Short (below t) q … … (flux A fun z => err (flp A z) (g z))
  replace moves := moves.cons (a := 0) (f := fun _ => B%36) (by omega) ⟨by simp, fun _ => .const pay_pos (by simp [pay_off])⟩ fun _ _ _ => rfl
  --> moves : Short (below t) q (fun x x_1 => if x < Src (cell A) - u then 68719476736 else (fun m => if m < 9223372036854775808 then 68719476736 else M (m / 256 % 1024) (m % 256) x_1) (σ (x - (Src (cell A) - u)) (… - (x - (Src (cell A) - u))))) (dgr A * Psi (cell A) - u) (0 + flux A fun z => err (flp A z) (g z))
  replace moves := moves.cons (f := fun _ => loss S (dgr A) (level e #A q0 - B%48) u q0)
    (F := fun r d => if r < Src (cell A) then
      if r < u then loss S (dgr A) (level e #A q0 - B%48) u q0 else B%36
      else H (σ (r - Src (cell A)) (dgr A * Psi (cell A) - Src (cell A) - 1 - (r - Src (cell A)))) d) (s2.trans s1) ⟨r, fun u => by
    --> hu : Covers A (fun z => ρ (idx x y z) (cls A z)) u✝;  s2 : u✝ ≤ Src (cell A);  r : resid A q g ≤ ↑u✝
    --> moves : Short (below t) q (fun x x_1 => if x < Src (cell A) - u✝ then 68719476736 else … (σ (x - (Src (cell A) - u✝)) (dgr A * Psi (cell A) - u✝ - (Src (cell A) - u✝) - 1 - (x - (Src (cell A) - u✝))))) (dgr A * Psi (cell A) - u✝) …
    --> u : u✝ ≠ 0
    --> ⊢ Nn (below t) (fun d => pay q ((fun x => loss S (dgr A) (level e (#A) q0 - 281474976710656) u✝ q0) d)) (1 - resid A q g / ↑u✝)
    refine .const pay_pos (loss_spec u r fun a b => ?_)
    --> a : q0 ≤ q;  b : S < 36028797018963968
    --> ⊢ resid A q g ≤ 262144 * sg * rexp (1 - ↑(level e (#A) q0 - 281474976710656) / 16777216) * (↑S - ↑(dgr A) * 70368744177664)
    obtain ⟨l, k⟩ := level_spec hv n h0
    --> l : 281474976710656 ≤ level e (#A) q0
    --> k : rexp (1 - (↑(level e (#A) q0) - 281474976710656) / 16777216) = ff A q0
    grw [resid_mono (g := g) a fun _ => inf_le_left, resid, flux_sub, flux_const, hS b, ← k, ← dgr_eq, Nat.cast_sub l]
    --> ⊢ 18446744073709551616 * (sg * rexp (1 - (↑(level e (#A) q0) - 281474976710656) / 16777216) / 70368744177664 * ↑S - sg * rexp (1 - (↑(level e (#A) q0) - 281474976710656) / 16777216) * ↑(dgr A)) ≤ 262144 * sg * rexp (1 - (↑(level e (#A) q0) - ↑281474976710656) / 16777216) * (↑S - ↑(dgr A) * 70368744177664)
    push_cast; linear_combination⟩ (fun r _ d => by
    --> r : ℕ;  x✝ : r < dgr A * Psi (cell A);  d : Draw
    --> ⊢ (if r < Src (cell A) then … else H … d) = if r < u then loss S (dgr A) (level e (#A) q0 - 281474976710656) u q0 else if r - u < Src (cell A) - u then 68719476736 else (fun m => if m < 9223372036854775808 then 68719476736 else M (m / 256 % 1024) (m % 256) d) (σ (r - u - (Src (cell A) - u)) (dgr A * Psi (cell A) - u - (Src (cell A) - u) - 1 - (r - u - (Src (cell A) - u))))
    unfold H; clear_value M; clear * - s2
    --> ⊢ (if r < Src (cell A) then … else if σ (r - Src (cell A)) … < 9223372036854775808 then 68719476736 else M (σ (r - Src (cell A)) (dgr A * Psi (cell A) - Src (cell A) - 1 - (r - Src (cell A))) / 256 % 1024) (σ (r - Src (cell A)) (dgr A * Psi (cell A) - Src (cell A) - 1 - (r - Src (cell A))) % 256) d) = …
    simp only [tsub_tsub_tsub_cancel_right s2]; /-> ⊢ … = if r < u then … else if r - u < Src (cell A) - u then 68719476736 else if σ (r - Src (cell A)) (dgr A * Psi (cell A) - Src (cell A) - 1 - (r - Src (cell A))) < 9223372036854775808 then 68719476736 else M (σ (r - Src (cell A)) (dgr A * Psi (cell A) - Src (cell A) - 1 - (r - Src (cell A))) / 256 % 1024) (σ (r - Src (cell A)) (dgr A * Psi (cell A) - Src (cell A) - 1 - (r - Src (cell A))) % 256) d -/ split_ifs <;> omega)
  --> moves : Short (below t) q (fun r d => if r < Src (cell A) then if r < u then loss S (dgr A) (level e (#A) q0 - 281474976710656) u q0 else 68719476736 else H (σ (r - Src (cell A)) (dgr A * Psi (cell A) - Src (cell A) - 1 - (r - Src (cell A)))) d) (dgr A * Psi (cell A)) (resid A q g + …)
  have d0 : 0 < dgr A := by omega
  refine (moves.step (by positivity)).mono subset_rfl ?_
  --> ⊢ 1 - (resid A q g + (0 + flux A fun z => err (flp A z) (g z))) / ↑(dgr A * Psi (cell A)) ≤ 1 - err A q / ↑(Psi (cell A))
  rw [zero_add, add_comm (resid ..), ← err_eq, ← dgr_eq, Nat.cast_mul]
  --> ⊢ 1 - ↑(dgr A) * err A q / (↑(dgr A) * ↑(Psi (cell A))) ≤ 1 - err A q / ↑(Psi (cell A))
  exact le_of_eq (by field)

theorem Wide.good {a} (h : Wide A s a) : Good A t fun d => C% (slow d t (cell A) (dgr A) s) a := by
  induction t using Nat.strong_induction_on generalizing A s a with | _ t ih
  --> ih : ∀ m < t, ∀ {A : Conf} {s : ℕ} {a : ℕ → ℕ}, Wide A s a → Good A m fun d => slow d m (cell A) (dgr A) s (a 0) (a 1) (a 2) (a 3) (a 4) (a 5) (a 6) (a 7) (a 8) (a 9) (a 10) (a 11) (a 12) (a 13) (a 14) (a 15) (a 16) (a 17) (a 18) (a 19) (a 20) (a 21) (a 22) (a 23) (a 24) (a 25) (a 26) (a 27) (a 28) (a 29) (a 30) (a 31)
  intro n p
  --> n : #A ≤ 112;  p : Psi (cell A) ≠ 0
  --> ⊢ ∀ q ≤ Hi #A, Nn (upto t) (fun d => pay q ((fun d => …) d)) (1 - err A q / ↑(Psi (cell A)))
  obtain ⟨n0, n1⟩ := psi_pos n p
  --> n0 : 0 < #A;  n1 : #A < 112
  generalize hb : C% (sbox s) a = b
  --> b : ℕ
  --> hb : sbox s (a 0) (a 1) (a 2) (a 3) (a 4) (a 5) (a 6) (a 7) (a 8) (a 9) (a 10) (a 11) (a 12) (a 13) (a 14) (a 15) (a 16) (a 17) (a 18) (a 19) (a 20) (a 21) (a 22) (a 23) (a 24) (a 25) (a 26) (a 27) (a 28) (a 29) (a 30) (a 31) = b
  simp only [fun d => slow_eq d t, hb, cell_div n]
  by_cases c : C% (boxok b s) a = 0 <;> simp only [c, ne_eq, not_true, not_false_iff, if_true, if_false]
  swap; /-> c : ¬boxok b s (a 0) (a 1) (a 2) (a 3) (a 4) (a 5) (a 6) (a 7) (a 8) (a 9) (a 10) (a 11) (a 12) (a 13) (a 14) (a 15) (a 16) (a 17) (a 18) (a 19) (a 20) (a 21) (a 22) (a 23) (a 24) (a 25) (a 26) (a 27) (a 28) (a 29) (a 30) (a 31) = 0  ⊢ ∀ q ≤ Hi #A, Nn (upto t) (fun d => pay q 73014444032) (1 - err A q / ↑(Psi (cell A))) -/ exact fun q _ => .const pay_pos (by grw [err_le n]; /-> q : ℕ;  x✝ : q ≤ Hi #A  ⊢ pay q 73014444032 ≤ 1 - ↑(Psi (cell A)) / ↑(Psi (cell A)) -/ simp [p, pay_abort])
  --> c : boxok b s (a 0) (a 1) (a 2) (a 3) (a 4) (a 5) (a 6) (a 7) (a 8) (a 9) (a 10) (a 11) (a 12) (a 13) (a 14) (a 15) (a 16) (a 17) (a 18) (a 19) (a 20) (a 21) (a 22) (a 23) (a 24) (a 25) (a 26) (a 27) (a 28) (a 29) (a 30) (a 31) = 0
  --> ⊢ (long)
  obtain ⟨w1, w2, -⟩ := h.box c
  --> w1 : b / 1024 % 32 ≤ 29;  w2 : b / 32768 % 32 ≤ 29  ⊢ (long)
  obtain ⟨x, y, B, C⟩ := h.cols c
  --> x y : ℤ;  B : Box A (x + 2) (x + 2 + ↑(b / 1024 % 32)) (y + 2) (y + 2 + ↑(b / 32768 % 32))
  --> C : Cols A x y fun j => if 2 ≤ j ∧ j < b / 1024 % 32 + 2 then 4 * ncol (b % 32 + (j - 2)) s (a 0) (a 1) (a 2) (a 3) (a 4) (a 5) (a 6) (a 7) (a 8) (a 9) (a 10) (a 11) (a 12) (a 13) (a 14) (a 15) (a 16) (a 17) (a 18) (a 19) (a 20) (a 21) (a 22) (a 23) (a 24) (a 25) (a 26) (a 27) (a 28) (a 29) (a 30) (a 31) / P2 (b / 32 % 32) else 0
  --> ⊢ (long)
  have sc := fun h => C.scan (c := cell A) (h := h)
  beta_reduce at sc
  simp only [sc (b / 32768 % 32 + 2) (by omega)]
  clear sc
  obtain ⟨u, hu, C⟩ : ∃ u, u = _ ∧ Cols A x y u := ⟨_, rfl, C⟩
  --> u : ℕ → ℕ
  --> hu : u = fun j => if 2 ≤ j ∧ j < b / 1024 % 32 + 2 then 4 * ncol (b % 32 + (j - 2)) s (a 0) (a 1) (a 2) (a 3) (a 4) (a 5) (a 6) (a 7) (a 8) (a 9) (a 10) (a 11) (a 12) (a 13) (a 14) (a 15) (a 16) (a 17) (a 18) (a 19) (a 20) (a 21) (a 22) (a 23) (a 24) (a 25) (a 26) (a 27) (a 28) (a 29) (a 30) (a 31) / P2 (b / 32 % 32) else 0
  --> C : Cols A x y u  ⊢ (long)
  have K := C.bill (zr := szr (C% (packbox b) u)) (zc := szc (C% (packbox b) u)) w2 B
  have S (l) := C.term (l := l) n1 w1 w2 B
  replace B : Box A (x + (1 : ℕ) + 1) (x + (1 : ℕ) + (b / 1024 % 32 + 2 : ℕ) - 1) (y + (1 : ℕ) + 1) (y + (1 : ℕ) + (b / 32768 % 32 + 2 : ℕ) - 1) :=
    fun u v m => by have := B u v m; omega
  obtain ⟨L1, L2⟩ := flux_list (L := grid _ _ _) ((List.reverse_perm _).flatMap_right _) (by omega) B
  --> L1 : ∀ s ∈ grid (List.range' 1 (b / 1024 % 32 + 2)).reverse 1 (b / 32768 % 32 + 2), s / 32 < 1 + (b / 1024 % 32 + 2) ∧ s % 32 < 1 + (b / 32768 % 32 + 2)
  --> L2 : ∀ (f : Site → ℝ), flux A f = (List.map (fun s => ↑(rate A (site x y s)) * f (site x y s)) (grid (List.range' 1 (b / 1024 % 32 + 2)).reverse 1 (b / 32768 % 32 + 2))).sum
  --> ⊢ (long)
  have v : Is PhiE (C% (svalE b s) a) A ∧ Is PhiF (C% (svalF b s) a) A := by
    rw [svalE_eq, svalF_eq]; exact ⟨h.val c n winE mixE_code, h.val c n winF mixF_code⟩
  rw [← List.append_nil (grid ..)] at L1 L2
  --> L1 : ∀ s ∈ … ++ [], …
  --> L2 : ∀ (f : Site → ℝ), flux A f = (List.map … (grid … 1 (b / 32768 % 32 + 2) ++ [])).sum  ⊢ (long)
  have := good_step (t := t) (q0 := min (C% (sgain #A s) a) (Hi #A)) (x := x) (y := y) (fun z k => grant (cell A) (C% (svalE b s) a) (C% (svalF b s) a) (C% (sksum #A (szr (C% (packbox b) u)) (szc (C% (packbox b) u)) b) u)
    (cutof #A (szr (C% (packbox b) u)) (szc (C% (packbox b) u)) (z - 33) k)) (covers_chance n0 n1 v (K.costs (fun _ => rfl) n1) (.inl rfl)) (σ := fun r _ => hit (cell A) (fun s => cls A (site x y s)) (grid (List.range' 1 (b / 1024 % 32 + 2)).reverse 1 (b / 32768 % 32 + 2)) r)
    (fun r u h _ => by rw [hit, Nat.sub_eq_zero_of_le (Nat.add_one_le_of_lt h), add_zero]) L2 (fun n s _ => min (C% (sgain n s) u) (Hi n))
    (fun c g s _ d => C% (slow d (t - 1) c g s) u) v.1 inf_le_right (S _) ?_ n p
  · simpa only [hu, scut_eq] using this
  · rintro s m _ rfl
    --> h : Wide A s✝ a
    --> hb : sbox s✝ (a 0) (a 1) (a 2) (a 3) (a 4) (a 5) (a 6) (a 7) (a 8) (a 9) (a 10) (a 11) (a 12) (a 13) (a 14) (a 15) (a 16) (a 17) (a 18) (a 19) (a 20) (a 21) (a 22) (a 23) (a 24) (a 25) (a 26) (a 27) (a 28) (a 29) (a 30) (a 31) = b
    --> c : boxok b s✝ (a 0) (a 1) (a 2) (a 3) (a 4) (a 5) (a 6) (a 7) (a 8) (a 9) (a 10) (a 11) (a 12) (a 13) (a 14) (a 15) (a 16) (a 17) (a 18) (a 19) (a 20) (a 21) (a 22) (a 23) (a 24) (a 25) (a 26) (a 27) (a 28) (a 29) (a 30) (a 31) = 0
    --> C✝ : Cols A x y fun j => if 2 ≤ j ∧ j < b / 1024 % 32 + 2 then 4 * ncol (b % 32 + (j - 2)) s✝ (a 0) (a 1) (a 2) (a 3) (a 4) (a 5) (a 6) (a 7) (a 8) (a 9) (a 10) (a 11) (a 12) (a 13) (a 14) (a 15) (a 16) (a 17) (a 18) (a 19) (a 20) (a 21) (a 22) (a 23) (a 24) (a 25) (a 26) (a 27) (a 28) (a 29) (a 30) (a 31) / P2 (b / 32 % 32) else 0
    --> hu : u = fun j => if 2 ≤ j ∧ j < b / 1024 % 32 + 2 then 4 * ncol (b % 32 + (j - 2)) s✝ (a 0) (a 1) (a 2) (a 3) (a 4) (a 5) (a 6) (a 7) (a 8) (a 9) (a 10) (a 11) (a 12) (a 13) (a 14) (a 15) (a 16) (a 17) (a 18) (a 19) (a 20) (a 21) (a 22) (a 23) (a 24) (a 25) (a 26) (a 27) (a 28) (a 29) (a 30) (a 31) / P2 (b / 32 % 32) else 0
    --> m : s ∈ grid (List.range' 1 (b / 1024 % 32 + 2)).reverse 1 (b / 32768 % 32 + 2) ++ []  ⊢ (long)
    have := L1 s m
    --> this : s / 32 < 1 + (b / 1024 % 32 + 2) ∧ s % 32 < 1 + (b / 32768 % 32 + 2)  ⊢ (long)
    exact ⟨by omega, inf_le_right, fun _ => ih _ (by omega) (C.flip (by omega))⟩

theorem Board.onward (b : Board A lo hi top) (hs : s / 32 < 17 ∧ s % 32 < 10)
    (h : ∀ {A l h u}, Board A l h u → Good A t (walk · t (cell A) (dgr A) l h u)) (e : B = flp A (site (-1) (-1) s)) :
    Good B t fun d => CP.next lo hi top s (ind A (site (-1) (-1) s)) (walk d t (cell B) (dgr B)) (oslow d t (cell B) (dgr B) s lo hi) := by
  subst e
  --> ⊢ Good (flp A (site (-1) (-1) s)) t fun d => CP.next lo hi top s (ind A (site (-1) (-1) s)) (walk d t (cell (flp A (site (-1) (-1) s))) (dgr (flp A (site (-1) (-1) s)))) (oslow d t (cell (flp A (site (-1) (-1) s))) (dgr (flp A (site (-1) (-1) s))) s lo hi)
  obtain e | ⟨B, l, _, u, m, b, e⟩ := b.next ℕ hs <;> simp only [oslow_eq, e]
  --> e : CP.next lo hi top s (ind A (site (-1) (-1) s)) = fun x z => z  ⊢ (long)
  · exact (b.cols.flip (by omega)).good
  --> l u : ℕ;  m : Same B (flp A (site (-1) (-1) s));  b : Board B l w✝ u
  --> e : CP.next lo hi top s (ind A (site (-1) (-1) s)) = fun F x => F l w✝ u
  --> ⊢ Good (flp A (site (-1) (-1) s)) t fun d => walk d t (cell (flp A (site (-1) (-1) s))) (dgr (flp A (site (-1) (-1) s))) l w✝ u
  · simp only [Good, ← m.card, ← m.cel, ← m.deg, ← m.err]
    --> ⊢ #B ≤ 112 → Psi (cell B) ≠ 0 → ∀ q ≤ Hi #B, Nn (upto t) (fun d => pay q (walk d t (cell B) (dgr B) l w✝ u)) (1 - err B q / ↑(Psi (cell B)))
    exact h b

theorem Board.good (b : Board A lo hi top) : Good A t (walk · t (cell A) (dgr A) lo hi top) := by
  induction t using Nat.strong_induction_on generalizing A lo hi top with | _ t ih
  --> ih : ∀ m < t, ∀ {A : Conf} {lo hi top : ℕ}, Board A lo hi top → Good A m fun x => walk x m (cell A) (dgr A) lo hi top
  intro n p
  --> n : #A ≤ 112;  p : Psi (cell A) ≠ 0
  --> ⊢ ∀ q ≤ Hi #A, Nn (upto t) (fun d => pay q ((fun x => walk x t (cell A) (dgr A) lo hi top) d)) (1 - err A q / ↑(Psi (cell A)))
  obtain ⟨n0, n1⟩ := psi_pos n p
  --> n0 : 0 < #A;  n1 : #A < 112
  obtain ⟨L, R, P, sc⟩ := b.halves (c := cell A)
  --> L R : List ℕ
  --> P : (L ++ R).Perm (grid (List.range' 0 (if hi = 0 then 10 else 17)) 0 (if top < 16777216 then 8 else 10))
  --> sc : ∀ (r : ℕ), evens (cell A) lo hi top r = hit (cell A) (fun s => cls A (site (-1) (-1) s)) L r ∧ oddones (cell A) lo hi top r = hit (cell A) (fun s => cls A (site (-1) (-1) s)) R r
  obtain ⟨L1, L2⟩ := flux_list P (by split_ifs <;> simp) (b.size (by split_ifs <;> omega) (by split_ifs <;> omega))
  --> L1 : ∀ s ∈ L ++ R, (s / 32 < 0 + if hi = 0 then 10 else 17) ∧ s % 32 < 0 + if top < 16777216 then 8 else 10
  --> L2 : ∀ (f : Site → ℝ), CP.flux A f = (List.map (fun s => ↑(rate A (site (-1) (-1) s)) * f (site (-1) (-1) s)) (L ++ R)).sum
  have C {v} := covers_chance (v := v) n0 n1 (b.vals n) ((b.bill (zr := lines top) (zc := sideways lo hi top)).costs (fun _ => cutAt.eq_1 ..) n1)
  --> C : ∀ {v : ℕ}, v = ksum (#A) (lines top) (sideways lo hi top) lo hi ∨ v = Kc (cell A) + Kup (cell A) → Covers A (fun z => grant (cell A) (valL lo hi top) (valF lo hi top) (ksum (#A) (lines top) (sideways lo hi top) lo hi) (cutAt A (lines top) (sideways lo hi top) z)) (chance (cell A) (valL lo hi top) (valF lo hi top) v)
  have := good_step (t := t) (q0 := bgain #A lo hi top) (x := -1) (y := -1) (fun s k => grant (cell A) (valL lo hi top) (valF lo hi top) (ksum #A (lines top) (sideways lo hi top) lo hi) (cutof #A (lines top) (sideways lo hi top) s k))
    (((C (.inr rfl)).sharpen (fun _ => le_grant) b n1 (b.vals n).1).mix (C (.inl rfl))
      (chance (cell A) (valL lo hi top) (valF lo hi top) (Kup (cell A) * (sideways lo hi top / B%60 + 2) / 16))) (σ := scan2 (cell A) lo hi top)
    (fun r u _ => by simp only [Either, scan2_eq, sc]; clear * -; split_ifs <;> omega) L2 (fgain · lo hi top)
    (fun c g s p d => CP.next lo hi top s p (walk d (t - 1) c g) (oslow d (t - 1) c g s lo hi)) (b.vals n).1 bgain_le
    (b.sum n1) ?_ n p
  · have e (r u s k l i j a b : ℕ) : (if r < u then if r < i ∨ r < j then if r < sharpen u s k l then a else b else b else b) =
        if r < min (sharpen u s k l) (max i j) then a else b := by
      have := @sharpen_le _ k l s u; clear * - this; /-> this : sharpen u s k l ≤ u -/ omg
    simp only [fun d => walk_eq d t, leaf_eq, e, cutat_eq, rate_top n1, cell_div n]
    unfold CP.next at this
    convert this using 5
  --> ⊢ ∀ s ∈ L ++ R, ∀ (B : Conf), B = flp A (site (-1) (-1) s) → s < 1024 ∧ fgain (#B) lo hi top s (ind A (site (-1) (-1) s)) ≤ Hi #B ∧ (t ≠ 0 → Good B (t - 1) fun d => CP.next lo hi top s (ind A (site (-1) (-1) s)) (walk d (t - 1) (cell B) (dgr B)) (oslow d (t - 1) (cell B) (dgr B) s lo hi))
  · rintro s m _ rfl
    --> s : ℕ;  m : s ∈ L ++ R
    --> ⊢ s < 1024 ∧ fgain (#(flp A (site (-1) (-1) s))) lo hi top s (ind A (site (-1) (-1) s)) ≤ Hi #(flp A (site (-1) (-1) s)) ∧ (t ≠ 0 → Good (flp A (site (-1) (-1) s)) (t - 1) fun d => CP.next lo hi top s (ind A (site (-1) (-1) s)) (walk d (t - 1) (cell (flp A (site (-1) (-1) s))) (dgr (flp A (site (-1) (-1) s)))) (oslow d (t - 1) (cell (flp A (site (-1) (-1) s))) (dgr (flp A (site (-1) (-1) s))) s lo hi))
    have hs : s / 32 < 17 ∧ s % 32 < 10 := by have := L1 s m; /-> this : (s / 32 < 0 + if hi = 0 then 10 else 17) ∧ s % 32 < 0 + if top < 16777216 then 8 else 10 -/ split_ifs at this <;> omega
    exact ⟨by omega, (b.move n1 hs).1, fun _ => b.onward hs (ih _ (by omega)) rfl⟩

end CP
end
end

section -- A.State



open Finset Problem
noncomputable section
set_option maxHeartbeats 200000
seal Nat.add Nat.sub Nat.mul
namespace CP
/-! The table of states, the walkers that start from it, and the bound. -/
open Chance Real

def brd (k : ℕ) : Conf := {z ∈ Ico 0 8 ×ˢ Ico 0 8 | k.testBit (8 * z.1 + z.2).toNat}

variable {A : Conf} {lo top a i j s q : ℕ}

theorem board_brd (h : lo < B%64) : Board (brd lo) lo 0 (tops lo 0) := by
  have b : Box (brd lo) 0 15 0 8 := by grind [Box, brd]
  have l : code 8 8 (brd lo) 0 0 = lo := .trans (bit_ext fun k => by
    --> k : ℕ  ⊢ (code 8 8 (brd lo) 0 0).testBit k = true ↔ (lo % 2 ^ 64).testBit k = true
    rw [code, testBit_bits, Nat.testBit_mod_two_pow]; simp [brd, Int.mul_ediv_add_emod]; grind) (Nat.mod_eq_of_lt (b := 2 ^ 64) h)
  have e : code 8 8 (brd lo) 8 0 = 0 := code_zero (by grind [brd])
  simpa only [l, e] using Board.mk b rfl rfl b.tops

theorem Board.eq (b : Board A lo 0 top) : brd lo = A := conf_ext fun x y => by
  --> ⊢ (x, y) ∈ brd lo ↔ (x, y) ∈ A
  have h := b.box x y; have e := b.wide rfl x y
  --> h : (x, y) ∈ A → 0 ≤ x ∧ x < 15 ∧ 0 ≤ y ∧ y < 8;  e : (x, y) ∈ A → x < 8
  simp only [brd, b.lo, code, testBit_bits, mem_filter, mem_product, mem_Ico]
  --> ⊢ ((0 ≤ x ∧ x < 8) ∧ 0 ≤ y ∧ y < 8) ∧ (8 * x + y).toNat < 8 * 8 ∧ (0 + ↑((8 * x + y).toNat / 8), 0 + ↑((8 * x + y).toNat % 8)) ∈ A ↔ (x, y) ∈ A
  by_cases c : (0 ≤ x ∧ x < 8) ∧ 0 ≤ y ∧ y < 8
  --> c : (0 ≤ x ∧ x < 8) ∧ 0 ≤ y ∧ y < 8
  · rw [show (0 + _, _) = (x, y) from Prod.ext (by omega) (by omega)]; /-> ⊢ ((0 ≤ x ∧ x < 8) ∧ 0 ≤ y ∧ y < 8) ∧ (8 * x + y).toNat < 8 * 8 ∧ (x, y) ∈ A ↔ (x, y) ∈ A -/ grind
  --> c : ¬((0 ≤ x ∧ x < 8) ∧ 0 ≤ y ∧ y < 8)
  · grind

theorem Board.stat (b : Board A lo 0 top) (f : ℕ → ℕ → ℕ → ℕ → ℕ) (T : ℕ → ℕ) (f0 : ∀ c d, f 0 0 c d = 0)
    (h : ∀ v, T v = ∑ k ∈ range 9, f (bit (2 * (v % 256)) k) (bit (v % 256) k) (bit (2 * (v / 256)) k) (bit (v / 256) k)) :
    stat f A = ∑ j ∈ range 8, T (CP.triple lo 0 (j + 2) % 65536) := by
  have e (x y) : (x, y) ∈ A → _ := fun m => And.intro (b.box x y m) (b.wide rfl x y m)
  --> e : ∀ (x y : ℤ), (x, y) ∈ A → (0 ≤ x ∧ x < 15 ∧ 0 ≤ y ∧ y < 8) ∧ x < 8
  replace e (x y) := mt (e x y)
  --> e : ∀ (x y : ℤ), ¬((0 ≤ x ∧ x < 15 ∧ 0 ≤ y ∧ y < 8) ∧ x < 8) → (x, y) ∉ A
  rify
  --> ⊢ ↑(CP.stat f A) = ∑ x ∈ range 8, ↑(T (CP.triple lo 0 (x + 2) % 65536))
  rw [(sum2_stat A f (f0 _ _)).eq (.rect 0 (-1) 8 9 fun x y c => by simp (disch := omega) [ind, e, f0]) fun _ _ => rfl]
  --> ⊢ ∑ i ∈ range 8, ∑ j ∈ range 9, ↑(f (ind A (0 + ↑i, -1 + ↑j)) (ind A (0 + ↑i, -1 + ↑j + 1)) (ind A (0 + ↑i + 1, -1 + ↑j)) (ind A (0 + ↑i + 1, -1 + ↑j + 1))) = …
  norm_cast
  --> ⊢ ∑ x ∈ range 8, ∑ x_1 ∈ range 9, f (ind A (↑(0 + x), Int.negSucc 0 + ↑x_1)) (ind A (↑(0 + x), Int.negSucc 0 + ↑x_1 + 1)) (ind A (↑(0 + x + 1), Int.negSucc 0 + ↑x_1)) (ind A (↑(0 + x + 1), Int.negSucc 0 + ↑x_1 + 1)) = ∑ x ∈ range 8, T (CP.triple lo 0 (x + 2) % 65536)
  refine sum_congr rfl fun j hj => ?_
  --> j : ℕ;  hj : j ∈ range 8
  --> ⊢ ∑ x ∈ range 9, f (ind A (↑(0 + j), Int.negSucc 0 + ↑x)) (ind A (↑(0 + j), Int.negSucc 0 + ↑x + 1)) (ind A (↑(0 + j + 1), Int.negSucc 0 + ↑x)) (ind A (↑(0 + j + 1), Int.negSucc 0 + ↑x + 1)) = T (CP.triple lo 0 (j + 2) % 65536)
  have l (x) : seg 8 A x 0 < 256 := seg_lt ..
  have t := b.triple (j := j + 2) (by grind)
  --> t : CP.triple lo 0 (j + 2) = code 8 3 A (-2 + ↑(j + 2)) 0
  simp [code_succ] at t
  --> t : CP.triple lo 0 (j + 2) = seg 8 A (↑j) 0 + (seg 8 A (↑j + 1) 0 + seg 8 A (↑j + 1 + 1) 0 * 256) * 256
  have c (x) (i k : ℕ) : bit (2 ^ i * seg 8 A x 0) k = ind A (x, 0 - i + k) := by simp only [bit_test, b.col x i k, ind]
  have c0 := (c · 0); have c1 := (c · 1); have := l j; have := l (j + 1)
  --> c0 : ∀ (x : ℤ) (k : ℕ), bit (2 ^ 0 * seg 8 A x 0) k = ind A (x, 0 - ↑0 + ↑k)
  --> c1 : ∀ (x : ℤ) (k : ℕ), bit (2 ^ 1 * seg 8 A x 0) k = ind A (x, 0 - ↑1 + ↑k)
  --> this✝ : seg 8 A (↑j) 0 < 256;  this : seg 8 A (↑j + 1) 0 < 256
  simp at c0 c1
  --> c0 : ∀ (x : ℤ) (k : ℕ), bit (seg 8 A x 0) k = ind A (x, ↑k)
  --> c1 : ∀ (x : ℤ) (k : ℕ), bit (2 * seg 8 A x 0) k = ind A (x, -1 + ↑k)
  rw [h, show _ % 256 = seg 8 A j 0 by omega, show _ / 256 = seg 8 A (j + 1) 0 by omega]
  --> ⊢ … = ∑ k ∈ range 9, f (bit (2 * seg 8 A (↑j) 0) k) (bit (seg 8 A (↑j) 0) k) (bit (2 * seg 8 A (↑j + 1) 0) k) (bit (seg 8 A (↑j + 1) 0) k)
  simp [c0, c1]

theorem Board.stats (b : Board A lo 0 top) : cellof lo = cell A ∧ degree lo = dgr A := by
  have := b.lo.trans_lt code64
  --> this : lo < 18446744073709551616
  rw [b.stat cell2 CellT, b.stat deg2 Deg]
  --> ⊢ cellof lo = ∑ j ∈ range 8, CellT (CP.triple lo 0 (j + 2) % 65536) ∧ degree lo = ∑ j ∈ range 8, Deg (CP.triple lo 0 (j + 2) % 65536)
  · simp [sum_range_succ, triple_eq, cellof_eq, degree_eq, show lo / B%48 % 65536 = lo / B%48 ∧ lo / B%56 % 65536 = lo / B%56 by omega]
  --> ⊢ ∀ (c d : ℕ), deg2 0 0 c d = 0
  all_goals simp [CellT_eq, Deg_eq, cell2_eq, deg2_eq, plaq_eq]

notation:max "st% " a:max => brd (shape a)
notation:max "at% " j:max i:max => site (-1) (-1) (32 * j + i)

def xr (a j i : ℕ) : ℕ := if exits a j / 2 ^ i % 2 = 0 then 0 else rate (st% a) (at% j i)

/-- The integrals of `w` over the exits of state `a`, and over source `i`. -/
def outs' (a : ℕ) (w : Conf → ℕ → ℝ) : ℝ := ∑ j ∈ range 10, ∑ i ∈ range 10, xr a j i * w (flp (st% a) (at% j i))
  (fgain #(flp (st% a) (at% j i)) (shape a) 0 (tops (shape a) 0) (32 * j + i) (ind (st% a) (at% j i)))
def src (i : ℕ) (w : Conf → ℕ → ℝ) : ℝ :=
  if i % 2 = 0 then outs' (i / 2) w else w (st% (i / 2)) (bgain #(st% (i / 2)) (shape (i / 2)) 0 (tops (shape (i / 2)) 0))

def xk (a s : ℕ) : ℕ := cls (st% a) (site (-1) (-1) s) * (exits a (s / 32) / 2 ^ (s % 32) % 2)
def order := grid [3, 2, 4, 5, 1, 6, 7, 0, 8, 9] 0 8
theorem order_lt : ∀ s ∈ order, s < 320 ∧ s % 32 < 8 := by decide +kernel

theorem tickets_spec (g m : ℕ) : tickets g m = g * m / B%32 + 1 := by
  rw [tickets_eq, ← Nat.mul_add_div (by simp)]
  --> ⊢ (4294967296 * (g * (m / 4294967296) + g / 4294967296 * (m % 4294967296)) + g % 4294967296 * (m % 4294967296)) / 4294967296 + 1 = g * m / 4294967296 + 1
  congr 2; zify; simp only [Int.emod_def]; /-> ⊢ 4294967296 * (↑g * (↑m / 4294967296) + ↑g / 4294967296 * (↑m - 4294967296 * (↑m / 4294967296))) + (↑g - 4294967296 * (↑g / 4294967296)) * (↑m - 4294967296 * (↑m / 4294967296)) = ↑g * ↑m -/ ring

def Bet (t i : ℕ) : Prop := Nn (upto t) (trial · t i (mass i))
  (1 - 1023 / B%42 * share i * (2 ^ (8 - 8 * sd) * src i err + (1 - sd) * mass i) / tickets (share i) (mass i))

theorem nn_damp {S x g} {m : ℕ} {e : ℝ} (z : m = 0 → e ≤ 0) (h : m ≠ 0 → Nn S x (1 - e / m)) :
    Nn S (fun d => if m = 0 then 1 else damp g m (x d)) (1 - 1023 / B%42 * g * e / tickets g m) := by
  split_ifs with c
  --> c : m = 0  ⊢ Nn S (fun d => 1) (1 - 1023 / 4398046511104 * ↑g * e / ↑(tickets g m))
  · exact .const zero_le_one (by grw [z c]; /-> ⊢ 1 ≤ 1 - 1023 / 4398046511104 * ↑g * 0 / ↑(tickets g m) -/ simp)
  --> c : ¬m = 0  ⊢ Nn S (fun d => damp g m (x d)) (1 - 1023 / 4398046511104 * ↑g * e / ↑(tickets g m))
  have t0 : 0 < tickets g m := by simp [tickets_spec]
  have t := (div_bounds (g * m) B%32).2
  --> t : ↑(g * m) / ↑4294967296 ≤ ↑(g * m / 4294967296) + 1
  let k : ℝ := g * m * 1023 / (tickets g m * B%42)
  have : k ≤ 1 := div_le_one_of_le₀ (by push_cast [tickets_spec] at t ⊢; grw [← t]; linarith [show (0 : ℝ) ≤ g * m by positivity]) (by positivity)
  convert ((h c).smul k).add (.const (sub_nonneg.2 this) le_rfl) using 1
  --> ⊢ (fun d => damp g m (x d)) = fun d => x d * k + (1 - k)
  · ext d; rw [damp_eq]; /-> d : Draw  ⊢ 1 + ↑g * ↑m * 1023 / (↑(tickets g m) * 4398046511104) * (x d - 1) = x d * k + (1 - k) -/ ring
  --> ⊢ 1 - 1023 / 4398046511104 * ↑g * e / ↑(tickets g m) = (1 - e / ↑m) * k + (1 - k)
  · unfold k; /-> ⊢ … = (1 - e / ↑m) * (↑g * ↑m * 1023 / (↑(tickets g m) * 4398046511104)) + (1 - ↑g * ↑m * 1023 / (↑(tickets g m) * 4398046511104)) -/ field

theorem rate_le (A z) : rate A z ≤ 4 := by unfold rate; split_ifs; simp; /-> h✝ : z ∉ A  ⊢ ind A (z + (1, 0)) + ind A (z - (1, 0)) + ind A (z + (0, 1)) + ind A (z - (0, 1)) ≤ 4 -/ grw [ind_le, ind_le, ind_le, ind_le]
theorem xr_le : xr a j i ≤ 4 := by unfold xr; /-> ⊢ (if exits a j / 2 ^ i % 2 = 0 then 0 else rate st% a at% j i) ≤ 4 -/ split_ifs <;> simp [rate_le]

variable [Ok]

theorem state_ok (h : a < states) : Board (st% a) (shape a) 0 (tops (shape a) 0) ∧ #(st% a) < 112 ∧ Row (4 * a + 1) % B%20 = cell (st% a) ∧
    cell (st% a) / 1024 = #(st% a) ∧ Row (4 * a + 1) / B%20 % 4096 = dgr (st% a) ∧ Row (4 * a + 1) / B%32 % B%24 = tops (shape a) 0 := by
  have := a_states a h
  --> this : stateok a ≠ 0
  simp only [stateok_eq, ite_ne_right_iff] at this
  --> this : (shape a ≤ 18446744073709551615 ∧ Row (4 * a + 1) % 1048576 / 1024 < 112 ∧ Row (4 * a + 1) % 1048576 = cellof (shape a) ∧ Row (4 * a + 1) / 1048576 % 4096 = degree (shape a) ∧ Row (4 * a + 1) / 4294967296 % 16777216 = tops (shape a) 0) ∧ 1 ≠ 0
  have b := board_brd (lo := shape a) (by omega)
  --> b : Board (st% a) (shape a) 0 (tops (shape a) 0)
  have := b.stats; have := cell_eq (st% a); have := @cell_div (st% a)
  --> this✝¹ : cellof (shape a) = cell st% a ∧ degree (shape a) = dgr st% a
  --> this✝ : cell st% a = stat plaq st% a + 1024 * #st% a
  --> this : #st% a ≤ 112 → cell st% a / 1024 = #st% a
  exact ⟨b, by omega⟩

theorem sum_eight (h : a < states) {f : ℕ → ℝ} (j) (e : ∀ i, rate (st% a) (at% j i) = 0 → f i = 0) : ∑ i ∈ range 10, f i = ∑ i ∈ range 8, f i := by
  obtain ⟨b, s⟩ := state_ok h
  --> b : Board (st% a) (shape a) 0 (tops (shape a) 0)
  --> s : #st% a < 112 ∧ Row (4 * a + 1) % 1048576 = cell st% a ∧ cell st% a / 1024 = #st% a ∧ Row (4 * a + 1) / 1048576 % 4096 = dgr st% a ∧ Row (4 * a + 1) / 4294967296 % 16777216 = tops (shape a) 0
  have c (x y) := mt (b.high 6 (by omega) x y)
  --> c : ∀ (x y : ℤ), ¬y < ↑6 → (x, y) ∉ st% a
  refine (sum_subset (by simp) fun i u v => e i ?_).symm
  --> i : ℕ;  u : i ∈ range 10;  v : i ∉ range 8  ⊢ rate st% a at% j i = 0
  rw [mem_range] at u v
  --> u : i < 10;  v : ¬i < 8
  simp (disch := omega) [site_at, rate_eq, ind, c]

theorem xk_lt : xk a s < 256 := by grw [xk, show _ % 2 ≤ 1 by omega, mul_one]; /-> ⊢ cls (st% a) (site (-1) (-1) s) < 256 -/ apply cls_lt

theorem scanx_hit {c r} (h : a < states) : scanx a c (shape a) r = hit c (xk a) order r := by
  have q (j) (hj : j < 10) (r) : (if B%63 ≤ r then r else pickx (B%63 + 8192 * j) (triple (shape a) 0 j) c r (exits a j)) = hit c (xk a) (.range' (32 * j) 8) r := by
    split_ifs with e
    --> e : 9223372036854775808 ≤ r  ⊢ r = hit c (xk a) (List.range' (32 * j) 8) r
    · rw [hit_done _ e]
    --> e : ¬9223372036854775808 ≤ r
    --> ⊢ pickx (9223372036854775808 + 8192 * j) (triple (shape a) 0 j) c r (exits a j) = hit c (xk a) (List.range' (32 * j) 8) r
    refine (pick_hit (fun _ => xk_lt) (by omega)).2 fun i hi => ?_
    --> i : ℕ;  hi : i < 10  ⊢ kk (triple (shape a) 0 j) i * (exits a j / 2 ^ i % 2) = xk a (32 * j + i)
    rw [(state_ok h).1.kk (by omega) hi, xk, show (32 * j + i) / 32 = j by omega, show (32 * j + i) % 32 = i by omega]
  simp [↓Nat.forall_lt_succ_right, triple_eq, exits_eq, P2_eq] at q
  rw [scanx_eq]
  extract_lets x0 x1 r1 r2 r3 r4 r5 r6 r7 r8 r9 r10
  --> x0 x1 r1 r2 r3 r4 r5 r6 r7 r8 r9 r10 : ℕ  ⊢ r10 = hit c (xk a) order r
  simp only [x0, x1, r1, r2, r3, r4, r5, r6, r7, r8, r9, r10, q]; /-> ⊢ hit c (xk a) (List.range' 288 8) (hit c (xk a) (List.range' 256 8) (hit c (xk a) (List.range' 0 8) (hit c (xk a) (List.range' 224 8) (hit c (xk a) (List.range' 192 8) (hit c (xk a) (List.range' 32 8) (hit c (xk a) (List.range' 160 8) (hit c (xk a) (List.range' 128 8) (hit c (xk a) (List.range' 64 8) (hit c (xk a) (List.range' 96 8) r))))))))) = hit c (xk a) order r -/ simp [order, grid, hit_append]

theorem outs_list (w) : outs' a w = (order.map fun s => Cc (xk a s) * w (flp (st% a) (site (-1) (-1) s))
    (fgain #(flp (st% a) (site (-1) (-1) s)) (shape a) 0 (tops (shape a) 0) s (ind (st% a) (site (-1) (-1) s)))).sum := by
  rw [@sum_list _ 0 10 8 (by decide +kernel)]
  --> ⊢ outs' a w = ∑ i ∈ range 10, ∑ j ∈ range 8, ↑(Cc (xk a (32 * (0 + i) + 0 + j))) * w (flp (st% a) (site (-1) (-1) (32 * (0 + i) + 0 + j))) (fgain (#(flp (st% a) (site (-1) (-1) (32 * (0 + i) + 0 + j)))) (shape a) 0 (tops (shape a) 0) (32 * (0 + i) + 0 + j) (ind (st% a) (site (-1) (-1) (32 * (0 + i) + 0 + j))))
  refine sum_congr rfl fun j _ => ?_
  --> j : ℕ;  x✝ : j ∈ range 10  ⊢ (long)
  rw [eventually_constant_sum (N := 8) (fun i h => ?_) (by simp)]
  · congr! 1 with i hi
    --> i : ℕ;  hi : i ∈ range 8
    --> ⊢ ↑(xr a j i) * w (flp st% a at% j i) (fgain (#(flp st% a at% j i)) (shape a) 0 (tops (shape a) 0) (32 * j + i) (ind st% a at% j i)) = ↑(Cc (xk a (32 * (0 + j) + 0 + i))) * w (flp (st% a) (site (-1) (-1) (32 * (0 + j) + 0 + i))) (fgain (#(flp (st% a) (site (-1) (-1) (32 * (0 + j) + 0 + i)))) (shape a) 0 (tops (shape a) 0) (32 * (0 + j) + 0 + i) (ind (st% a) (site (-1) (-1) (32 * (0 + j) + 0 + i))))
    rw [mem_range] at hi
    --> hi : i < 8
    simp only [zero_add, add_zero, xk, xr, show (32 * j + i) / 32 = j ∧ (32 * j + i) % 32 = i by omega]
    --> ⊢ ↑(if exits a j / 2 ^ i % 2 = 0 then 0 else rate st% a at% j i) * … = ↑(Cc (cls st% a at% j i * (exits a j / 2 ^ i % 2))) * w (flp st% a at% j i) (fgain (#(flp st% a at% j i)) (shape a) 0 (tops (shape a) 0) (32 * j + i) (ind st% a at% j i))
    obtain c | c := Nat.mod_two_eq_zero_or_one (exits a j / 2 ^ i) <;> simp [c, cc_cls, Cc_eq 0]
  --> i : ℕ;  h : i ≥ 8
  --> ⊢ ↑(xr a j i) * w (flp st% a at% j i) (fgain (#(flp st% a at% j i)) (shape a) 0 (tops (shape a) 0) (32 * j + i) (ind st% a at% j i)) = 0
  · rw [xr, Nat.div_eq_of_lt (by grw [exits_eq, ← h.le] <;> omega)]; /-> ⊢ ↑(if 0 % 2 = 0 then 0 else rate st% a at% j i) * … = 0 -/ simp

theorem balance_le {w : Conf → ℝ} {c} (hc : 0 ≤ c) (hw : ∀ A, w A = sg * ext A - c) :
    B%48 * w {(0, 0)} ≤ dead * w ∅ + ∑ i ∈ range sources, share i * src i fun A _ => w A := by
  let M (m : ℕ → ℝ) (g lo s p) := if (g = 521 ∨ g / 16 % 2 = 0 ∧ g / 1024 % 2 = 0 ∧ g < 16384) ∧ place g 1 lo 0 s p = 0 then m (place g 0 lo 0 s p) else 1
  let bal (m a) := flow a * (∑ j ∈ range 10, ∑ i ∈ range 10, (rate (st% a) (at% j i) - xr a j i) *
    M m (orient a (32 * j + i) (ind (st% a) (at% j i))) (shape a) (32 * j + i) (ind (st% a) (at% j i)) - deg (st% a) * m (shape a)) - rest a * m (shape a)
  have aff : Aff fun m => B%48 * m 1 + ∑ a ∈ range states, bal m a - dead * m 0 :=
    (Aff.eval.mul.add (.sum fun _ => ((Aff.sum fun _ => .sum fun _ => .mul (.ite .eval .const)).sub (.mul .eval)).mul.sub (.mul .eval))).sub (.mul .eval)
  have := aff.zero a_chance (fun d e => ?_) fun k => w (brd k)
  --> this : 281474976710656 * (fun k => w (brd k)) 1 + ∑ a ∈ range states, bal (fun k => w (brd k)) a - ↑dead * (fun k => w (brd k)) 0 = 0
  · beta_reduce at this
    --> this : 281474976710656 * w (brd 1) + ∑ a ∈ range states, bal (fun k => w (brd k)) a - ↑dead * w (brd 0) = 0
    rw [board_empty.eq, show brd 1 = {(0, 0)} by decide +kernel, sub_eq_zero] at this
    --> this : 281474976710656 * w {(0, 0)} + ∑ a ∈ range states, bal (fun k => w (brd k)) a = ↑dead * w ∅
    rw [← this, add_assoc, a_sources, sum_grid _ 2, ← sum_add_distrib]
    --> ⊢ 281474976710656 * w {(0, 0)} ≤ 281474976710656 * w {(0, 0)} + ∑ x ∈ range states, (bal (fun k => w (brd k)) x + ∑ j ∈ range 2, ↑(share (2 * x + j)) * src (2 * x + j) fun A x => w A)
    refine le_add_of_nonneg_right (sum_nonneg fun a h => ?_)
    --> a : ℕ;  h : a ∈ range states
    --> ⊢ 0 ≤ bal (fun k => w (brd k)) a + ∑ j ∈ range 2, ↑(share (2 * a + j)) * src (2 * a + j) fun A x => w A
    obtain ⟨b, -⟩ := state_ok (mem_range.1 h)
    --> b : Board (st% a) (shape a) 0 (tops (shape a) 0)
    have e : flux (st% a) (fun z => w (flp (st% a) z)) = deg (st% a) * w (st% a) := by
      simp only [hw, flux_sub, flux_mul, flux_const, flux_ext]; /-> ⊢ sg * (ext st% a * deg st% a) - c * deg st% a = deg st% a * (sg * ext st% a - c) -/ ring
    rw [sum_range_succ, sum_range_one]
    --> ⊢ 0 ≤ bal (fun k => w (brd k)) a + ((↑(share (2 * a + 0)) * src (2 * a + 0) fun A x => w A) + ↑(share (2 * a + 1)) * src (2 * a + 1) fun A x => w A)
    simp only [share_eq, src, Nat.mul_add_div two_pos, Nat.mul_add_mod, Nat.reduceDiv, Nat.reduceMod, add_zero a, if_true, one_ne_zero, if_false]
    --> ⊢ 0 ≤ bal (fun k => w (brd k)) a + ((↑(flow a) * outs' a fun A x => w A) + ↑(rest a) * w st% a)
    simp only [bal, outs', sub_add_add_cancel, ← mul_add, ← e, b.flux (.inl ⟨rfl, rfl⟩), ← sum_sub_distrib, ← sum_add_distrib]
    --> ⊢ 0 ≤ ↑(flow a) * ∑ x ∈ range 10, ∑ x_1 ∈ range 10, ((↑(rate st% a at% x x_1) - ↑(xr a x x_1)) * M (fun k => w (brd k)) (orient a (32 * x + x_1) (ind st% a at% x x_1)) (shape a) (32 * x + x_1) (ind st% a at% x x_1) - ↑(rate st% a at% x x_1) * w (flp st% a at% x x_1) + ↑(xr a x x_1) * w (flp st% a at% x x_1))
    refine mul_nonneg (by simp) (sum_nonneg fun j hj => sum_nonneg fun i hi => ?_)
    --> j : ℕ;  hj : j ∈ range 10;  i : ℕ;  hi : i ∈ range 10
    --> ⊢ 0 ≤ (↑(rate st% a at% j i) - ↑(xr a j i)) * M (fun k => w (brd k)) (orient a (32 * j + i) (ind st% a at% j i)) (shape a) (32 * j + i) (ind st% a at% j i) - ↑(rate st% a at% j i) * w (flp st% a at% j i) + ↑(xr a j i) * w (flp st% a at% j i)
    rw [mem_range] at hi hj
    --> hj : j < 10;  hi : i < 10
    have m (g) : w (flp (st% a) (at% j i)) ≤ M (fun k => w (brd k)) g (shape a) (32 * j + i) (ind (st% a) (at% j i)) := by
      unfold M
      --> ⊢ w (flp st% a at% j i) ≤ if (g = 521 ∨ g / 16 % 2 = 0 ∧ g / 1024 % 2 = 0 ∧ g < 16384) ∧ place g 1 (shape a) 0 (32 * j + i) (ind st% a at% j i) = 0 then (fun k => w (brd k)) (place g 0 (shape a) 0 (32 * j + i) (ind st% a at% j i)) else 1
      split_ifs with c
      --> hc : 0 ≤ c✝;  hw : ∀ (A : Conf), w A = sg * ext A - c✝
      --> c : (g = 521 ∨ g / 16 % 2 = 0 ∧ g / 1024 % 2 = 0 ∧ g < 16384) ∧ place g 1 (shape a) 0 (32 * j + i) (ind st% a at% j i) = 0
      --> ⊢ w (flp st% a at% j i) ≤ (fun k => w (brd k)) (place g 0 (shape a) 0 (32 * j + i) (ind st% a at% j i))
      · have p (e) := b.place (g := g) (s := 32 * j + i) (e := e) (by omega) (by omega) (by omega)
        --> p : ∀ e < 2, place g e (shape a) 0 (32 * j + i) (ind st% a at% j i) = ∑ z ∈ image (isog g) (flp st% a at% j i), pl e z
        rw [p 1 one_lt_two] at c
        --> c : … ∧ ∑ z ∈ image (isog g) (flp st% a at% j i), pl 1 z = 0
        have k := board_pl (c.2.trans_lt (by simp))
        --> k : Board (image (isog g) (flp st% a at% j i)) (∑ z ∈ image (isog g) (flp st% a at% j i), pl 0 z) (∑ z ∈ image (isog g) (flp st% a at% j i), pl 1 z) (tops (∑ z ∈ image (isog g) (flp st% a at% j i), pl 0 z) (∑ z ∈ image (isog g) (flp st% a at% j i), pl 1 z))
        rw [c.2] at k
        --> k : Board … … 0 (tops … 0)
        simp only [p 0 two_pos, k.eq]
        --> ⊢ w (flp st% a at% j i) ≤ w (image (isog g) (flp st% a at% j i))
        rw [hw, hw, isog, ext_iso]
      --> hc : 0 ≤ c✝;  hw : ∀ (A : Conf), w A = sg * ext A - c✝
      --> c : ¬((g = 521 ∨ g / 16 % 2 = 0 ∧ g / 1024 % 2 = 0 ∧ g < 16384) ∧ place g 1 (shape a) 0 (32 * j + i) (ind st% a at% j i) = 0)
      --> ⊢ w (flp st% a at% j i) ≤ 1
      · generalize flp _ _ = B
        --> B : Conf  ⊢ w B ≤ 1
        obtain a | a := sides <;> rw [hw, a.2] <;> linarith [ext_nonneg B, ext_le_one B]
    have : 0 ≤ (rate (st% a) (at% j i) - xr a j i : ℝ) := by unfold xr; /-> ⊢ 0 ≤ ↑(rate st% a at% j i) - ↑(if exits a j / 2 ^ i % 2 = 0 then 0 else rate st% a at% j i) -/ split_ifs <;> simp
    grw [← m]; /-> ⊢ 0 ≤ … * w (flp st% a at% j i) - … + ↑(xr a j i) * w (flp st% a at% j i) -/ linear_combination
  --> d : Draw
  --> e : d ∈ {draw | 281474976710656 * ↑(randint draw 1 1073741824) + ∑ a ∈ range states, balance draw a = ↑dead * ↑(randint draw 0 1073741824) ∧ wins draw rounds 1 = 1 ∧ True}
  --> ⊢ 281474976710656 * (fun x => ↑(randint d x 1073741824)) 1 + ∑ a ∈ range states, bal (fun x => ↑(randint d x 1073741824)) a - ↑dead * (fun x => ↑(randint d x 1073741824)) 0 = 0
  rw [sub_eq_zero, ← e.1]
  --> ⊢ … = 281474976710656 * ↑(randint d 1 1073741824) + ∑ a ∈ range states, balance d a
  refine congr_arg _ (sum_congr rfl fun a h => ?_)
  --> a : ℕ;  h : a ∈ range states  ⊢ bal (fun x => ↑(randint d x 1073741824)) a = balance d a
  obtain ⟨b, -, s⟩ := state_ok (mem_range.1 h)
  --> b : Board (st% a) (shape a) 0 (tops (shape a) 0)
  --> s : Row (4 * a + 1) % 1048576 = cell st% a ∧ cell st% a / 1024 = #st% a ∧ Row (4 * a + 1) / 1048576 % 4096 = dgr st% a ∧ Row (4 * a + 1) / 4294967296 % 16777216 = tops (shape a) 0
  simp only [balance_eq, bal, s, Nat.cast_mul, dgr_eq, Nat.cast_sum]
  congr! 4 with j hj
  --> j : ℕ;  hj : j ∈ range 10
  --> ⊢ ∑ i ∈ range 10, (↑(rate st% a at% j i) - ↑(xr a j i)) * M … (orient a (32 * j + i) (ind st% a at% j i)) (shape a) (32 * j + i) (ind st% a at% j i) = ↑(mcol d a (shape a) j (triple (shape a) 0 j) (exits a j))
  rw [mem_range] at hj
  --> hj : j < 10
  have e (lo v m) : mcol d a lo j v m = ∑ i ∈ range 8, if m / 2 ^ i % 2 = 1 ∨ Cc (kk v i) = 0 then 0 else
      Cc (kk v i) * mterm d (orient a (32 * j + i) (Dies (kk v i))) lo (32 * j + i) (Dies (kk v i)) := by
    simp [mcol_eq, classes1_eq, sum_range_succ, kk, show j % 32 = j by omega, add_assoc]
  rw [e, Nat.cast_sum, sum_eight (mem_range.1 h) j (by simp +contextual [xr])]
  --> ⊢ ∑ i ∈ range 8, … = ∑ x ∈ range 8, ↑(if exits a j / 2 ^ x % 2 = 1 ∨ Cc (kk (triple (shape a) 0 j) x) = 0 then 0 else Cc (kk (triple (shape a) 0 j) x) * mterm d (orient a (32 * j + x) (Dies (kk (triple (shape a) 0 j) x))) (shape a) (32 * j + x) (Dies (kk (triple (shape a) 0 j) x)))
  refine sum_congr rfl fun i hi => ?_
  --> i : ℕ;  hi : i ∈ range 8
  --> ⊢ … = ↑(if exits a j / 2 ^ i % 2 = 1 ∨ Cc (kk (triple (shape a) 0 j) i) = 0 then 0 else Cc (kk (triple (shape a) 0 j) i) * mterm d (orient a (32 * j + i) (Dies (kk (triple (shape a) 0 j) i))) (shape a) (32 * j + i) (Dies (kk (triple (shape a) 0 j) i)))
  simp only [b.kk (j := j) (by omega) ((mem_range.1 hi).trans (by simp)), dies_cls, cc_cls, xr]
  --> ⊢ (↑(rate st% a at% j i) - ↑(if exits a j / 2 ^ i % 2 = 0 then 0 else rate st% a at% j i)) * … = ↑(if exits a j / 2 ^ i % 2 = 1 ∨ rate st% a at% j i = 0 then 0 else rate st% a at% j i * mterm d (orient a (32 * j + i) (ind st% a at% j i)) (shape a) (32 * j + i) (ind st% a at% j i))
  obtain c | c := Nat.mod_two_eq_zero_or_one (exits a j / 2 ^ i) <;> by_cases r : rate (st% a) (at% j i) = 0 <;> simp [c, r, mterm_eq, M]

theorem outflow_ge (h : i / 2 < states) : src i (fun A q => sg * ff A q) ≤ outflow (outsum i) := by
  obtain ⟨b, n, s⟩ := state_ok h
  --> b : Board (st% (i / 2)) (shape (i / 2)) 0 (tops (shape (i / 2)) 0);  n : #st% (i / 2) < 112
  --> s : Row (4 * (i / 2) + 1) % 1048576 = cell st% (i / 2) ∧ cell st% (i / 2) / 1024 = #st% (i / 2) ∧ Row (4 * (i / 2) + 1) / 1048576 % 4096 = dgr st% (i / 2) ∧ Row (4 * (i / 2) + 1) / 4294967296 % 16777216 = tops (shape (i / 2)) 0
  simp only [outflow_eq, outsum_eq, s, src, outs', Nat.mul_add_div (show 0 < 256 by simp), Nat.mul_add_mod, Nat.mod_mod, Nat.mod_div_self, add_zero,
    min_lt_iff, lt_irrefl, or_false]
  clear s
  generalize _ / B%24 % 256 = k
  --> k : ℕ  ⊢ (long)
  generalize i / 2 = a at *
  --> a : ℕ;  h : a < states;  b : Board (st% a) (shape a) 0 (tops (shape a) 0);  n : #st% a < 112
  --> ⊢ (long)
  refine iteInduction (c := _ < _) (motive := (_ ≤ ·)) (fun c => ?_) fun _ => ?_
  --> c : (if i % 2 = 0 then ∑ x ∈ range 10, xcol (281474976710656 + k * 16777216) (#st% a) (shape a) (tops (shape a) 0) x (triple (shape a) 0 x) (exits a x) else bterm (281474976710656 + k * 16777216) (#st% a) (shape a) 0 (tops (shape a) 0)) < 36028797018963968
  --> ⊢ (long)
  · have t {v x} (e : v < B%55) (h : Term v (B%48 + k * B%24) x) : x ≤ ExR k * v := by simpa [ExR_eq] using h e
    rw [min_eq_left c.le]
    apply t c
    split
    swap; /-> h✝ : ¬i % 2 = 0  ⊢ Term (bterm (281474976710656 + k * 16777216) (#st% a) (shape a) 0 (tops (shape a) 0)) (281474976710656 + k * 16777216) (sg * ff (st% a) (bgain (#st% a) (shape a) 0 (tops (shape a) 0))) -/ exact b.term n.le
    --> h✝ : i % 2 = 0
    --> ⊢ Term (∑ x ∈ range 10, xcol (281474976710656 + k * 16777216) (#st% a) (shape a) (tops (shape a) 0) x (triple (shape a) 0 x) (exits a x)) (281474976710656 + k * 16777216) (∑ x ∈ range 10, ∑ x_1 ∈ range 10, ↑(xr a x x_1) * (sg * ff (flp st% a at% x x_1) (fgain (#(flp st% a at% x x_1)) (shape a) 0 (tops (shape a) 0) (32 * x + x_1) (ind st% a at% x x_1))))
    refine .sum fun j hj => ?_
    --> j : ℕ;  hj : j < 10
    --> ⊢ Term (xcol (281474976710656 + k * 16777216) (#st% a) (shape a) (tops (shape a) 0) j (triple (shape a) 0 j) (exits a j)) (281474976710656 + k * 16777216) (∑ x ∈ range 10, ↑(xr a j x) * (sg * ff (flp st% a at% j x) (fgain (#(flp st% a at% j x)) (shape a) 0 (tops (shape a) 0) (32 * j + x) (ind st% a at% j x))))
    have e (l n lo top v m) : xcol l n lo top j v m = ∑ i ∈ range 8, if m / 2 ^ i % 2 = 0 ∨ Cc (kk v i) = 0 then 0 else
        Cc (kk v i) * fterm l (n + 1 - 2 * Dies (kk v i)) lo 0 top (32 * j + i) (Dies (kk v i)) := by
      simp [xcol_eq, classes1_eq, sum_range_succ, kk, show j % 32 = j by omega, add_assoc]
    rw [e, sum_eight h j (by simp +contextual [xr])]
    refine .sum fun i hi => ?_
    --> c : (if i✝ % 2 = 0 then … else …) < 36028797018963968;  h✝ : i✝ % 2 = 0;  hi : i < 8  ⊢ (long)
    simp only [b.kk (j := j) (i := i) (by omega) (by omega), dies_cls, card_flp, cc_cls, xr, ite_or]
    split
    --> h✝ : exits a j / 2 ^ i % 2 = 0
    --> ⊢ Term 0 (281474976710656 + k * 16777216) (↑0 * (sg * ff (flp st% a at% j i) (fgain (#(flp st% a at% j i)) (shape a) 0 (tops (shape a) 0) (32 * j + i) (ind st% a at% j i))))
    · simp [Term]
    --> h✝ : ¬exits a j / 2 ^ i % 2 = 0
    --> ⊢ Term (if rate st% a at% j i = 0 then 0 else rate st% a at% j i * fterm (281474976710656 + k * 16777216) (#(flp st% a at% j i)) (shape a) 0 (tops (shape a) 0) (32 * j + i) (ind st% a at% j i)) (281474976710656 + k * 16777216) (↑(rate st% a at% j i) * (sg * ff (flp st% a at% j i) (fgain (#(flp st% a at% j i)) (shape a) 0 (tops (shape a) 0) (32 * j + i) (ind st% a at% j i))))
    · exact ((b.move n (by omega)).2 _).mul
  --> x✝ : ¬(if i % 2 = 0 then ∑ x ∈ range 10, xcol (281474976710656 + k * 16777216) (#st% a) (shape a) (tops (shape a) 0) x (triple (shape a) 0 x) (exits a x) else bterm (281474976710656 + k * 16777216) (#st% a) (shape a) 0 (tops (shape a) 0)) < 36028797018963968
  --> ⊢ (if i % 2 = 0 then ∑ x ∈ range 10, ∑ x_1 ∈ range 10, ↑(xr a x x_1) * (sg * ff (flp st% a at% x x_1) (fgain (#(flp st% a at% x x_1)) (shape a) 0 (tops (shape a) 0) (32 * x + x_1) (ind st% a at% x x_1))) else sg * ff (st% a) (bgain (#st% a) (shape a) 0 (tops (shape a) 0))) ≤ 1048576
  split
  swap; /-> h✝ : ¬i % 2 = 0  ⊢ sg * ff (st% a) (bgain (#st% a) (shape a) 0 (tops (shape a) 0)) ≤ 1048576 -/ exact (le_of_abs_le (ff_abs n.le bgain_le)).trans (by norm_num)
  --> h✝ : i % 2 = 0  ⊢ … ≤ 1048576
  grw [sum_le_card_nsmul _ _ _ fun j hj => sum_le_card_nsmul _ _ (12 : ℝ) fun i hi => ?_]
  --> ⊢ #(range 10) • #(range 10) • 12 ≤ 1048576
  · norm_num
  --> x✝ : ¬(if i✝ % 2 = 0 then … else …) < 36028797018963968;  h✝ : i✝ % 2 = 0;  j : ℕ;  hj : j ∈ range 10
  --> hi : i ∈ range 10
  --> ⊢ ↑(xr a j i) * (sg * ff (flp st% a at% j i) (fgain (#(flp st% a at% j i)) (shape a) 0 (tops (shape a) 0) (32 * j + i) (ind st% a at% j i))) ≤ 12
  rw [mem_range] at hi hj
  --> hj : j < 10;  hi : i < 10
  grw [le_of_abs_le (ff_abs (flp_le n) (b.move n (by omega)).1), xr_le]; /-> ⊢ ↑4 * 3 ≤ 12 -/ norm_num


end CP
end
end

section -- A.Start


open Finset Problem
noncomputable section
set_option maxHeartbeats 200000
seal Nat.add Nat.sub Nat.mul
namespace CP
/-! The walkers that start from the table. -/
open Chance

theorem trial_spec [Ok] {t i} (h : i / 2 < states) : Bet t i := by
  obtain ⟨b, n, z⟩ := state_ok h
  --> b : Board (st% (i / 2)) (shape (i / 2)) 0 (tops (shape (i / 2)) 0);  n : #st% (i / 2) < 112
  --> z : Row (4 * (i / 2) + 1) % 1048576 = cell st% (i / 2) ∧ cell st% (i / 2) / 1024 = #st% (i / 2) ∧ Row (4 * (i / 2) + 1) / 1048576 % 4096 = dgr st% (i / 2) ∧ Row (4 * (i / 2) + 1) / 4294967296 % 16777216 = tops (shape (i / 2)) 0
  have m := mass_eq i
  --> m : mass i = have a := i / 2; have lo := shape a; have z := Row (4 * a + 1); have c := z % 1048576; have n := c / 1024; have dg := z / 1048576 % 4096; have top := z / 4294967296 % 16777216; if i % 2 = 0 then 9223372036854775807 - scanx a c lo 9223372036854775807 else Psi c
  simp only [z, scanx_hit h] at m
  --> m : mass i = if i % 2 = 0 then 9223372036854775807 - hit (cell st% (i / 2)) (xk (i / 2)) order 9223372036854775807 else Psi (cell st% (i / 2))
  generalize ha : i / 2 = a at *
  --> a : ℕ;  ha : i / 2 = a;  h : a < states;  b : Board (st% a) (shape a) 0 (tops (shape a) 0)
  --> n : #st% a < 112
  --> z : Row (4 * a + 1) % 1048576 = cell st% a ∧ cell st% a / 1024 = #st% a ∧ Row (4 * a + 1) / 1048576 % 4096 = dgr st% a ∧ Row (4 * a + 1) / 4294967296 % 16777216 = tops (shape a) 0
  --> m : mass i = if i % 2 = 0 then 9223372036854775807 - hit (cell st% a) (xk a) order 9223372036854775807 else Psi (cell st% a)
  generalize hA : st% a = A at *
  --> A : Conf;  hA : st% a = A;  b : Board A (shape a) 0 (tops (shape a) 0);  n : #A < 112
  --> z : Row (4 * a + 1) % 1048576 = cell A ∧ cell A / 1024 = #A ∧ Row (4 * a + 1) / 1048576 % 4096 = dgr A ∧ …
  --> m : mass i = if i % 2 = 0 then 9223372036854775807 - hit (cell A) (xk a) order 9223372036854775807 else Psi (cell A)
  generalize ht : tops (shape a) 0 = top at *
  --> top : ℕ;  ht : tops (shape a) 0 = top;  b : Board A (shape a) 0 top
  --> z : Row (4 * a + 1) % 1048576 = cell A ∧ cell A / 1024 = #A ∧ … ∧ … = top
  let M (s k d) :=
    let v := if t % 16384 = 0 then 73014444032 else next (shape a) 0 top s (Dies k) (walk d (t - 1) (cell A + Off k - 2048) (dgr A + Dd k - 5))
      (oslow d (t - 1) (cell A + Off k - 2048) (dgr A + Dd k - 5) s (shape a) 0)
    if v < B%40 then v else back v (fgain (#A + 1 - 2 * Dies k) (shape a) 0 top s (Dies k)) B%24
  let V (d) := if i % 2 = 0 then let m := hit (cell A) (xk a) order (randint d t (mass i)); if m < B%63 then B%36 else M (m / 256 % 1024) (m % 256) d
    else let v := walk d t (cell A) (dgr A) (shape a) 0 top; if v < B%40 then v else back v (bgain #A (shape a) 0 top) B%24
  have cap {q n} (h : q ≤ Hi n) (e : n ≤ 112) : min q (0 + B%24) = q := by have := a_band.2.2 n; /-> this : n < 113 → Yl n + sd * Hi n ≤ Yo n ∧ Hi n ≤ 16777216 -/ omega
  suffices p : Pays (upto t) 0 V (mass i) (src i err) by
    --> p : Pays (upto t) 0 V (mass i) (src i err)
    have := nn_damp (g := share i) (x := fun d => (73014444032 - V d : ℕ) / B%32) (m := mass i) (fun e => p.1.trans (by simp [e]))
      fun e => ⟨fun _ => by positivity, (p.2 e).2.mono subset_rfl (fun d => by
        --> e : mass i ≠ 0;  d : Draw  ⊢ ↑(73014444032 - V d) / 4294967296 ≤ pay 0 (V d)
        rw [pay]; split_ifs
        --> h✝ : V d / 1099511627776 ≤ 0
        --> ⊢ ↑(73014444032 - V d) / 4294967296 ≤ ↑(73014444032 - V d % 1099511627776) / 4294967296
        · grw [Nat.mod_le]
        --> h✝ : ¬V d / 1099511627776 ≤ 0  ⊢ ↑(73014444032 - V d) / 4294967296 ≤ 0
        · rw [Nat.sub_eq_zero_of_le (by omega)]; simp) le_rfl⟩
    --> this : Nn (upto t) (fun d => if mass i = 0 then 1 else damp (share i) (mass i) (↑(73014444032 - V d) / 4294967296)) (1 - 1023 / 4398046511104 * ↑(share i) * src i err / ↑(tickets (share i) (mass i)))
    unfold Bet
    --> ⊢ Nn (upto t) (fun x => trial x t i (mass i)) (1 - 1023 / 4398046511104 * ↑(share i) * (2 ^ (8 - 8 * sd) * src i err + (1 - ↑sd) * ↑(mass i)) / ↑(tickets (share i) (mass i)))
    convert this using 1
    swap; /-> ⊢ 1 - … = 1 - 1023 / 4398046511104 * ↑(share i) * src i err / ↑(tickets (share i) (mass i)) -/ simp [sd_eq]
    --> ⊢ (fun x => trial x t i (mass i)) = fun d => if mass i = 0 then 1 else damp (share i) (mass i) (↑(73014444032 - V d) / 4294967296)
    ext d
    --> d : Draw
    --> ⊢ trial d t i (mass i) = if mass i = 0 then 1 else damp (share i) (mass i) (↑(73014444032 - V d) / 4294967296)
    trans let v := if mass i = 0 then B%36 else V d; if v = B%36 then 1 else damp (share i) (mass i) ((73014444032 - v : ℕ) / B%32)
    --> ⊢ trial d t i (mass i) = let v := if mass i = 0 then 68719476736 else V d; if v = 68719476736 then 1 else damp (share i) (mass i) (↑(73014444032 - v) / 4294967296)
    · unfold V M next
      simp -zeta only [← scanx_hit h]
      rw [trial_eq]
      lets a' lo z' c n dg top' hi
      --> a' lo z' c n dg top' hi : ℕ;  move✝ : ℕ → ℕ → ℕ;  go✝ stay✝ : ℕ → ℕ;  hi_ : hi = 0
      --> top'_ : top' = z' / 4294967296 % 16777216;  dg_ : dg = z' / 1048576 % 4096;  n_ : n = c / 1024
      --> c_ : c = z' % 1048576;  z'_ : z' = Row (4 * a' + 1);  lo_ : lo = shape a';  a'_ : a' = i / 2
      --> ⊢ (if v✝³ = 68719476736 then 1 else damp (share i) (mass i) (↑(73014444032 - v✝³) / 4294967296)) = if v✝ = 68719476736 then 1 else damp (share i) (mass i) (↑(73014444032 - v✝) / 4294967296)
      simp only [a'_, z'_, c_, ha, z] at n_ dg_ top'_
      --> n_ : n = #A;  dg_ : dg = dgr A;  top'_ : top' = top
      subst z'_ lo_ n_ dg_ top'_ hi_ a'_ ha
      --> n : #A < 112;  c_ : c = Row (4 * (i / 2) + 1) % 1048576;  h : i / 2 < states;  hA : st% (i / 2) = A
      --> m : mass i = if i % 2 = 0 then 9223372036854775807 - hit (cell A) (xk (i / 2)) order 9223372036854775807 else Psi (cell A)
      --> ht : tops (shape (i / 2)) 0 = top';  b : Board A (shape (i / 2)) 0 top'
      --> z : Row (4 * (i / 2) + 1) % 1048576 = cell A ∧ cell A / 1024 = #A ∧ Row (4 * (i / 2) + 1) / 1048576 % 4096 = dgr A ∧ Row (4 * (i / 2) + 1) / 4294967296 % 16777216 = top'
      rw [z.1] at c_
      --> c_ : c = cell A
      subst c_; /-> ⊢ (if v✝ = 68719476736 then 1 else …) = if v✝¹ = 68719476736 then 1 else damp (share i) (mass i) (↑(73014444032 - v✝¹) / 4294967296) -/ rfl
    --> ⊢ (let v := if mass i = 0 then 68719476736 else V d; if v = 68719476736 then 1 else damp (share i) (mass i) (↑(73014444032 - v) / 4294967296)) = …
    generalize V d = v
    --> v : ℕ
    --> ⊢ (let v := if mass i = 0 then 68719476736 else v; …) = if mass i = 0 then 1 else damp (share i) (mass i) (↑(73014444032 - v) / 4294967296)
    by_cases c : mass i = 0 <;> simp +contextual [c, damp_eq]
  simp only [V, src, ha, hA, ht]
  split_ifs at m ⊢
  swap
  --> h✝ : ¬i % 2 = 0;  m : mass i = Psi (cell A)
  --> ⊢ Pays (upto t) 0 (fun d => if walk d t (cell A) (dgr A) (shape a) 0 top < 1099511627776 then walk d t (cell A) (dgr A) (shape a) 0 top else back (walk d t (cell A) (dgr A) (shape a) 0 top) (bgain (#A) (shape a) 0 top) 16777216) (mass i) (err A (bgain (#A) (shape a) 0 top))
  · simp only [Pays, m, pay_back, cap bgain_le n.le]
    --> ⊢ err A (bgain (#A) (shape a) 0 top) ≤ ↑(Psi (cell A)) ∧ (Psi (cell A) ≠ 0 → Nn (upto t) (fun d => pay (bgain (#A) (shape a) 0 top) …) (1 - err A (bgain (#A) (shape a) 0 top) / ↑(Psi (cell A))))
    exact ⟨err_le n.le _, fun p => b.good n.le p _ bgain_le⟩
  --> h✝ : i % 2 = 0;  m : mass i = 9223372036854775807 - hit (cell A) (xk a) order 9223372036854775807
  --> ⊢ Pays (upto t) 0 (fun d => if hit (cell A) (xk a) order (randint d t (mass i)) < 9223372036854775808 then 68719476736 else M (hit (cell A) (xk a) order (randint d t (mass i)) / 256 % 1024) (hit (cell A) (xk a) order (randint d t (mass i)) % 256) d) (mass i) (outs' a err)
  have r (s) : Rate (12 * (cell A % B%17) + xk a s) = Cc (xk a s) * Psi (cell (flp A (site (-1) (-1) s))) := by
    obtain c | c := Nat.mod_two_eq_zero_or_one (exits a (s / 32) / 2 ^ (s % 32)) <;> simp [xk, c, hA, cc_cls, rate_cls n]
    --> c : exits a (s / 32) / 2 ^ (s % 32) % 2 = 0
    --> ⊢ Rate (12 * (cell A % 131072)) = Cc 0 * Psi (cell (flp A (site (-1) (-1) s)))
    simp [Rate_eq, Cc_eq]
  have T : (order.map fun s => Rate (12 * (cell A % B%17) + xk a s)).sum < B%63 := by
    refine lt_of_le_of_lt ?_ (psi_lt n)
    --> ⊢ (List.map (fun s => Rate (12 * (cell A % 131072) + xk a s)) order).sum ≤ dgr A * Psi (cell A)
    rify [r, List.map_map, Function.comp_def, dgr_eq]
    --> ⊢ (List.map (fun x => ↑(Cc (xk a x)) * ↑(Psi (cell (flp A (site (-1) (-1) x))))) order).sum ≤ deg A * ↑(Psi (cell A))
    trans flux A fun z => Psi (cell (flp A z))
    --> ⊢ … ≤ flux A fun z => ↑(Psi (cell (flp A z)))
    · rw [b.flux (.inl ⟨rfl, rfl⟩), ← hA, ← outs_list fun A _ => Psi (cell A), outs']
      --> ⊢ ∑ j ∈ range 10, ∑ i ∈ range 10, ↑(xr a j i) * ↑(Psi (cell (flp st% a at% j i))) ≤ ∑ j ∈ range 10, ∑ i ∈ range 10, ↑(rate st% a at% j i) * ↑(Psi (cell (flp st% a at% j i)))
      gcongr; unfold xr; /-> ha : i✝ / 2 = a;  h✝ : i✝ % 2 = 0;  m : mass i✝ = 9223372036854775807 - hit (cell A) (xk a) order 9223372036854775807;  j : ℕ;  a✝¹ : j ∈ range 10;  a✝ : i ∈ range 10  ⊢ (if exits a j / 2 ^ i % 2 = 0 then 0 else rate st% a at% j i) ≤ rate st% a at% j i -/ split <;> simp
    --> ⊢ (flux A fun z => ↑(Psi (cell (flp A z)))) ≤ deg A * ↑(Psi (cell A))
    obtain rfl | e := A.eq_empty_or_nonempty
    --> hA : st% a = ∅;  n : #∅ < 112;  b : Board ∅ (shape a) 0 top
    --> z : Row (4 * a + 1) % 1048576 = cell ∅ ∧ cell ∅ / 1024 = #∅ ∧ Row (4 * a + 1) / 1048576 % 4096 = dgr ∅ ∧ …
    --> m : mass i = 9223372036854775807 - hit (cell ∅) (xk a) order 9223372036854775807
    --> r : ∀ (s : ℕ), Rate (12 * (cell ∅ % 131072) + xk a s) = Cc (xk a s) * Psi (cell (flp ∅ (site (-1) (-1) s)))
    --> ⊢ (flux ∅ fun z => ↑(Psi (cell (flp ∅ z)))) ≤ deg ∅ * ↑(Psi (cell ∅))
    · simp [flux, deg]
    --> e : Finset.Nonempty A
    · exact le_of_add_le_of_nonneg_left (guide e.card_pos n) (by simp)
  rw [hit_total (by simp) (by omega), Nat.sub_sub_self (by omega)] at m
  --> m : mass i = (List.map (fun s => Rate (12 * (cell A % 131072) + xk a s)) order).sum
  have w (s) (m : s ∈ order) : s < 1024 ∧ Pays (below t) 0 (M s (xk a s)) (Rate (12 * (cell A % B%17) + xk a s)) (Cc (xk a s) *
      err (flp A (site (-1) (-1) s)) (fgain #(flp A (site (-1) (-1) s)) (shape a) 0 top s (ind A (site (-1) (-1) s)))) := by
    have hs : s / 32 < 17 ∧ s % 32 < 10 := by have := order_lt s m; /-> this : s < 320 ∧ s % 32 < 8 -/ omega
    use by omega
    --> ⊢ Pays (below t) 0 (M s (xk a s)) (Rate (12 * (cell A % 131072) + xk a s)) (↑(Cc (xk a s)) * err (flp A (site (-1) (-1) s)) (fgain (#(flp A (site (-1) (-1) s))) (shape a) 0 top s (ind A (site (-1) (-1) s))))
    obtain c | c := Nat.mod_two_eq_zero_or_one (exits a (s / 32) / 2 ^ (s % 32)) <;> rw [r, xk, c, hA]
    --> c : exits a (s / 32) / 2 ^ (s % 32) % 2 = 0
    --> ⊢ Pays (below t) 0 (M s (cls A (site (-1) (-1) s) * 0)) (Cc (cls A (site (-1) (-1) s) * 0) * Psi (cell (flp A (site (-1) (-1) s)))) (↑(Cc (cls A (site (-1) (-1) s) * 0)) * …)
    · simp [Pays, Cc_eq]
    --> c : exits a (s / 32) / 2 ^ (s % 32) % 2 = 1
    --> ⊢ Pays (below t) 0 (M s (cls A (site (-1) (-1) s) * 1)) (Cc (cls A (site (-1) (-1) s) * 1) * Psi (cell (flp A (site (-1) (-1) s)))) (↑(Cc (cls A (site (-1) (-1) s) * 1)) * …)
    rw [← cap (b.move n hs).1 (flp_le n)]
    --> ⊢ Pays (below t) 0 … … (… * err (flp A (site (-1) (-1) s)) (min … (0 + 16777216)))
    simp only [M, mul_one, cc_cls, dies_cls, card_flp, cell_flp, dgr_flp]
    exact Good.pays (fun _ => b.onward hs (·.good) rfl) (flp_le n) (b.move n hs).1 _
  rw [outs_list, hA, ht]
  --> ⊢ Pays (upto t) 0 … (mass i) (List.map (fun s => ↑(Cc (xk a s)) * err (flp A (site (-1) (-1) s)) (fgain (#(flp A (site (-1) (-1) s))) (shape a) 0 top s (ind A (site (-1) (-1) s)))) order).sum
  refine ⟨?_, fun p => (short_hit M (fun _ => xk_lt) (by omega) w m.ge).step (by omega)⟩
  --> ⊢ … ≤ ↑(mass i)
  rw [m, Nat.cast_list_sum, List.map_map]
  --> ⊢ … ≤ (List.map (Nat.cast ∘ fun s => Rate (12 * (cell A % 131072) + xk a s)) order).sum
  exact List.sum_le_sum fun s m => (w s m).2.1

end CP
end
end

section -- A.Main

open Finset Problem
noncomputable section
set_option maxHeartbeats 200000
seal Nat.add Nat.sub Nat.mul
namespace CP
/-! Tickets, batches, and the bound. -/
open Chance Real

theorem ticket_succ (i) : Ticket (i + 1) = Ticket i + tickets (share i) (mass i) := by rw [Ticket_eq]; /-> ⊢ (if i + 1 = 0 then 0 else Ticket (i + 1 - 1) + tickets (share (i + 1 - 1)) (Out (2 * (i + 1 - 1)))) = … -/ simp [Out_eq]
theorem ticket_zero : Ticket 0 = 0 := by rw [Ticket_eq, if_pos rfl]

theorem exists_spread (e : ℕ → ℝ) (n) (h : ∀ i < n, e i / tickets (share i) (mass i) ≤ 1) : ∃ c : ℕ → ℝ, (∀ r, c r ≤ 1) ∧
    (∀ i < n, ∀ r, Ticket i ≤ r → r < Ticket (i + 1) → r < Ticket n ∧ c r = e i / tickets (share i) (mass i)) ∧
    ∑ r ∈ range (Ticket n), c r = ∑ i ∈ range n, e i := by
  induction n with
  --> h : ∀ i < 0, e i / ↑(tickets (share i) (mass i)) ≤ 1
  --> ⊢ ∃ c, (∀ (r : ℕ), c r ≤ 1) ∧ (∀ i < 0, ∀ (r : ℕ), Ticket i ≤ r → r < Ticket (i + 1) → r < Ticket 0 ∧ …) ∧ ∑ r ∈ range (Ticket 0), c r = ∑ i ∈ range 0, e i
  | zero => exact ⟨0, by simp⟩
  | succ n ih =>
    --> ih : (∀ i < n, e i / ↑(tickets (share i) (mass i)) ≤ 1) → ∃ c, (∀ (r : ℕ), c r ≤ 1) ∧ (∀ i < n, ∀ (r : ℕ), Ticket i ≤ r → r < Ticket (i + 1) → r < Ticket n ∧ c r = e i / ↑(tickets (share i) (mass i))) ∧ ∑ r ∈ range (Ticket n), c r = ∑ i ∈ range n, e i
    --> h : ∀ i < n + 1, e i / ↑(tickets (share i) (mass i)) ≤ 1
    --> ⊢ ∃ c, (∀ (r : ℕ), c r ≤ 1) ∧ (∀ i < n + 1, ∀ (r : ℕ), Ticket i ≤ r → r < Ticket (i + 1) → r < Ticket (n + 1) ∧ …) ∧ ∑ r ∈ range (Ticket (n + 1)), c r = ∑ i ∈ range (n + 1), e i
    obtain ⟨c, a, b, s⟩ := ih (by grind)
    --> c : ℕ → ℝ;  a : ∀ (r : ℕ), c r ≤ 1
    --> b : ∀ i < n, ∀ (r : ℕ), Ticket i ≤ r → r < Ticket (i + 1) → r < Ticket n ∧ c r = e i / ↑(tickets (share i) (mass i))
    --> s : ∑ r ∈ range (Ticket n), c r = ∑ i ∈ range n, e i
    have t := ticket_succ n
    --> t : Ticket (n + 1) = Ticket n + tickets (share n) (mass n)
    refine ⟨fun r => if r < Ticket n then c r else e n / tickets (share n) (mass n), by grind, fun i _ r => by have := (b i · r); grind, ?_⟩
    --> ⊢ ∑ r ∈ range (Ticket (n + 1)), (fun r => if r < Ticket n then c r else e n / ↑(tickets (share n) (mass n))) r = ∑ i ∈ range (n + 1), e i
    rw [t, sum_range_add, sum_ite_of_true (by simp), s, sum_range_succ]
    --> ⊢ (∑ i ∈ range n, e i + ∑ x ∈ range (tickets (share n) (mass n)), if Ticket n + x < Ticket n then c (Ticket n + x) else e n / ↑(tickets (share n) (mass n))) = ∑ x ∈ range n, e x + e n
    simp [mul_div_cancel₀, show tickets (share n) (mass n) ≠ 0 by simp [tickets_spec]]

variable [Ok]

theorem batch_spec {l} (l0 : 0 < l)
    (h : allowed ≤ ∑ i ∈ range sources, 1023 / B%42 * share i * (2 ^ (8 - 8 * sd) * src i err + (1 - sd) * mass i)) : Nn .univ (batch · l) 1 := by
  have T (t i) (h : i < sources) : Bet t i := trial_spec (by have := a_sources; /-> t i : ℕ;  h : i < sources;  this : sources = 2 * states  ⊢ i / 2 < states -/ omega)
  obtain ⟨c, c1, b, s⟩ := exists_spread _ _ fun i h => sub_nonneg.1 (T 0 i h).nonneg
  --> c : ℕ → ℝ;  c1 : ∀ (r : ℕ), c r ≤ 1
  --> b : ∀ i < sources, ∀ (r : ℕ), Ticket i ≤ r → r < Ticket (i + 1) → r < Ticket sources ∧ c r = 1023 / 4398046511104 * ↑(share i) * (2 ^ (8 - 8 * sd) * src i err + (1 - ↑sd) * ↑(mass i)) / ↑(tickets (share i) (mass i))
  --> s : ∑ r ∈ range (Ticket sources), c r = ∑ i ∈ range sources, 1023 / 4398046511104 * ↑(share i) * (2 ^ (8 - 8 * sd) * src i err + (1 - ↑sd) * ↑(mass i))
  let C (r) := if r < lots then c r else 0
  have L (k) : Nn {j | j.2 / 16384 = k} (lot · l k) (exp (-((∑ x ∈ range l, C (l * k + x)) / l))) := by
    simp only [lot_eq]
    --> ⊢ Nn {j | j.2 / 16384 = k} (fun x => if l * k + randint x (k * 16384 + 16383) l < lots then bet x (k * 16384 + 16382) (l * k + randint x (k * 16384 + 16383) l) (holder (l * k + randint x (k * 16384 + 16383) l)) else 1) …
    refine (Nn.step (F := fun x d => if l * k + x < lots then bet d (k * 16384 + 16382) (l * k + x) (holder (l * k + x)) else 1)
      (c := fun x => 1 - C (l * k + x)) (fun x _ => ?_) l0).mono (fun j e => e.1.trans (by omega)) ?_
    --> x : ℕ;  x✝ : x < l
    --> ⊢ Nn (below (k * 16384 + 16383)) (fun d => if l * k + x < lots then bet d (k * 16384 + 16382) (l * k + x) (holder (l * k + x)) else 1) (1 - C (l * k + x))
    · simp only [C, bet_eq, Out_eq, Nat.mul_mod_right, if_true, Nat.mul_div_right _ two_pos]
      --> ⊢ Nn (below (k * 16384 + 16383)) (fun d => if l * k + x < lots then if holder (l * k + x) < sources ∧ Ticket (holder (l * k + x)) ≤ l * k + x ∧ l * k + x < Ticket (holder (l * k + x) + 1) then trial d (k * 16384 + 16382) (holder (l * k + x)) (mass (holder (l * k + x))) else 0 else 1) (1 - if l * k + x < lots then c (l * k + x) else 0)
      split_ifs with _ e
      --> _ : l * k + x < lots
      --> e : holder (l * k + x) < sources ∧ Ticket (holder (l * k + x)) ≤ l * k + x ∧ l * k + x < Ticket (holder (l * k + x) + 1)
      --> ⊢ Nn (below (k * 16384 + 16383)) (fun d => …) (1 - c (l * k + x))
      · exact (T _ _ e.1).mono (fun j e => by simp [upto, below] at e ⊢; omega) (by rw [(b _ e.1 _ e.2.1 e.2.2).2])
      --> _ : l * k + x < lots
      --> e : ¬(holder (l * k + x) < sources ∧ Ticket (holder (l * k + x)) ≤ l * k + x ∧ l * k + x < Ticket (holder (l * k + x) + 1))
      --> ⊢ Nn (below (k * 16384 + 16383)) (fun d => 0) (1 - c (l * k + x))
      all_goals exact .const (by simp) (by simp [c1])
    --> ⊢ (∑ r ∈ range l, (1 - C (l * k + r))) / ↑l ≤ rexp (-((∑ x ∈ range l, C (l * k + x)) / ↑l))
    · grw [← one_sub_le_exp_neg]; /-> ⊢ (∑ r ∈ range l, (1 - C (l * k + r))) / ↑l ≤ 1 - (∑ x ∈ range l, C (l * k + x)) / ↑l -/ simp [sub_div, l0.ne']
  simp only [batch_eq]
  --> ⊢ Nn Set.univ (fun x => (∏ x_1 ∈ range 1024, ∏ k ∈ range (lots / l / 1024 + 1), lot x l ((lots / l / 1024 + 1) * x_1 + k)) * rexp (allowed / ↑l)) 1
  have N : lots < l * ((lots / l / 1024 + 1) * 1024) := (Nat.lt_mul_div_succ _ l0).trans_le (by gcongr; /-> ⊢ lots / l + 1 ≤ (lots / l / 1024 + 1) * 1024 -/ omega)
  generalize lots / l / 1024 + 1 = n at *
  --> n : ℕ;  N : lots < l * (n * 1024)
  --> ⊢ Nn Set.univ (fun x => (∏ x_1 ∈ range 1024, ∏ k ∈ range n, lot x l (n * x_1 + k)) * rexp (allowed / ↑l)) 1
  have e (f : ℕ → ℝ) (m) : ∏ i ∈ range m, ∏ k ∈ range n, f (n * i + k) = ∏ k ∈ range (n * m), f k := (sum_grid (M := Additive ℝ) f n m).symm
  simp only [fun d => e (lot d l)]
  --> ⊢ Nn Set.univ (fun x => (∏ k ∈ range (n * 1024), lot x l k) * rexp (allowed / ↑l)) 1
  refine ((Nn.prod _ L _).smul _).mono (by simp) ?_
  --> ⊢ (∏ i ∈ range (n * 1024), rexp (-((∑ x ∈ range l, C (l * i + x)) / ↑l))) * rexp (allowed / ↑l) ≤ 1
  grw [← exp_sum, sum_neg_distrib, ← sum_div, ← sum_grid C, ← sum_filter, show filter _ _ = range lots by clear * - N; grind,
    lots_eq, s, ← h, ← exp_add, neg_add_cancel, exp_zero]

theorem final : sg * ext {(0, 0)} ≤ sg * (1 - claim) := by
  have h := le_of_not_ge fun h => by
    --> h : ?m.30 ≤ ?m.31  ⊢ False
    have := (Nn.ville (w := wins) (F := fun k d => batch d (stride k + 1)) (by simp) (fun _ => batch_spec (by simp) h) wins_eq rounds
      (.const zero_le_one le_rfl)).markov (b := 1000000000) (E := {d | wins d rounds 1 = 1}) (by simp) (by simp +contextual)
    --> h : allowed ≤ ∑ i ∈ range sources, 1023 / 4398046511104 * ↑(share i) * (2 ^ (8 - 8 * sd) * src i err + (1 - ↑sd) * ↑(mass i))
    --> this : 1000000000 * law.real {d | wins d rounds 1 = 1} ≤ 1
    have e := a_chance.trans_le (MeasureTheory.measureReal_mono (s₂ := {d | wins d rounds 1 = 1}) fun _ e => e.2.1)
    --> e : 1 / 10 ^ 9 < law.real {d | wins d rounds 1 = 1}
    linarith
  --> h : ∑ i ∈ range sources, 1023 / 4398046511104 * ↑(share i) * (2 ^ (8 - 8 * sd) * src i err + (1 - ↑sd) * ↑(mass i)) ≤ allowed
  have l (n) : (Ticket n - n : ℝ) ≤ ∑ i ∈ range n, (share i * mass i / B%32 : ℝ) := by
    induction n with
    --> ⊢ ↑(Ticket 0) - ↑0 ≤ ∑ i ∈ range 0, ↑(share i) * ↑(mass i) / 4294967296
    | zero => simp [ticket_zero]
    --> ih : ↑(Ticket n) - ↑n ≤ ∑ i ∈ range n, ↑(share i) * ↑(mass i) / 4294967296
    --> ⊢ ↑(Ticket (n + 1)) - ↑(n + 1) ≤ ∑ i ∈ range (n + 1), ↑(share i) * ↑(mass i) / 4294967296
    | succ n ih => push_cast [ticket_succ, tickets_spec, sum_range_succ]; grw [Nat.cast_div_le]; push_cast; /-> ⊢ ↑(Ticket n) + (↑(share n) * ↑(mass n) / 4294967296 + 1) - (↑n + 1) ≤ ∑ i ∈ range n, ↑(share i) * ↑(mass i) / 4294967296 + ↑(share n) * ↑(mass n) / 4294967296 -/ linarith
  have b := balance_le (c := 6e-17) (by positivity) fun _ => rfl
  --> b : 281474976710656 * (sg * ext {(0, 0)} - 6e-17) ≤ ↑dead * (sg * ext ∅ - 6e-17) + ∑ i ∈ range sources, ↑(share i) * src i fun A x => sg * ext A - 6e-17
  have s (i) (h : i ∈ range sources) : share i * src i (fun A _ => sg * ext A - 6e-17) ≤ share i * outflow (Out (2 * i + 1)) + share i * src i err / B%64 := by
    grw [show Out _ = outsum i by simp [Out_eq, Nat.mul_add_div], ← outflow_ge (by rw [mem_range, a_sources] at h; /-> h : i < 2 * states  ⊢ i / 2 < states -/ omega),
      show (fun A _ => _) = fun A q => sg * ff A q + err A q / B%64 by ext A q; rw [err]; /-> A : Conf;  q : ℕ  ⊢ sg * ext A - 6e-17 = sg * ff A q + 18446744073709551616 * (sg * ext A - sg * ff A q - 6e-17) / 18446744073709551616 -/ ring]
    --> ⊢ (↑(share i) * src i fun A q => sg * ff A q + err A q / 18446744073709551616) ≤ (↑(share i) * src i fun A q => sg * ff A q) + …
    unfold src outs'
    split <;> simp only [mul_add, sum_add_distrib, mul_div, ← sum_div, le_refl]
  --> s : ∀ i ∈ range sources, (↑(share i) * src i fun A x => sg * ext A - 6e-17) ≤ ↑(share i) * outflow (Out (2 * i + 1)) + ↑(share i) * src i err / 18446744073709551616
  grw [sum_le_sum s, sum_add_distrib, ← sum_div, ext_empty] at b
  --> b : … ≤ ↑dead * (sg * 1 - 6e-17) + (∑ x ∈ range sources, ↑(share x) * outflow (Out (2 * x + 1)) + (∑ i ∈ range sources, ↑(share i) * src i err) / 18446744073709551616)
  simp only [allowed_eq, lots_eq, mul_assoc (1023 / _ : ℝ), mul_add, sum_add_distrib, mul_left_comm (share _ : ℝ), ← mul_sum, ← sum_div] at h l
  --> h : 1023 / 4398046511104 * (2 ^ (8 - 8 * sd) * ∑ i ∈ range sources, ↑(share i) * src i err) + 1023 / 4398046511104 * ((1 - ↑sd) * ∑ i ∈ range sources, ↑(share i) * ↑(mass i)) ≤ (((sg * (1 - claim) - 6e-17) * 281474976710656 - sg * ↑dead - ∑ i ∈ range sources, ↑(share i) * outflow (Out (2 * i + 1))) * ↑(2 ^ (40 - 8 * sd)) + (1 - ↑sd) * (↑(Ticket sources) - ↑sources)) * 1023 / 1024
  --> l : ∀ (n : ℕ), ↑(Ticket n) - ↑n ≤ (∑ i ∈ range n, ↑(share i) * ↑(mass i)) / 4294967296
  have d := dead.cast_nonneg (α := ℝ)
  --> d : 0 ≤ ↑dead
  obtain e | e := sd_cases <;> norm_num only [e] at h <;> linarith [l sources]

theorem lower (h : sd = 1) : Lower claim := by have := final; norm_num [sg_eq, h, ext, -sub_le_iff_le_add] at this; unfold Lower value; /-> this : 1 ≤ 1 - claim + ⨅ n, alive n {(0, 0)}  ⊢ claim ≤ ⨅ n, alive n {(0, 0)} -/ linarith
theorem upper (h : sd = 0) : Upper claim := by have := final; norm_num [sg_eq, h, ext] at this; unfold Upper value; /-> this : ⨅ n, alive n {(0, 0)} ≤ claim  ⊢ ⨅ n, alive n {(0, 0)} ≤ claim -/ linarith

end CP
end
end

theorem main : Facts → Lower (0.7250058988685342) :=
  fun h => @CP.lower ⟨h⟩ CP.sd_eq
```

## Numerical facts for the upper bound

The proof assumes some finite numerical facts, as the proposition `Facts`, with their definitions in the namespace `Numerics`. They were checked in ball arithmetic by a generated program, which isn't shown.

Some assertions are random. `Passes d` says that those hold for a draw `d` of independent uniform numbers, whose law is `Chance.law`. Of them, `Facts` says only that they hold with probability above 10⁻⁹.

## Proof for the upper bound

What is the same as in the lower bound's proof, or nearly so, is left out.

```lean
-- Left out here: 49 repetitive declarations (Conf, flp, ind, …, sd).
section
noncomputable section
namespace CP
theorem sd_cases : sd = 0 ∨ sd = 1 := by delta CP.«sd»; rewrite [sd_w.2]; /-> ⊢ Numerics.sd = 0 ∨ Numerics.sd = 1 -/ exact .inl rfl
theorem sd_eq : «sd»  = (0 : ℕ) := by delta CP.«sd»; rewrite [sd_w.2]; rfl

-- Left out here: 298 repetitive declarations (sg_w, sg, sg_eq, …, charge_w).
@[irreducible] def «charge» : ℕ → ℕ → ℕ → ℕ → ℕ → ℕ := charge_w.1
theorem charge_eq («o» : ℕ) («p» : ℕ) («e» : ℕ) («v» : ℕ) («u» : ℕ) : «charge» «o» «p» «e» «v» «u» = (let «w» : ℕ := (CP.«Aux» ((CP.«AuxT» (((«o» + (25 : ℕ)) * (12360 : ℕ)) + («p» % (8192 : ℕ)))) + (CP.«AuxT» (((«o» + (25 : ℕ)) * (12360 : ℕ)) + (((«p» / (8192 : ℕ)) % (4096 : ℕ)) + (8192 : ℕ)))))); let «y» : ℕ := (CP.«amount» «v» «e»); (if («v» ≤ (CP.«xmax» «o»)) then (((((4398046511104 : ℕ) + ((«w» % (1048576 : ℕ)) * «y»)) + (((((((«w» / (1048576 : ℕ)) % (1048576 : ℕ)) + (CP.«lnK» «o»)) * «y») * «y») + (4095 : ℕ)) / (4096 : ℕ))) + ((((1 : ℕ) - «e») * ((min «v» (1 : ℕ)) + ((2 : ℕ) * «u»))) * (262144 : ℕ))) - ((((1 : ℕ) - «e») * «y») * (262144 : ℕ))) else (72057594037927936 : ℕ))) := …  -- left out, as it's much like another proof
opaque node_w : {f : ℕ → ℕ → ℕ // f = Numerics.«node»} := ⟨_, rfl⟩
@[irreducible] def «node» : ℕ → ℕ → ℕ := node_w.1
theorem node_eq («o» : ℕ) («p» : ℕ) : «node» «o» «p» = (let «w» : ℕ := (CP.«P2» «o»); let «e» : ℕ := ((«p» / «w») % (2 : ℕ)); let «s» : ℕ := (CP.«mixo» «o» «p»); let «t» : ℕ := (if («o» = (12 : ℕ)) then «s» else (CP.«mixo» «o» (if («e» = (1 : ℕ)) then («p» - «w») else («p» + «w»)))); (CP.«charge» «o» «p» «e» (if («e» = (0 : ℕ)) then («s» - «t») else («t» - «s»)) (if («e» = (0 : ℕ)) then («t» - «s») else («s» - «t»)))) := …  -- left out, as it's much like another proof
opaque tie_w : {f : ℕ → ℕ → ℕ → ℕ // f = Numerics.«tie»} := ⟨_, rfl⟩
@[irreducible] def «tie» : ℕ → ℕ → ℕ → ℕ := tie_w.1

-- Left out here: 458 repetitive declarations (tie_eq, phi_w, phi, …, fdraw_w).
@[irreducible] def «fdraw» : ℕ → ℕ → ℕ → ℕ → ℕ → ℕ → ℕ → ℕ → ℕ → ℕ := fdraw_w.1
theorem fdraw_eq («a» : ℕ) («here» : ℕ) («n» : ℕ) («dg» : ℕ) («lo» : ℕ) («hi» : ℕ) («top» : ℕ) («room» : ℕ) : ∃ e : ℕ → ℕ → ℕ, ∀ r, ∃ s, fdraw «a» «here» «n» «dg» «lo» «hi» «top» «room» «r» = pickout s (e s 0) (e s 1) r := …  -- left out, as it's much like another proof
opaque sdraw_w : {f : ℕ → ℕ → ℕ → ℕ → ℕ → ℕ → ℕ → ℕ → ℕ → ℕ → ℕ → ℕ → ℕ → ℕ → ℕ → ℕ → ℕ → ℕ → ℕ → ℕ → ℕ → ℕ → ℕ → ℕ → ℕ → ℕ → ℕ → ℕ → ℕ → ℕ → ℕ → ℕ → ℕ → ℕ → ℕ → ℕ → ℕ → ℕ // f = Numerics.«sdraw»} := ⟨_, rfl⟩
@[irreducible] def «sdraw» : ℕ → ℕ → ℕ → ℕ → ℕ → ℕ → ℕ → ℕ → ℕ → ℕ → ℕ → ℕ → ℕ → ℕ → ℕ → ℕ → ℕ → ℕ → ℕ → ℕ → ℕ → ℕ → ℕ → ℕ → ℕ → ℕ → ℕ → ℕ → ℕ → ℕ → ℕ → ℕ → ℕ → ℕ → ℕ → ℕ → ℕ → ℕ := sdraw_w.1
theorem sdraw_eq («n» : ℕ) («dg» : ℕ) («b» : ℕ) («c0» : ℕ) («c1» : ℕ) («c2» : ℕ) («c3» : ℕ) («c4» : ℕ) («c5» : ℕ) («c6» : ℕ) («c7» : ℕ) («c8» : ℕ) («c9» : ℕ) («c10» : ℕ) («c11» : ℕ) («c12» : ℕ) («c13» : ℕ) («c14» : ℕ) («c15» : ℕ) («c16» : ℕ) («c17» : ℕ) («c18» : ℕ) («c19» : ℕ) («c20» : ℕ) («c21» : ℕ) («c22» : ℕ) («c23» : ℕ) («c24» : ℕ) («c25» : ℕ) («c26» : ℕ) («c27» : ℕ) («c28» : ℕ) («c29» : ℕ) («c30» : ℕ) («c31» : ℕ) («room» : ℕ) : ∃ e : ℕ → ℕ → ℕ, ∀ r, ∃ s, sdraw «n» «dg» «b» «c0» «c1» «c2» «c3» «c4» «c5» «c6» «c7» «c8» «c9» «c10» «c11» «c12» «c13» «c14» «c15» «c16» «c17» «c18» «c19» «c20» «c21» «c22» «c23» «c24» «c25» «c26» «c27» «c28» «c29» «c30» «c31» «room» «r» = pickout s (e s 0) (e s 1) r := …  -- left out, as it's much like another proof
opaque mass_w : {f : ℕ → ℕ // f = Numerics.«mass»} := ⟨_, rfl⟩
@[irreducible] def «mass» : ℕ → ℕ := mass_w.1
opaque span_w : {f : ℕ → ℕ → ℕ → ℕ // f = Numerics.«span»} := ⟨_, rfl⟩
@[irreducible] def «span» : ℕ → ℕ → ℕ → ℕ := span_w.1
opaque stop_w : {f : ℕ → ℕ → ℕ → ℝ // f = Numerics.«stop»} := ⟨_, rfl⟩
@[irreducible] def «stop» : ℕ → ℕ → ℕ → ℝ := stop_w.1
theorem stop_eq («s» : ℕ) («dg» : ℕ) («e» : ℕ) : «stop» «s» «dg» «e» = ((if («s» < (36028797018963968 : ℕ)) then ((Nat.cast («s» - («dg» * (70368744177664 : ℕ))) : ℝ) * (Real.exp ((1 : ℝ) - ((((Nat.cast «e» : ℝ)) - (281474976710656 : ℝ)) / (16777216 : ℝ))))) else (0 : ℝ))) := by delta CP.«stop»; rewrite [stop_w.2]; rfl
opaque slow_w : {f : Chance.Draw → ℕ → ℕ → ℕ → ℕ → ℕ → ℕ → ℕ → ℕ → ℕ → ℕ → ℕ → ℕ → ℕ → ℕ → ℕ → ℕ → ℕ → ℕ → ℕ → ℕ → ℕ → ℕ → ℕ → ℕ → ℕ → ℕ → ℕ → ℕ → ℕ → ℕ → ℕ → ℕ → ℕ → ℕ → ℕ → ℕ → ℝ // f = Numerics.«slow»} := ⟨_, rfl⟩
@[irreducible] def «slow» : Chance.Draw → ℕ → ℕ → ℕ → ℕ → ℕ → ℕ → ℕ → ℕ → ℕ → ℕ → ℕ → ℕ → ℕ → ℕ → ℕ → ℕ → ℕ → ℕ → ℕ → ℕ → ℕ → ℕ → ℕ → ℕ → ℕ → ℕ → ℕ → ℕ → ℕ → ℕ → ℕ → ℕ → ℕ → ℕ → ℕ → ℕ → ℝ := slow_w.1
theorem slow_eq («d» : Chance.Draw) («t» : ℕ) («n» : ℕ) («dg» : ℕ) («s» : ℕ) («c0» : ℕ) («c1» : ℕ) («c2» : ℕ) («c3» : ℕ) («c4» : ℕ) («c5» : ℕ) («c6» : ℕ) («c7» : ℕ) («c8» : ℕ) («c9» : ℕ) («c10» : ℕ) («c11» : ℕ) («c12» : ℕ) («c13» : ℕ) («c14» : ℕ) («c15» : ℕ) («c16» : ℕ) («c17» : ℕ) («c18» : ℕ) … (the rest restates the numerics in Lean)
opaque oslow_w : {f : Chance.Draw → ℕ → ℕ → ℕ → ℕ → ℕ → ℕ → ℝ // f = Numerics.«oslow»} := ⟨_, rfl⟩
@[irreducible] def «oslow» : Chance.Draw → ℕ → ℕ → ℕ → ℕ → ℕ → ℕ → ℝ := oslow_w.1
theorem oslow_eq («d» : Chance.Draw) («t» : ℕ) («n» : ℕ) («dg» : ℕ) («s» : ℕ) («lo» : ℕ) («hi» : ℕ) : «oslow» «d» «t» «n» «dg» «s» «lo» «hi» = ((CP.«slow» «d» «t» «n» «dg» «s» (CP.«byte» «lo» «hi» (0 : ℕ)) (CP.«byte» «lo» «hi» (1 : ℕ)) (CP.«byte» «lo» «hi» (2 : ℕ)) (CP.«byte» «lo» «hi» (3 : ℕ)) … (the rest restates the numerics in Lean)
opaque walk_w : {f : Chance.Draw → ℕ → ℕ → ℕ → ℕ → ℕ → ℕ → ℕ → ℕ → ℕ → ℝ // f = Numerics.«walk»} := ⟨_, rfl⟩
@[irreducible] def «walk» : Chance.Draw → ℕ → ℕ → ℕ → ℕ → ℕ → ℕ → ℕ → ℕ → ℕ → ℝ := walk_w.1

-- Left out here: 23 repetitive declarations (walk_eq, trial_w, trial, …, allowed).
def claim : ℝ := 0.7250058988685634

-- Left out here: 44 repetitive declarations (allowed_eq, holder_w, holder, …, outflow_ge).
end CP
end
open Finset Problem
noncomputable section
namespace CP
open Chance
variable {N t : ℕ}

theorem Nn.ite {S f c} (P : Prop) [Decidable P] (h : P → Nn S f c) : Nn S (fun d => if P then f d else 0) (if P then c else 0) := by
  split_ifs with e
  --> e : P  ⊢ Nn S (fun d => f d) c
  exacts [h e, .const le_rfl le_rfl]

def Fair (N : ℕ) (σ : ℕ → ℕ) (φ : ℕ → ℝ) : Prop := (∀ r, 0 ≤ φ r) ∧ ∀ s, ∑ r ∈ range N with σ r % 1024 = s, φ r ≤ 1

theorem Fair.step {σ φ} (h : Fair N σ φ) (n : 0 < N) {G : ℕ → Draw → ℝ} {c : ℕ → ℝ} {l L : ℝ} (hl : 0 ≤ l ∧ l ≤ L) (e : ∀ s < 1024, Nn (below t) (G s) (c s)) :
    Nn (upto t) (fun d => (if σ (randint d t N) % 1024 = 1023 then l else G (σ (randint d t N) % 1024) d) * N * φ (randint d t N))
      (L + ∑ s ∈ range 1024, c s) := by
  let C (s) := (if s = 1023 then L else 0) + c s
  have a (s) (h : s < 1024) : Nn (below t) (fun d => if s = 1023 then l else G s d) (C s) := by
    unfold C; split_ifs
    --> h✝ : s = 1023  ⊢ Nn (below t) (fun d => l) (L + c s)
    exacts [.const hl.1 (by linarith [(e s h).nonneg]), by simpa using e s h]
  refine (Nn.step (fun r _ => ((a (σ r % 1024) (by omega)).smul N).smul _ (h.1 r)) n).mono subset_rfl ?_
  --> ⊢ (∑ r ∈ range N, C (σ r % 1024) * ↑N * φ r) / ↑N ≤ L + ∑ s ∈ range 1024, c s
  rw [sum_div, ← sum_fiberwise_of_maps_to (g := (σ · % 1024)) (t := range 1024) (by grind)]
  --> ⊢ ∑ j ∈ range 1024, ∑ i ∈ range N with σ i % 1024 = j, C (σ i % 1024) * ↑N * φ i / ↑N ≤ L + ∑ s ∈ range 1024, c s
  refine (sum_le_sum (g := C) fun s m => ?_).trans (by simp [C, sum_add_distrib])
  --> s : ℕ;  m : s ∈ range 1024  ⊢ ∑ i ∈ range N with σ i % 1024 = s, C (σ i % 1024) * ↑N * φ i / ↑N ≤ C s
  grw [← mul_le_of_le_one_right (a s (mem_range.1 m)).nonneg (h.2 s), mul_sum]
  --> ⊢ … ≤ ∑ i ∈ range N with σ i % 1024 = s, C s * φ i
  exact sum_le_sum fun r m => le_of_eq (by rw [(mem_filter.1 m).2]; /-> r : ℕ;  m : r ∈ {i ∈ range N | σ i % 1024 = s}  ⊢ C s * ↑N * φ r / ↑N = C s * φ r -/ field)

def Scans (w m : ℕ → ℕ) : Prop := ∃ T, ∀ s, ∃ a, ∀ r < B%63, if B%63 ≤ m r then m r / 256 % 1024 = s → a ≤ r ∧ r < a + w s else m r + T = r

theorem scans_hit {c K w} {L : List ℕ} (h : L.Nodup) (k : ∀ s, K s < 256) (e : ∀ s ∈ L, s < 1024 ∧ Rate (12 * (c % B%17) + K s) ≤ w s) :
    Scans w (hit c K L) := by
  obtain ⟨T, h⟩ : Scans (fun s => if s ∈ L then w s else 0) (hit c K L) := by
    induction L with
    --> h : [].Nodup;  e : ∀ s ∈ [], s < 1024 ∧ Rate (12 * (c % 131072) + K s) ≤ w s
    --> ⊢ Scans (fun s => if s ∈ [] then w s else 0) (hit c K [])
    | nil => exact ⟨0, fun _ => ⟨0, by grind [hit]⟩⟩
    | cons z L ih =>
      --> z : ℕ
      --> ih : L.Nodup → (∀ s ∈ L, s < 1024 ∧ Rate (12 * (c % 131072) + K s) ≤ w s) → Scans (fun s => if s ∈ L then w s else 0) (hit c K L)
      --> h : (z :: L).Nodup;  e : ∀ s ∈ z :: L, s < 1024 ∧ Rate (12 * (c % 131072) + K s) ≤ w s
      --> ⊢ Scans (fun s => if s ∈ z :: L then w s else 0) (hit c K (z :: L))
      rw [List.forall_mem_cons] at e
      --> e : (z < 1024 ∧ Rate (12 * (c % 131072) + K z) ≤ w z) ∧ ∀ x ∈ L, x < 1024 ∧ Rate (12 * (c % 131072) + K x) ≤ w x
      obtain ⟨T, ih⟩ := ih h.tail e.2
      --> T : ℕ
      --> ih : ∀ (s : ℕ), ∃ a, ∀ r < 9223372036854775808, if 9223372036854775808 ≤ hit c K L r then hit c K L r / 256 % 1024 = s → a ≤ r ∧ r < a + (fun s => if s ∈ L then w s else 0) s else hit c K L r + T = r
      refine ⟨T + Rate (12 * (c % B%17) + K z), fun s => ?_⟩
      --> s : ℕ
      --> ⊢ ∃ a, ∀ r < 9223372036854775808, if 9223372036854775808 ≤ hit c K (z :: L) r then hit c K (z :: L) r / 256 % 1024 = s → a ≤ r ∧ r < a + … s else hit c K (z :: L) r + (T + Rate (12 * (c % 131072) + K z)) = r
      obtain ⟨a, ih⟩ := ih s
      --> a : ℕ
      --> ih : ∀ r < 9223372036854775808, if 9223372036854775808 ≤ hit c K L r then hit c K L r / 256 % 1024 = s → a ≤ r ∧ r < a + (fun s => if s ∈ L then w s else 0) s else hit c K L r + T = r
      refine ⟨if s = z then 0 else a + Rate (12 * (c % B%17) + K z), fun r l => ?_⟩
      --> r : ℕ;  l : r < 9223372036854775808
      --> ⊢ if … then hit c K (z :: L) r / 256 % 1024 = s → (if s = z then 0 else a + Rate (12 * (c % 131072) + K z)) ≤ r ∧ r < (if s = z then 0 else a + Rate (12 * (c % 131072) + K z)) + … else …
      have u := ih (r - Rate (12 * (c % B%17) + K z)) (by omega)
      --> u : if 9223372036854775808 ≤ hit c K L (r - Rate (12 * (c % 131072) + K z)) then hit c K L (r - Rate (12 * (c % 131072) + K z)) / 256 % 1024 = s → a ≤ r - Rate (12 * (c % 131072) + K z) ∧ r - Rate (12 * (c % 131072) + K z) < a + (fun s => if s ∈ L then w s else 0) s else hit c K L (r - Rate (12 * (c % 131072) + K z)) + T = r - Rate (12 * (c % 131072) + K z)
      have v := And.intro e.1 (And.intro (k z) h.notMem)
      --> v : (z < 1024 ∧ Rate (12 * (c % 131072) + K z) ≤ w z) ∧ K z < 256 ∧ z ∉ L
      rw [hit_cons l]
      clear * - u v; generalize Rate _ = W at *; grind
  exact ⟨T, fun s => (h s).imp fun a h r l => by have := h r l; clear * - this; /-> s a r : ℕ;  this : if 9223372036854775808 ≤ hit c K L r then hit c K L r / 256 % 1024 = s → a ≤ r ∧ r < a + (fun s => if s ∈ L then w s else 0) s else hit c K L r + T = r  ⊢ if 9223372036854775808 ≤ hit c K L r then hit c K L r / 256 % 1024 = s → a ≤ r ∧ r < a + w s else hit c K L r + T = r -/ grind⟩

theorem Scans.fair {w m} (h : Scans w m) (n : N ≤ B%63) (e : ℕ → ℕ) (l : ∀ s, w s ≤ e s) {X : ℕ → ℕ → ℕ}
    (hX : ∀ z, ∃ E : ℕ → ℕ → ℕ, ∀ r, ∃ s, X z r = pickout s (E s 0) (E s 1) r) :
    let σ r := if B%63 ≤ m r then m r / 256 else X (N - (r - m r)) (m r)
    Fair N σ fun r => if B%63 ≤ m r then 1 / e (σ r % 1024) else (e (σ r % 1024) - w (σ r % 1024) : ℕ) / (e (σ r % 1024) * (σ r / 1024) : ℕ) := by
  refine ⟨fun _ => by positivity, fun s => ?_⟩
  --> s : ℕ  ⊢ (long)
  obtain ⟨T, h⟩ := h
  --> T : ℕ
  --> h : ∀ (s : ℕ), ∃ a, ∀ r < 9223372036854775808, if 9223372036854775808 ≤ m r then m r / 256 % 1024 = s → a ≤ r ∧ r < a + w s else m r + T = r
  --> ⊢ (long)
  obtain ⟨a, h⟩ := h s
  --> a : ℕ
  --> h : ∀ r < 9223372036854775808, if 9223372036854775808 ≤ m r then m r / 256 % 1024 = s → a ≤ r ∧ r < a + w s else m r + T = r
  --> ⊢ (long)
  obtain ⟨E, hX⟩ := hX (N - T)
  --> E : ℕ → ℕ → ℕ;  hX : ∀ (r : ℕ), ∃ s, X (N - T) r = pickout s (E s 0) (E s 1) r  ⊢ (long)
  have I (a w : ℕ) (x : ℝ) (h : 0 ≤ x) : ∑ r ∈ range N, (if r ∈ Ico a (a + w) then x else 0) ≤ w * x := by
    grw [sum_ite_mem, sum_const, nsmul_eq_mul, inter_subset_right]; /-> ⊢ ↑(#(Ico a (a + w))) * x ≤ ↑w * x -/ simp
  have := add_le_add (I a (w s) (1 / e s) (by positivity)) (I (T + E s 0) (E s 1 - E s 0) ((e s - w s : ℕ) / (e s * (E s 1 - E s 0) : ℕ)) (by positivity))
  --> this : ((∑ r ∈ range N, if r ∈ Ico a (a + w s) then 1 / ↑(e s) else 0) + ∑ r ∈ range N, if r ∈ Ico (T + E s 0) (T + E s 0 + (E s 1 - E s 0)) then ↑(e s - w s) / ↑(e s * (E s 1 - E s 0)) else 0) ≤ ↑(w s) * (1 / ↑(e s)) + ↑(E s 1 - E s 0) * (↑(e s - w s) / ↑(e s * (E s 1 - E s 0)))
  --> ⊢ (long)
  refine le_trans ?_ (this.trans ?_)
  · rw [sum_filter, ← sum_add_distrib]
    refine sum_le_sum fun r hr => iteInduction (motive := (· ≤ _)) (fun c => ?_) fun _ => by positivity
    --> r : ℕ;  hr : r ∈ range N
    --> c : (fun r => if 9223372036854775808 ≤ m r then m r / 256 else X (N - (r - m r)) (m r)) r % 1024 = s
    --> ⊢ (long)
    replace h := h r (by grind)
    --> h : if 9223372036854775808 ≤ m r then m r / 256 % 1024 = s → a ≤ r ∧ r < a + w s else m r + T = r
    --> ⊢ (long)
    simp only [c]
    --> ⊢ (if 9223372036854775808 ≤ m r then 1 / ↑(e s) else ↑(e s - w s) / ↑(e s * ((if 9223372036854775808 ≤ m r then m r / 256 else X (N - (r - m r)) (m r)) / 1024))) ≤ (if r ∈ Ico a (a + w s) then 1 / ↑(e s) else 0) + if r ∈ Ico (T + E s 0) (T + E s 0 + (E s 1 - E s 0)) then ↑(e s - w s) / ↑(e s * (E s 1 - E s 0)) else 0
    split_ifs at h with k <;> simp only [k, if_true, if_false] at c ⊢
    --> k : 9223372036854775808 ≤ m r;  h : m r / 256 % 1024 = s → a ≤ r ∧ r < a + w s
    --> c : m r / 256 % 1024 = s  ⊢ 1 / ↑(e s) ≤ …
    · rw [if_pos (mem_Ico.2 (h c)), le_add_iff_nonneg_right]; /-> ⊢ 0 ≤ if r ∈ Ico (T + E s 0) (T + E s 0 + (E s 1 - E s 0)) then ↑(e s - w s) / ↑(e s * (E s 1 - E s 0)) else 0 -/ positivity
    --> k : ¬9223372036854775808 ≤ m r;  h : m r + T = r;  c : X (N - (r - m r)) (m r) % 1024 = s
    --> ⊢ ↑(e s - w s) / ↑(e s * (X (N - (r - m r)) (m r) / 1024)) ≤ …
    obtain ⟨z, hX⟩ := hX (m r)
    --> z : ℕ;  hX : X (N - T) (m r) = pickout z (E z 0) (E z 1) (m r)
    rw [show r - m r = T by omega, hX, pickout_eq] at c ⊢
    --> c : (if z < 1024 ∧ E z 0 ≤ m r ∧ m r < E z 1 then z + 1024 * (E z 1 - E z 0) else 0) % 1024 = s
    --> ⊢ ↑(e s - w s) / ↑(e s * ((if z < 1024 ∧ E z 0 ≤ m r ∧ m r < E z 1 then z + 1024 * (E z 1 - E z 0) else 0) / 1024)) ≤ …
    split_ifs at c with k
    --> k : z < 1024 ∧ E z 0 ≤ m r ∧ m r < E z 1;  c : (z + 1024 * (E z 1 - E z 0)) % 1024 = s
    · obtain rfl : z = s := by omega
      --> ⊢ ↑(e z - w z) / ↑(e z * …) ≤ (if r ∈ Ico a (a + w z) then 1 / ↑(e z) else 0) + if r ∈ Ico (T + E z 0) (T + E z 0 + (E z 1 - E z 0)) then ↑(e z - w z) / ↑(e z * (E z 1 - E z 0)) else 0
      rw [if_pos k, show (z + _) / 1024 = E z 1 - E z 0 by omega, if_pos (c := r ∈ Ico (T + _) _) (mem_Ico.2 (by omega)), le_add_iff_nonneg_left]; /-> ⊢ 0 ≤ if r ∈ Ico a (a + w z) then 1 / ↑(e z) else 0 -/ positivity
    --> k : ¬(z < 1024 ∧ E z 0 ≤ m r ∧ m r < E z 1);  c : 0 % 1024 = s
    · rw [if_neg k, Nat.zero_div, mul_zero, Nat.cast_zero, div_zero]; /-> ⊢ 0 ≤ (if r ∈ Ico a (a + w s) then 1 / ↑(e s) else 0) + if r ∈ Ico (T + E s 0) (T + E s 0 + (E s 1 - E s 0)) then ↑(e s - w s) / ↑(e s * (E s 1 - E s 0)) else 0 -/ positivity
  --> ⊢ ↑(w s) * (1 / ↑(e s)) + ↑(E s 1 - E s 0) * (↑(e s - w s) / ↑(e s * (E s 1 - E s 0))) ≤ 1
  generalize E s 1 - E s 0 = q
  --> q : ℕ  ⊢ ↑(w s) * (1 / ↑(e s)) + ↑q * (↑(e s - w s) / ↑(e s * q)) ≤ 1
  rw [Nat.cast_mul, ← div_div, ← mul_comm_div (q : ℝ)]
  --> ⊢ ↑(w s) * (1 / ↑(e s)) + ↑q / ↑q * (↑(e s - w s) / ↑(e s)) ≤ 1
  grw [div_self_le_one]
  --> ⊢ ↑(w s) * (1 / ↑(e s)) + 1 * (↑(e s - w s) / ↑(e s)) ≤ 1
  rw [Nat.cast_sub (l s)]
  --> ⊢ ↑(w s) * (1 / ↑(e s)) + 1 * ((↑(e s) - ↑(w s)) / ↑(e s)) ≤ 1
  linear_combination div_self_le_one (e s : ℝ)

-- Left out here: 22 repetitive declarations (view_bits, view_lt, bit_view, …, phiF_of).
end CP
namespace CP
open Real
variable {p o e v u r : ℕ} {A : Conf} {x y : ℤ}

def lift (e v u : ℕ) : ℝ := (1 - 2 * e) * amount v e - (1 - e) * (min v 1 + 2 * u : ℕ)

theorem growth {v u : ℕ → ℕ} (he : e ≤ 1) (n) (h : ∑ o ∈ range n, v o ≤ B%23) :
    1 + (∑ o ∈ range n, lift e (v o) (u o)) / B%24 ≤ exp ((∑ o ∈ range n, (1 - 2 * e) * (v o - u o : ℝ)) / B%24) := by
  have key : (1 - 2 * e) * (∑ o ∈ range n, amount (v o) e : ℕ) - (1 - e) * (∑ o ∈ range n, min (v o) 1 : ℕ) ≤
      B%24 * (exp ((1 - 2 * e) * ((∑ o ∈ range n, v o : ℕ) / B%24)) - 1) := by
    induction n with
    --> h : ∑ o ∈ range 0, v o ≤ 8388608
    --> ⊢ (1 - 2 * ↑e) * ↑(∑ o ∈ range 0, amount (v o) e) - (1 - ↑e) * ↑(∑ o ∈ range 0, min (v o) 1) ≤ 16777216 * (rexp ((1 - 2 * ↑e) * (↑(∑ o ∈ range 0, v o) / 16777216)) - 1)
    | zero => simp
    | succ n ih =>
      --> ih : ∑ o ∈ range n, v o ≤ 8388608 → (1 - 2 * ↑e) * ↑(∑ o ∈ range n, amount (v o) e) - (1 - ↑e) * ↑(∑ o ∈ range n, min (v o) 1) ≤ 16777216 * (rexp ((1 - 2 * ↑e) * (↑(∑ o ∈ range n, v o) / 16777216)) - 1)
      --> h : ∑ o ∈ range (n + 1), v o ≤ 8388608
      --> ⊢ (1 - 2 * ↑e) * ↑(∑ o ∈ range (n + 1), amount (v o) e) - (1 - ↑e) * ↑(∑ o ∈ range (n + 1), min (v o) 1) ≤ 16777216 * (rexp ((1 - 2 * ↑e) * (↑(∑ o ∈ range (n + 1), v o) / 16777216)) - 1)
      simp only [sum_range_succ, Nat.cast_add, add_div, mul_add, exp_add] at h ⊢
      --> h : ∑ o ∈ range n, v o + v n ≤ 8388608
      --> ⊢ (1 - 2 * ↑e) * ↑(∑ o ∈ range n, amount (v o) e) + (1 - 2 * ↑e) * ↑(amount (v n) e) - ((1 - ↑e) * ↑(∑ o ∈ range n, min (v o) 1) + (1 - ↑e) * ↑(min (v n) 1)) ≤ 16777216 * (rexp ((1 - 2 * ↑e) * (↑(∑ o ∈ range n, v o) / 16777216)) * rexp ((1 - 2 * ↑e) * (↑(v n) / 16777216)) - 1)
      replace ih := ih (by omega)
      --> ih : (1 - 2 * ↑e) * ↑(∑ o ∈ range n, amount (v o) e) - (1 - ↑e) * ↑(∑ o ∈ range n, min (v o) 1) ≤ 16777216 * (rexp ((1 - 2 * ↑e) * (↑(∑ o ∈ range n, v o) / 16777216)) - 1)
      replace h : v n ≤ B%23 := by omega
      generalize v n = w, ∑ o ∈ range n, v o = V at *
      --> w V : ℕ;  ih : … ≤ 16777216 * (rexp ((1 - 2 * ↑e) * (↑V / 16777216)) - 1);  h : w ≤ 8388608
      --> ⊢ … + (1 - 2 * ↑e) * ↑(amount w e) - (… + (1 - ↑e) * ↑(min w 1)) ≤ 16777216 * (rexp ((1 - 2 * ↑e) * (↑V / 16777216)) * rexp ((1 - 2 * ↑e) * (↑w / 16777216)) - 1)
      have a : 0 ≤ (exp ((1 - 2 * e) * (V / B%24)) - 1) * (exp ((1 - 2 * e) * (w / B%24)) - 1) := by
        interval_cases e <;> norm_num [mul_nonneg_iff, div_nonneg]
      suffices (1 - 2 * e) * amount w e - (1 - e) * (min w 1 : ℕ) ≤ B%24 * (exp ((1 - 2 * e) * (w / B%24)) - 1) by linarith
      clear * - h he
      have w0 : (0 : ℝ) ≤ w / B%24 := by positivity
      obtain rfl | z := w.eq_zero_or_pos
      --> h : 0 ≤ 8388608;  w0 : 0 ≤ ↑0 / 16777216
      --> ⊢ (1 - 2 * ↑e) * ↑(amount 0 e) - (1 - ↑e) * ↑(min 0 1) ≤ 16777216 * (rexp ((1 - 2 * ↑e) * (↑0 / 16777216)) - 1)
      · simp [amount_eq]
      --> z : w > 0
      rw [amount_eq, min_eq_right z]
      --> ⊢ (1 - 2 * ↑e) * ↑((w * (268435456 + 8 * w - 14 * e * w) + 268435455) / 268435456) - (1 - ↑e) * ↑1 ≤ …
      interval_cases e <;> norm_num1 <;> simp only [one_mul, neg_mul, zero_mul, tsub_zero]
      --> he : 0 ≤ 1
      --> ⊢ ↑((w * (268435456 + 8 * w) + 268435455) / 268435456) - 1 ≤ 16777216 * (rexp (↑w / 16777216) - 1)
      · grw [Nat.cast_div_le, ← quadratic_le_exp_of_nonneg w0]; push_cast; /-> ⊢ (↑w * (268435456 + 8 * ↑w) + 268435455) / 268435456 - 1 ≤ 16777216 * (1 + ↑w / 16777216 + (↑w / 16777216) ^ 2 / 2 - 1) -/ linarith
      --> he : 1 ≤ 1
      --> ⊢ -↑((w * (268435456 + 8 * w - 14 * w) + 268435455) / 268435456) ≤ 16777216 * (rexp (-(↑w / 16777216)) - 1)
      grw [← le_cdiv _ 268435455 B%28 rfl, Nat.cast_mul, ← le_tsub]
      --> ⊢ -(↑w * (↑(268435456 + 8 * w) - ↑(14 * w)) / ↑268435456) ≤ 16777216 * (rexp (-(↑w / 16777216)) - 1)
      rify at h
      --> h : ↑w ≤ 8388608
      have := (abs_le.1 (exp_bound (x := -(w / B%24)) (by rw [abs_neg, abs_of_nonneg w0]; linarith) (n := 3) (by simp))).1
      --> this : -(|(-(↑w / 16777216))| ^ 3 * (↑(Nat.succ 3) / (↑(Nat.factorial 3) * ↑3))) ≤ rexp (-(↑w / 16777216)) - ∑ m ∈ range 3, (-(↑w / 16777216)) ^ m / ↑m.factorial
      simp only [sum_range_succ] at this
      --> this : … ≤ rexp (-(↑w / 16777216)) - (∑ m ∈ range 0, … + (-(↑w / 16777216)) ^ 0 / ↑(Nat.factorial 0) + (-(↑w / 16777216)) ^ 1 / ↑(Nat.factorial 1) + (-(↑w / 16777216)) ^ 2 / ↑(Nat.factorial 2))
      norm_num [abs_of_nonneg w0, Nat.factorial] at this
      --> this : 1 + -(↑w / 16777216) + (↑w / 16777216) ^ 2 / 2 ≤ rexp (-(↑w / 16777216)) + (↑w / 16777216) ^ 3 * (2 / 9)
      push_cast
      --> ⊢ -(↑w * (268435456 + 8 * ↑w - 14 * ↑w) / 268435456) ≤ 16777216 * (rexp (-(↑w / 16777216)) - 1)
      linear_combination B%24 * this + (w / B%24 : ℝ) ^ 2 * (h / 4 + B%24 / 36 * w0)
  simp only [lift, sum_sub_distrib, ← mul_sum, ← Nat.cast_sum, sum_add_distrib]
  --> ⊢ 1 + ((1 - 2 * ↑e) * ↑(∑ x ∈ range n, amount (v x) e) - (1 - ↑e) * ↑(∑ x ∈ range n, min (v x) 1 + 2 * ∑ i ∈ range n, u i)) / 16777216 ≤ rexp ((1 - 2 * ↑e) * (↑(∑ x ∈ range n, v x) - ↑(∑ i ∈ range n, u i)) / 16777216)
  generalize ∑ o ∈ range n, v o = V, ∑ o ∈ range n, u o = U at *
  --> V U : ℕ;  h : V ≤ 8388608;  key : … ≤ 16777216 * (rexp ((1 - 2 * ↑e) * (↑V / 16777216)) - 1)
  --> ⊢ 1 + (… - (1 - ↑e) * ↑(∑ x ∈ range n, min (v x) 1 + 2 * U)) / 16777216 ≤ rexp ((1 - 2 * ↑e) * (↑V - ↑U) / 16777216)
  rw [mul_div_assoc, sub_div (V : ℝ), Nat.cast_add, Nat.cast_mul]
  --> ⊢ 1 + (… - (1 - ↑e) * (↑(∑ x ∈ range n, min (v x) 1) + ↑2 * ↑U)) / 16777216 ≤ rexp ((1 - 2 * ↑e) * (↑V / 16777216 - ↑U / 16777216))
  interval_cases e <;> norm_num1 at key ⊢ <;> simp only [one_mul, neg_mul] at key ⊢
  --> he : 0 ≤ 1
  --> key : ↑(∑ o ∈ range n, amount (v o) 0) - ↑(∑ o ∈ range n, min (v o) 1) ≤ 16777216 * (rexp (↑V / 16777216) - 1)
  --> ⊢ 1 + (↑(∑ x ∈ range n, amount (v x) 0) - (↑(∑ x ∈ range n, min (v x) 1) + 2 * ↑U)) / 16777216 ≤ rexp (↑V / 16777216 - ↑U / 16777216)
  · have : exp (V / B%24) ≤ 2 := by grw [h, exp_bound_div_one_sub_of_interval] <;> norm_num
    grw [sub_eq_add_neg (V / _ : ℝ), exp_add, ← one_sub_le_exp_neg]
    --> ⊢ … ≤ rexp (↑V / 16777216) * (1 - ↑U / 16777216)
    linear_combination (key + (U : ℝ) * this) / B%24
  --> he : 1 ≤ 1
  --> key : -↑(∑ o ∈ range n, amount (v o) 1) - 0 * ↑(∑ o ∈ range n, min (v o) 1) ≤ 16777216 * (rexp (-(↑V / 16777216)) - 1)
  --> ⊢ 1 + (-↑(∑ x ∈ range n, amount (v x) 1) - 0 * (↑(∑ x ∈ range n, min (v x) 1) + 2 * ↑U)) / 16777216 ≤ rexp (-(↑V / 16777216 - ↑U / 16777216))
  · grw [sub_le_self (V / _ : ℝ) (by positivity)]; /-> ⊢ … ≤ rexp (-(↑V / 16777216)) -/ linarith

theorem amgm {k i : ℕ} (h : B%24 ≤ k * i) (b y : ℝ) : b * y ≤ k * y * y / 4096 + b * b * i / B%14 := by
  have := Nat.pos_of_mul_pos_right (h.trans_lt' (by simp))
  --> this : 0 < k
  rify at h this
  --> h : 16777216 ≤ ↑k * ↑i;  this : 0 < ↑k
  refine le_of_mul_le_mul_left ?_ this
  --> ⊢ ↑k * (b * y) ≤ ↑k * (↑k * y * y / 4096 + b * b * ↑i / 16384)
  linear_combination b ^ 2 / B%14 * h + sq_nonneg (k * y / 64 - 32 * b)

theorem node_spec (h : node o p < B%56) (he : bit p o = e) {w} (hw : Aux (auxin (o + 25) p) = w) : ∃ v u : ℕ, v ≤ xmax o ∧
    (1 - 2 * e) * (v - u) = dlt o p - (if o = 12 then dlt o p else 0) ∧ (o = 12 → amount v e = 0) ∧
    (w % B%20 : ℕ) * amount v e + ((w / B%20 % B%20 : ℕ) + lnK o) * amount v e * amount v e / 4096 - (1 - e) * B%18 * lift e v u ≤ node o p - B%42 := by
  have l := he ▸ bit_le p o
  --> l : e ≤ 1
  simp only [node_eq, ← bit_eq, he, dlt, tog_eq] at h ⊢
  generalize mixo o p = s, mixo o (if e = 1 then _ else _) = t at *
  --> s t : ℕ
  --> h : charge o p e (if e = 0 then s - if o = 12 then s else t else (if o = 12 then s else t) - s) (if e = 0 then (if o = 12 then s else t) - s else s - if o = 12 then s else t) < 72057594037927936
  --> ⊢ ∃ v u, v ≤ xmax o ∧ ((1 - 2 * ↑e) * (↑v - ↑u) = ↑s - ↑t - if o = 12 then ↑s - ↑t else 0) ∧ (o = 12 → amount v e = 0) ∧ … ≤ ↑(charge o p e (if e = 0 then s - if o = 12 then s else t else (if o = 12 then s else t) - s) (if e = 0 then (if o = 12 then s else t) - s else s - if o = 12 then s else t)) - 4398046511104
  generalize hv : (if e = 0 then s - _ else _) = v, hu : (if e = 0 then _ - s else _) = u at h ⊢
  --> v u : ℕ;  hv : (if e = 0 then s - if o = 12 then s else t else (if o = 12 then s else t) - s) = v
  --> hu : (if e = 0 then (if o = 12 then s else t) - s else s - if o = 12 then s else t) = u
  --> h : charge o p e v u < 72057594037927936
  --> ⊢ ∃ v_1 u_1, v_1 ≤ xmax o ∧ ((1 - 2 * ↑e) * (↑v_1 - ↑u_1) = …) ∧ (o = 12 → amount v_1 e = 0) ∧ ↑(w % 1048576) * ↑(amount v_1 e) + … * ↑(amount v_1 e) * ↑(amount v_1 e) / 4096 - (1 - ↑e) * 262144 * lift e v_1 u_1 ≤ ↑(charge o p e v u) - 4398046511104
  simp only [charge_eq, ← auxin_eq, hw] at h ⊢
  --> h : (if v ≤ xmax o then 4398046511104 + w % 1048576 * amount v e + ((w / 1048576 % 1048576 + lnK o) * amount v e * amount v e + 4095) / 4096 + (1 - e) * (min v 1 + 2 * u) * 262144 - (1 - e) * amount v e * 262144 else 72057594037927936) < 72057594037927936
  --> ⊢ ∃ v_1 u_1, v_1 ≤ xmax o ∧ … ∧ (o = 12 → amount v_1 e = 0) ∧ … ≤ ↑(if v ≤ xmax o then 4398046511104 + w % 1048576 * amount v e + ((w / 1048576 % 1048576 + lnK o) * amount v e * amount v e + 4095) / 4096 + (1 - e) * (min v 1 + 2 * u) * 262144 - (1 - e) * amount v e * 262144 else 72057594037927936) - 4398046511104
  split_ifs at h with c
  swap; /-> c : ¬v ≤ xmax o;  h : 72057594037927936 < 72057594037927936 -/ omega
  --> c : v ≤ xmax o;  h : … < 72057594037927936
  clear h he hw
  refine ⟨v, u, c, ?_, fun c => by simp [amount_eq, ← hv, c], ?_⟩
  --> ⊢ (1 - 2 * ↑e) * (↑v - ↑u) = ↑s - ↑t - if o = 12 then ↑s - ↑t else 0
  · subst hu hv; clear * - l
    --> ⊢ (1 - 2 * ↑e) * (↑(if e = 0 then s - if o = 12 then s else t else (if o = 12 then s else t) - s) - ↑(if e = 0 then (if o = 12 then s else t) - s else s - if o = 12 then s else t)) = …
    have (s t : ℕ) : ((s - t : ℕ) - (t - s : ℕ) : ℝ) = s - t := sub_eq_sub_iff_add_eq_add.2 (by norm_cast; /-> ⊢ s - t + t = s + (t - s) -/ omega)
    interval_cases e <;> by_cases c : o = 12 <;> simp [c, this]; /-> l : 1 ≤ 1;  c : ¬o = 12  ⊢ (1 - 2) * (↑t - ↑s) = ↑s - ↑t -/ ring
  --> ⊢ ↑(w % 1048576) * ↑(amount v e) + … * ↑(amount v e) * ↑(amount v e) / 4096 - (1 - ↑e) * 262144 * lift e v u ≤ …
  grw [if_pos c, ← le_tsub, Nat.cast_add, Nat.cast_add, ← le_cdiv _ 4095 4096 rfl, lift]
  --> ⊢ … - (1 - ↑e) * 262144 * ((1 - 2 * ↑e) * ↑(amount v e) - (1 - ↑e) * ↑(min v 1 + 2 * u)) ≤ ↑(4398046511104 + w % 1048576 * amount v e) + ↑(… * amount v e) / ↑4096 + ↑((1 - e) * (min v 1 + 2 * u) * 262144) - ↑((1 - e) * amount v e * 262144) - 4398046511104
  interval_cases e <;> push_cast <;> linarith

def price (p : ℕ) : ℕ := ((if p / 4096 % 2 = 0 then B%26 - rho p else rho p) + 255) / 256
def tied (o p : ℕ) : ℝ := tie o p (price p)
def diff (o p r : ℕ) : ℕ := (if Par o = 12 then r else Aux (auxin (Par o + 25) p) % B%20) - if o = 12 then r else Aux (auxin o p) % B%20

theorem tie_spec : (diff o p r * diff o p r * ((Aux (auxin o p) / B%40 : ℕ) + LnI o) / B%14 : ℝ) ≤ tie o p r := by
  simp only [tie_eq, ← auxin_eq, ← diff.eq_1]
  --> ⊢ … ≤ ↑((diff o p r * diff o p r * (Aux (auxin o p) / 1099511627776 + LnI o) + 16383) / 16384)
  grw [← le_cdiv _ 16383 B%14 rfl]; /-> ⊢ … ≤ ↑(diff o p r * diff o p r * …) / ↑16384 -/ simp

theorem par_spec : ∀ o < 25, Par o < 25 ∧ Par (Par o) = 12 ∧ Par o / 5 + offset (o / 5) = o / 5 + 2 ∧ Par o % 5 + offset (o % 5) = o % 5 + 2 := by
  simp only [Par_eq, offset_eq, sd_eq]; decide +kernel

theorem auxin_par (h : o < 25) : auxin (o + 25) (win A x y o) = auxin o (win A x y (Par o)) := by
  have := par_spec o h
  --> this : Par o < 25 ∧ Par (Par o) = 12 ∧ Par o / 5 + offset (o / 5) = o / 5 + 2 ∧ Par o % 5 + offset (o % 5) = o % 5 + 2
  unfold win
  --> ⊢ auxin (o + 25) (code 5 5 A (x - ↑(o / 5)) (y - ↑(o % 5))) = auxin o (code 5 5 A (x - ↑(Par o / 5)) (y - ↑(Par o % 5)))
  convert @auxin_code o A (x - (Par o / 5 : ℕ) + 2) (y - (Par o % 5 : ℕ) + 2) h using 3 <;> omega

theorem crate_prate : crate p = prate 5 12 p := by simp [crate_eq, prate_eq, bit_eq, P2_eq]

def FU (A : Conf) : ℝ := exp (-EE A / B%24)

theorem phiF_phi [Ok] : p < B%25 → PhiF p = phi p := phiF_of fun {g p} hg h => by
  --> ⊢ phi (view g p) = phi p
  have s (r) : ∑ o ∈ range 25, (node o (view g p) + tie o (view g p) r) = ∑ o ∈ range 25, (node o p + tie o p r) := sum_perm hg fun o c => by
    --> r o : ℕ;  c : o < 25
    --> ⊢ node (perm g o) (view g p) + tie (perm g o) (view g p) r = node o p + tie o p r
    have a := (show g - 1 + 1 = g by omega) ▸ a_par (g - 1) (by omega) o c
    --> a : Par (perm g o) = perm g (Par o) ∧ lnK (perm g o) = lnK o ∧ LnI (perm g o) = LnI o ∧ Par o < 25
    have t (p k) := (tog_eq p k).symm
    --> t : ∀ (p k : ℕ), (have w := P2 k; if p / w % 2 = 1 then p - w else p + w) = tog p k
    simp only [← bit_eq] at t
    --> t : ∀ (p k : ℕ), (if bit p k = 1 then p - P2 k else p + P2 k) = tog p k
    simp only [node_eq, charge_eq, tie_eq, ← auxin_eq, ← bit_eq, ↓t]
    simp only [a, at_view hg h c, at_view hg h a.2.2.2]
  have a := at_view (o := 12) hg h (by omega)
  --> a : mixo (perm g 12) (view g p) = mixo 12 p ∧ mixo (perm g 12) (tog (view g p) (perm g 12)) = mixo 12 (tog p 12) ∧ bit (view g p) (perm g 12) = bit p 12 ∧ xmax (perm g 12) = xmax 12 ∧ Aux (auxin (perm g 12) (view g p)) = Aux (auxin 12 p) ∧ Aux (auxin (perm g 12 + 25) (view g p)) = Aux (auxin (12 + 25) p) ∧ (perm g 12 = 12 ↔ 12 = 12)
  have b := a.2.2.1
  --> b : bit (view g p) (perm g 12) = bit p 12
  rw [a.2.2.2.2.2.2.2 rfl, bit_eq, bit_eq, show P2 12 = 4096 by simp [P2_eq]] at b
  --> b : view g p / 4096 % 2 = p / 4096 % 2
  simp only [phi_eq, rho_eq, slope_eq, s, b, mid_view hg h]

variable [Ok]

theorem auxin_lt (h : o < 25) (e : p < B%25) : auxin o p < auxB 25 := by
  grw [← (a_tree o h).1, auxin_lin e, Nat.mod_eq_of_lt h, auxI_eq, add_comm]
  --> ⊢ (auxB o + ∑ x ∈ range 5, ∑ y ∈ range 5, if 2 ≤ x + offset (o / 5) ∧ x + offset (o / 5) < 7 ∧ 2 ≤ y + offset (o % 5) ∧ y + offset (o % 5) < 7 then auxW o x y * bit p (5 * ((x + if o < 25 then 2 else offset (o / 5)) - 2) + ((y + if o < 25 then 2 else offset (o % 5)) - 2)) else 0) ≤ auxB o + ∑ x ∈ range 5, ∑ y ∈ range 5, auxW o x y
  gcongr; grw [ite_le_sup, bit_le]; /-> x : ℕ;  a✝¹ : x ∈ range 5;  y : ℕ;  a✝ : y ∈ range 5  ⊢ max (auxW o x y * 1) 0 ≤ auxW o x y -/ simp

theorem site_bound (hp : code 5 5 A (x - 2) (y - 2) = p) : B%40 * (rate A (x, y) * (1 - exp ((EE A - EE (flp A (x, y))) / B%24))) ≤
    B%16 * (PhiF p - PhiF 0 - Eps (pop p)) + ∑ o ∈ range 25, (node o (win A x y o) - node o p : ℝ) +
      ∑ o ∈ range 25, (tied o (win A x y (Par o)) - tied o p) := by
  have l : p < B%25 := hp ▸ code25
  have he (o) (h : o < 25) : bit (win A x y o) o = ind A (x, y) := by rw [win, bit_code h]; /-> ⊢ ind A (x - ↑(o / 5) + ↑(o / 5), y - ↑(o % 5) + ↑(o % 5)) = ind A (x, y) -/ simp
  have e1 := ind_le A (x, y)
  --> e1 : ind A (x, y) ≤ 1
  generalize ind A (x, y) = e at *
  --> e : ℕ;  he : ∀ o < 25, bit (win A x y o) o = e;  e1 : e ≤ 1
  have p12 : win A x y 12 = p := by simpa [win]
  have E := (phiF_phi l).trans (phi_eq p)
  --> E : PhiF p = have r := rho p; have price := ((if p / 4096 % 2 = 0 then 67108864 - r else r) + 255) / 256; have s := ∑ o ∈ range 25, (node o p + tie o p price); if 0 < slope p ∧ slope p < 100663296 ∧ r ≤ 67108864 ∧ s < 72057594037927936 then 1073741824 + (s + 65535) / 65536 + Eps (pop p) + crate p * 16777216 - (r + 1677721600) else 2147483648
  simp only [← price.eq_1] at E
  --> E : PhiF p = if 0 < slope p ∧ slope p < 100663296 ∧ rho p ≤ 67108864 ∧ ∑ x ∈ range 25, (node x p + tie x p (price p)) < 72057594037927936 then 1073741824 + (∑ x ∈ range 25, (node x p + tie x p (price p)) + 65535) / 65536 + Eps (pop p) + crate p * 16777216 - (rho p + 1677721600) else 2147483648
  split_ifs at E with ok
  swap; /-> ok : ¬(0 < slope p ∧ slope p < 100663296 ∧ rho p ≤ 67108864 ∧ ∑ x ∈ range 25, (node x p + tie x p (price p)) < 72057594037927936);  E : PhiF p = 2147483648 -/ exact absurd E (a_tabF.2 p l).1.ne
  --> ok : 0 < slope p ∧ slope p < 100663296 ∧ rho p ≤ 67108864 ∧ ∑ x ∈ range 25, (node x p + tie x p (price p)) < 72057594037927936
  --> E : PhiF p = …
  have N (o) (h : o < 25) := @node_spec (win A x y o) o e (by_contra fun c => (a_tabF.2 (win A x y o) code25).1.ne <| ((phiF_phi code25).trans (phi_eq _)).trans <|
    if_neg fun k => c <| by grw [← k.2.2.2, ← single_le_sum (by simp) (mem_range.2 h)]; exact le_self_add) (he o h) _ (congr_arg _ (auxin_par h))
  --> N : ∀ o < 25, ∃ v u, v ≤ xmax o ∧ ((1 - 2 * ↑e) * (↑v - ↑u) = dlt o (win A x y o) - if o = 12 then dlt o (win A x y o) else 0) ∧ (o = 12 → amount v e = 0) ∧ ↑(Aux (auxin o (win A x y (Par o))) % 1048576) * ↑(amount v e) + (↑(Aux (auxin o (win A x y (Par o))) / 1048576 % 1048576) + ↑(lnK o)) * ↑(amount v e) * ↑(amount v e) / 4096 - (1 - ↑e) * 262144 * lift e v u ≤ ↑(node o (win A x y o)) - 4398046511104
  choose! v u v1 v2 v3 v4 using N
  --> v u : ℕ → ℕ;  v1 : ∀ o < 25, v o ≤ xmax o
  --> v2 : ∀ o < 25, (1 - 2 * ↑e) * (↑(v o) - ↑(u o)) = dlt o (win A x y o) - if o = 12 then dlt o (win A x y o) else 0
  --> v3 : ∀ o < 25, o = 12 → amount (v o) e = 0
  --> v4 : ∀ o < 25, ↑(Aux (auxin o (win A x y (Par o))) % 1048576) * ↑(amount (v o) e) + (↑(Aux (auxin o (win A x y (Par o))) / 1048576 % 1048576) + ↑(lnK o)) * ↑(amount (v o) e) * ↑(amount (v o) e) / 4096 - (1 - ↑e) * 262144 * lift e (v o) (u o) ≤ ↑(node o (win A x y o)) - 4398046511104
  have G := growth (v := v) (u := u) e1 25 (by grw [← a_range.1]; /-> ⊢ ∑ o ∈ range 25, v o ≤ ∑ o ∈ range 25, xmax o -/ exact sum_le_sum (by simpa))
  --> G : 1 + (∑ o ∈ range 25, lift e (v o) (u o)) / 16777216 ≤ rexp ((∑ o ∈ range 25, (1 - 2 * ↑e) * (↑(v o) - ↑(u o))) / 16777216)
  rw [sum_congr rfl fun o h => v2 o (mem_range.1 h), sum_sub_distrib, sum_dlt, sum_ite_eq', if_pos (by simp), ← dlt_mid, hp] at G
  --> G : … ≤ rexp ((↑(EE A) - ↑(EE (flp A (x, y))) - (↑(TabE p) - ↑(TabE (tog p 12)))) / 16777216)
  have R : rho p / B%24 ≤ crate p * exp ((TabE p - TabE (tog p 12)) / B%24) := by
    have := abs_le.1 (ex_spec ok.2.1)
    --> this : -300 ≤ ↑(ex (slope p)) - 70368744177664 * rexp (↑(slope p) / 16777216 - 3) ∧ ↑(ex (slope p)) - 70368744177664 * rexp (↑(slope p) / 16777216 - 3) ≤ 300
    have z : slope p + TabE (tog p 12) = 50331648 + TabE p := by have := slope_eq p; /-> this : slope p = 50331648 + TabE p - TabE (tog p 12) -/ omega
    rify at z
    --> z : ↑(slope p) + ↑(TabE (tog p 12)) = 50331648 + ↑(TabE p)
    grw [rho_eq, Nat.cast_div_le, Nat.cast_mul, show (TabE p - TabE (tog p 12) : ℝ) / B%24 = slope p / B%24 - 3 by linarith,
      show ((ex (slope p) - 300 : ℕ) : ℝ) ≤ B%46 * exp (slope p / B%24 - 3) by
        obtain c | c := le_total (ex (slope p)) 300 <;> simp [c, exp_nonneg]; /-> c : 300 ≤ ex (slope p)  ⊢ ↑(ex (slope p)) ≤ 70368744177664 * rexp (↑(slope p) / 16777216 - 3) + 300 -/ linarith]
    --> ⊢ ↑(crate p) * (70368744177664 * rexp (↑(slope p) / 16777216 - 3)) / ↑4194304 / 16777216 ≤ ↑(crate p) * rexp (↑(slope p) / 16777216 - 3)
    push_cast; /-> ⊢ … / 4194304 / 16777216 ≤ … -/ linarith
  let b (o) := diff o (win A x y (Par o)) (price (win A x y (Par o)))
  let I (o) := (B%24 + (lnK o - 1)) / lnK o
  have S : ∑ o ∈ range 25, b o * b o * LnI o = ∑ o ∈ range 25, b (Par o) * b (Par o) * I o := by
    simp only [LnI_eq, mul_sum]; rw [sum_comm]
    --> ⊢ (∑ y ∈ range 25, ∑ x ∈ range 25, b x * b x * if Par y = x then (16777216 + (lnK y - 1)) / lnK y else 0) = …
    exact sum_congr rfl fun o h => by simp [(par_spec o (mem_range.1 h)).1, I]
  have H (o) (h : o ∈ range 25) : B%42 + (b o * b o * LnI o : ℕ) / B%14 ≤
      rho p / 256 * lift e (v o) (u o) + node o (win A x y o) + tied o (win A x y (Par o)) + (b (Par o) * b (Par o) * I o : ℕ) / B%14 := by
    rw [mem_range] at h
    --> h : o < 25
    have t := @tie_spec (win A x y (Par o)) o (price (win A x y (Par o)))
    --> t : ↑(diff o (win A x y (Par o)) (price (win A x y (Par o)))) * ↑(diff o (win A x y (Par o)) (price (win A x y (Par o)))) * (↑(Aux (auxin o (win A x y (Par o))) / 1099511627776) + ↑(LnI o)) / 16384 ≤ ↑(tie o (win A x y (Par o)) (price (win A x y (Par o))))
    have a1 := amgm (a_aux _ (auxin_lt (p := win A x y (Par o)) h code25)) (b o) (amount (v o) e)
    --> a1 : ↑(b o) * ↑(amount (v o) e) ≤ ↑(Aux (auxin o (win A x y (Par o))) / 1048576 % 1048576) * ↑(amount (v o) e) * ↑(amount (v o) e) / 4096 + ↑(b o) * ↑(b o) * ↑(Aux (auxin o (win A x y (Par o))) / 1099511627776) / 16384
    have b0 : b 12 = 0 := by simp [b, diff, Par_eq, offset_eq]
    have a2 : (b (Par o) * amount (v o) e : ℝ) ≤ lnK o * amount (v o) e * amount (v o) e / 4096 + b (Par o) * b (Par o) * I o / B%14 := by
      obtain c | c := (a_tree o h).2
      --> c : Par o = 12
      · simp [c, b0]; /-> ⊢ 0 ≤ ↑(lnK o) * ↑(amount (v o) e) * ↑(amount (v o) e) / 4096 -/ positivity
      --> c : 0 < lnK o
      · exact amgm (mod_cast (div_le_iff₀' (by positivity)).1 (le_cdiv B%24 (lnK o - 1) (lnK o) (by omega))) _ _
    have a3 : price p * amount (v o) e ≤ (Aux (auxin o (win A x y (Par o))) % B%20 + b o + b (Par o)) * amount (v o) e := by
      by_cases c : o = 12
      --> c : o = 12
      · simp [v3 o h c]
      --> c : ¬o = 12
      obtain ⟨h1, h2, -⟩ := par_spec o h
      --> h1 : Par o < 25;  h2 : Par (Par o) = 12
      gcongr
      --> ⊢ price p ≤ Aux (auxin o (win A x y (Par o))) % 1048576 + b o + b (Par o)
      simp only [b, diff, c, h2, auxin_par h1, p12, if_true, if_false]
      --> ⊢ price p ≤ … + ((if Par o = 12 then price (win A x y (Par o)) else Aux (auxin (Par o) p) % 1048576) - Aux (auxin o (win A x y (Par o))) % 1048576) + (price p - if Par o = 12 then price p else Aux (auxin (Par o) p) % 1048576)
      clear * - p12
      split_ifs with c
      --> c : Par o = 12  ⊢ price p ≤ … + (price (win A x y (Par o)) - …) + (price p - price p)
      · rw [c, p12]; /-> ⊢ price p ≤ Aux (auxin o p) % 1048576 + (price p - Aux (auxin o p) % 1048576) + (price p - price p) -/ omega
      --> c : ¬Par o = 12
      --> ⊢ price p ≤ … + (Aux (auxin (Par o) p) % 1048576 - …) + (price p - Aux (auxin (Par o) p) % 1048576)
      · omega
    have a4 : ((1 - e) * B%18 - rho p / 256) * lift e (v o) (u o) ≤ price p * amount (v o) e := by
      have := he 12 (by simp)
      --> this : bit (win A x y 12) 12 = e
      simp [p12, bit_eq, P2_eq] at this
      --> this : p / 4096 % 2 = e
      grw [price, ← le_cdiv _ 255 256 rfl, this, lift]
      --> ⊢ … * ((1 - 2 * ↑e) * ↑(amount (v o) e) - (1 - ↑e) * ↑(min (v o) 1 + 2 * u o)) ≤ ↑(if e = 0 then 67108864 - rho p else rho p) / ↑256 * ↑(amount (v o) e)
      have k := ok.2.2.1
      --> k : rho p ≤ 67108864
      clear * - k e1
      generalize min _ 1 + _ = m
      --> m : ℕ  ⊢ … * ((1 - 2 * ↑e) * ↑(amount (v o) e) - (1 - ↑e) * ↑m) ≤ …
      interval_cases e <;> push_cast [k, if_true, if_false] <;> rify at k
      --> e1 : 0 ≤ 1;  k : ↑(rho p) ≤ 67108864
      --> ⊢ ((1 - 0) * 262144 - ↑(rho p) / 256) * ((1 - 2 * 0) * ↑(amount (v o) 0) - (1 - 0) * ↑m) ≤ (67108864 - ↑(rho p)) / 256 * ↑(amount (v o) 0)
      · linear_combination m / 256 * k
      --> e1 : 1 ≤ 1;  k : ↑(rho p) ≤ 67108864
      --> ⊢ ((1 - 1) * 262144 - ↑(rho p) / 256) * ((1 - 2 * 1) * ↑(amount (v o) 1) - (1 - 1) * ↑m) ≤ ↑(rho p) / 256 * ↑(amount (v o) 1)
      · linarith
    unfold tied
    --> ⊢ … ≤ … + ↑(tie o (win A x y (Par o)) (price (win A x y (Par o)))) + …
    replace v4 := v4 o h
    --> v4 : ↑(Aux (auxin o (win A x y (Par o))) % 1048576) * ↑(amount (v o) e) + (↑(Aux (auxin o (win A x y (Par o))) / 1048576 % 1048576) + ↑(lnK o)) * ↑(amount (v o) e) * ↑(amount (v o) e) / 4096 - (1 - ↑e) * 262144 * lift e (v o) (u o) ≤ ↑(node o (win A x y o)) - 4398046511104
    generalize Aux (auxin o _) % B%20 = w at a3 v4
    --> w : ℕ;  a3 : price p * amount (v o) e ≤ (w + b o + b (Par o)) * amount (v o) e
    --> v4 : ↑w * ↑(amount (v o) e) + … - … ≤ …
    rify at a3
    --> a3 : ↑(price p) * ↑(amount (v o) e) ≤ (↑w + ↑(b o) + ↑(b (Par o))) * ↑(amount (v o) e)
    push_cast
    --> ⊢ 4398046511104 + ↑(b o) * ↑(b o) * ↑(LnI o) / 16384 ≤ … + ↑(b (Par o)) * ↑(b (Par o)) * ↑(I o) / 16384
    linear_combination t + a1 + a2 + a3 + a4 + v4
  replace H := sum_le_sum H
  --> H : ∑ i ∈ range 25, (4398046511104 + ↑(b i * b i * LnI i) / 16384) ≤ ∑ i ∈ range 25, (↑(rho p) / 256 * lift e (v i) (u i) + ↑(node i (win A x y i)) + tied i (win A x y (Par i)) + ↑(b (Par i) * b (Par i) * I i) / 16384)
  simp only [sum_add_distrib, ← sum_div, ← mul_sum, sum_const, card_range, nsmul_eq_mul] at H
  --> H : ↑25 * 4398046511104 + (∑ i ∈ range 25, ↑(b i * b i * LnI i)) / 16384 ≤ ↑(rho p) / 256 * ∑ i ∈ range 25, lift e (v i) (u i) + ∑ x_1 ∈ range 25, ↑(node x_1 (win A x y x_1)) + ∑ x_1 ∈ range 25, tied x_1 (win A x y (Par x_1)) + (∑ i ∈ range 25, ↑(b (Par i) * b (Par i) * I i)) / 16384
  rw [← Nat.cast_sum, S, Nat.cast_sum] at H
  --> H : ↑25 * 4398046511104 + (∑ x ∈ range 25, ↑(b (Par x) * b (Par x) * I x)) / 16384 ≤ …
  have X := (mul_le_mul_of_nonneg_left G (by positivity)).trans (mul_le_mul_of_nonneg_right R (exp_nonneg _))
  --> X : ↑(rho p) / 16777216 * (1 + (∑ o ∈ range 25, lift e (v o) (u o)) / 16777216) ≤ ↑(crate p) * rexp ((↑(TabE p) - ↑(TabE (tog p 12))) / 16777216) * rexp ((↑(EE A) - ↑(EE (flp A (x, y))) - (↑(TabE p) - ↑(TabE (tog p 12)))) / 16777216)
  rw [mul_assoc, ← exp_add, ← add_div, add_sub_cancel] at X
  --> X : … ≤ ↑(crate p) * rexp ((↑(EE A) - ↑(EE (flp A (x, y)))) / 16777216)
  grw [E, ← le_tsub, Nat.cast_add, Nat.cast_add, Nat.cast_add, ← le_cdiv _ 65535 B%16 rfl, ← prate_mid, hp, ← crate_prate, a_tabF.1]
  --> ⊢ 1099511627776 * (↑(crate p) * …) ≤ 65536 * (↑1073741824 + ↑(∑ x ∈ range 25, (node x p + tie x p (price p))) / ↑65536 + ↑(Eps (pop p)) + ↑(crate p * 16777216) - ↑(rho p + 1677721600) - ↑1073741824 - ↑(Eps (pop p))) + … + …
  push_cast [sum_sub_distrib, sum_add_distrib, tied] at H ⊢
  --> H : 25 * 4398046511104 + (∑ x ∈ range 25, ↑(b (Par x)) * ↑(b (Par x)) * ↑(I x)) / 16384 ≤ … + ∑ x_1 ∈ range 25, ↑(tie x_1 (win A x y (Par x_1)) (price (win A x y (Par x_1)))) + (∑ x ∈ range 25, ↑(b (Par x)) * ↑(b (Par x)) * ↑(I x)) / 16384
  --> ⊢ … ≤ 65536 * (1073741824 + (∑ x ∈ range 25, ↑(node x p) + ∑ x ∈ range 25, ↑(tie x p (price p))) / 65536 + ↑(Eps (pop p)) + ↑(crate p) * 16777216 - (↑(rho p) + 1677721600) - 1073741824 - ↑(Eps (pop p))) + (∑ x_1 ∈ range 25, ↑(node x_1 (win A x y x_1)) - ∑ x ∈ range 25, ↑(node x p)) + (∑ x_1 ∈ range 25, ↑(tie x_1 (win A x y (Par x_1)) (price (win A x y (Par x_1)))) - ∑ x ∈ range 25, ↑(tie x p (price p)))
  linear_combination H + B%40 * X

theorem sub_solution (A : Conf) : FU A * (deg A + #A / B%24) ≤ flux A fun z => FU (flp A z) := by
  have e := sum2_ws 5 A (fun p => Eps (pop p)) (by simp [pop_eq, PcT_eq, a_range])
  --> e : Sum2 (fun x y => ↑(Eps (pop (code 5 5 A x y)))) (ws 5 (fun p => ↑(Eps (pop p))) A)
  have a := ((sum2_flux A fun z => 1 - exp ((EE A - EE (flp A z)) / B%24)).mul B%40).le
    ((((((sum2_tot PhiF A).sub e).back 2 2).mul B%16).add (sum2_win A (node · ·) id)).add (sum2_win A tied Par)) fun _ _ => site_bound rfl
  --> a : (1099511627776 * flux A fun z => 1 - rexp ((↑(EE A) - ↑(EE (flp A z))) / 16777216)) ≤ 65536 * (↑(FF A) - ws 5 (fun p => ↑(Eps (pop p))) A) + 0 + 0
  have b := ((sum2_mixed PhiF A).add (sum2_ind A)).le e fun x y => by
    --> x y : ℤ  ⊢ ↑(mixed PhiF A 2 2 x y) + ↑(ind A (x, y)) ≤ ↑(Eps (pop (code 5 5 A x y)))
    have := a_sub (code 5 5 A x y) code25
    --> this : mixF 2 2 (code 5 5 A x y) + code 5 5 A x y % 2 ≤ 1099511627776 + Eps (pop (code 5 5 A x y))
    have := @mixF_code A x y 2 2 _
    --> this : ↑(mixF 2 2 (code 5 5 A x y)) = 1099511627776 + mixed PhiF A 2 2 x y
    have := @bit_code A x y 5 5 0
    --> this : 0 < 5 * 5 → bit (code 5 5 A x y) 0 = ind A (x + ↑(0 / 5), y + ↑(0 % 5))
    simp [bit_eq, P2_eq] at this
    --> this : code 5 5 A x y % 2 = ind A (x, y)
    norm_cast; /-> ⊢ mixed PhiF A 2 2 x y + ↑(ind A (x, y)) ≤ ↑(Eps (pop (code 5 5 A x y))) -/ omega
  --> b : ↑(FF A) + ↑(#A) ≤ ws 5 (fun p => ↑(Eps (pop p))) A
  rw [flux_sub, flux_const] at a
  --> a : 1099511627776 * (1 * deg A - flux A fun z => …) ≤ …
  grw [show deg A + #A / B%24 ≤ flux A fun z => exp ((EE A - EE (flp A z)) / B%24) by linarith, ← flux_mul]
  --> ⊢ (flux A fun x => FU A * rexp ((↑(EE A) - ↑(EE (flp A x))) / 16777216)) ≤ flux A fun z => FU (flp A z)
  · exact flux_mono fun z _ => by rw [FU, FU, ← exp_add, exp_le_exp]; /-> z : Site;  x✝ : 0 < rate A z  ⊢ -↑(EE A) / 16777216 + (↑(EE A) - ↑(EE (flp A z))) / 16777216 ≤ -↑(EE (flp A z)) / 16777216 -/ linarith
  --> ⊢ 0 ≤ FU A
  · apply exp_nonneg

theorem sub_le_ext (A : Conf) : FU A ≤ ext A := by
  suffices ∀ (k : ℕ) A, FU A - ext A ≤ (1 / (1 + 1 / B%27)) ^ k from
    sub_nonpos.1 (ge_of_tendsto' (tendsto_pow_atTop_nhds_zero_of_lt_one (by norm_num) (by norm_num)) (this · A))
  intro k
  --> k : ℕ  ⊢ ∀ (A : Conf), FU A - ext A ≤ (1 / (1 + 1 / 134217728)) ^ k
  induction k with intro A
  --> ⊢ FU A - ext A ≤ (1 / (1 + 1 / 134217728)) ^ 0
  | zero => grw [FU, ← log_nonneg, ← ext_nonneg]; /-> ⊢ rexp (-↑0 / 16777216) - 0 ≤ (1 / (1 + 1 / 134217728)) ^ 0 -/ simp
  | succ k ih =>
    --> ih : ∀ (A : Conf), FU A - ext A ≤ (1 / (1 + 1 / 134217728)) ^ k
    --> ⊢ FU A - ext A ≤ (1 / (1 + 1 / 134217728)) ^ (k + 1)
    obtain rfl | h := A.eq_empty_or_nonempty
    --> ⊢ FU ∅ - ext ∅ ≤ (1 / (1 + 1 / 134217728)) ^ (k + 1)
    · simp only [FU, tot_empty, ext_empty]; /-> ⊢ rexp (-↑0 / 16777216) - 1 ≤ (1 / (1 + 1 / 134217728)) ^ (k + 1) -/ norm_num
    --> h : Finset.Nonempty A
    have a := flux_mono (A := A) fun z _ => ih (flp A z)
    --> a : (flux A fun z => FU (flp A z) - ext (flp A z)) ≤ flux A fun z => (1 / (1 + 1 / 134217728)) ^ k
    obtain ⟨b, c⟩ := deg_bounds A
    --> b : ↑(#A) ≤ deg A;  c : deg A ≤ 5 * ↑(#A)
    have d : 0 < deg A := b.trans_lt' (by positivity)
    have f : 0 < FU A := exp_pos _
    rw [flux_sub, flux_const] at a
    --> a : ((flux A fun z => FU (flp A z)) - flux A fun z => ext (flp A z)) ≤ (1 / (1 + 1 / 134217728)) ^ k * deg A
    refine le_of_mul_le_mul_left ?_ d
    --> ⊢ deg A * (FU A - ext A) ≤ deg A * (1 / (1 + 1 / 134217728)) ^ (k + 1)
    linear_combination (a + sub_solution A + gen_ext A - gen_flux (A := A) ext + FU A / B%27 * (c + 3 * (#A).cast_nonneg (α := ℝ)) +
      deg A / B%27 * ext_nonneg A) / (1 + 1 / B%27)

end CP
end
end

section -- A.Start


open Finset Problem
noncomputable section
set_option maxHeartbeats 200000
seal Nat.add Nat.sub Nat.mul
namespace CP
/-! A walker's expected value is at most the gap between `ext` and the subsolution. -/
open Chance Real

@[irreducible] def gap (A : Conf) : ℝ := B%46 * (ext A - FU A)
def Good (A : Conf) (t : ℕ) (f : Draw → ℝ) : Prop := Nn (upto t) f (dgr A * gap A)

variable [Ok] {A B : Conf} {x y : ℤ} {lo hi top q t s e : ℕ}

theorem gap_nonneg (A) : 0 ≤ gap A := by rw [gap]; /-> ⊢ 0 ≤ 70368744177664 * (ext A - FU A) -/ linarith [sub_le_ext A]
theorem ff_flat (n : #A ≤ 112) (h : q ≤ Hi #A) : sg * ff A q = -FU A := by
  have := a_flat #A (by omega)
  --> this : Yo #A = 16777216 ∧ Hi #A = 0
  simp [sg_eq, sd_eq, ff, FU, this, show q = 0 by omega]; /-> ⊢ 1 - (↑(EE A) + 16777216) / 16777216 = -↑(EE A) / 16777216 -/ ring

theorem good_zero : Good A t fun _ => 0 := .const le_rfl (mul_nonneg (by simp) (gap_nonneg A))

theorem Good.move {f} (h : t ≠ 0 → Good A (t - 1) f) (r : ℕ) : Nn (below t) (fun d => if t % 16384 = 0 then 0 else f d * r / dgr A) (r * gap A) := by
  have := gap_nonneg A
  --> this : 0 ≤ gap A
  split_ifs with c
  --> c : t % 16384 = 0  ⊢ Nn (below t) (fun d => 0) (↑r * gap A)
  · exact .const le_rfl (by positivity)
  --> c : ¬t % 16384 = 0  ⊢ Nn (below t) (fun d => f d * ↑r / ↑(dgr A)) (↑r * gap A)
  · exact ((Nn.smul (h (by omega)) r).smul (dgr A)⁻¹).mono (upto_sub c) (by linear_combination r * gap A * div_self_le_one (dgr A : ℝ))

theorem stop_spec {g : Site → ℕ} (n : #A < 112) (v : Is PhiE e A) (h : Term s (level e #A 0) (flux A fun z => sg * ff (flp A z) (g z)))
    (l : ∀ z, g z ≤ Hi #(flp A z)) : 0 ≤ stop s (dgr A) (level e #A 0) ∧ stop s (dgr A) (level e #A 0) ≤ dgr A * gap A - flux A fun z => gap (flp A z) := by
  have a := ff_flat n.le (Nat.zero_le _)
  --> a : sg * ff A 0 = -FU A
  have f : 0 < FU A := exp_pos _
  have S := sub_solution A
  --> S : FU A * (deg A + ↑(#A) / 16777216) ≤ flux A fun z => FU (flp A z)
  grw [← (#A).zero_le, Nat.cast_zero] at S
  --> S : FU A * (deg A + 0 / 16777216) ≤ flux A fun z => FU (flp A z)
  simp [sg_eq, sd_eq] at a
  --> a : ff A 0 = FU A
  simp only [Term, stop_eq, (level_spec v n.le (Nat.zero_le _)).2, a, ff_flat (flp_le n) (l _), gap, neg_eq_zero_sub, flux_mul, flux_sub, flux_const, flux_ext, dgr_eq] at h ⊢
  --> h : s < 36028797018963968 → (0 * deg A - flux A fun x => FU (flp A x)) ≤ sg * FU A / 70368744177664 * ↑s
  --> ⊢ (0 ≤ if s < 36028797018963968 then ↑(s - dgr A * 70368744177664) * FU A else 0) ∧ (if s < 36028797018963968 then ↑(s - dgr A * 70368744177664) * FU A else 0) ≤ deg A * (70368744177664 * (ext A - FU A)) - 70368744177664 * (ext A * deg A - flux A fun x => FU (flp A x))
  use by positivity
  --> ⊢ (if s < 36028797018963968 then ↑(s - dgr A * 70368744177664) * FU A else 0) ≤ deg A * (70368744177664 * (ext A - FU A)) - 70368744177664 * (ext A * deg A - flux A fun x => FU (flp A x))
  split_ifs with c
  swap; /-> c : ¬s < 36028797018963968  ⊢ 0 ≤ deg A * (70368744177664 * (ext A - FU A)) - 70368744177664 * (ext A * deg A - flux A fun x => FU (flp A x)) -/ linarith
  --> c : s < 36028797018963968
  --> ⊢ ↑(s - dgr A * 70368744177664) * FU A ≤ deg A * (70368744177664 * (ext A - FU A)) - 70368744177664 * (ext A * deg A - flux A fun x => FU (flp A x))
  obtain k | k := le_total s (dgr A * B%46)
  --> k : s ≤ dgr A * 70368744177664
  · rw [Nat.sub_eq_zero_of_le k, Nat.cast_zero]; /-> ⊢ 0 * FU A ≤ … -/ linarith
  --> k : dgr A * 70368744177664 ≤ s
  · push_cast [k, dgr_eq, sg_eq, sd_eq] at h ⊢; /-> h : s < 36028797018963968 → (0 * deg A - flux A fun x => FU (flp A x)) ≤ (2 * 0 - 1) * FU A / 70368744177664 * ↑s  ⊢ (↑s - deg A * 70368744177664) * FU A ≤ … -/ linarith [h c]

theorem Fair.good {N σ φ l} (h : Fair N σ φ) (n : 0 < N) {G : ℕ → Draw → ℝ} (V : ℕ → Prop) [DecidablePred V]
    (hl : 0 ≤ l ∧ l ≤ dgr A * gap A - flux A fun z => gap (flp A z))
    (e : ∀ s < 1024, V s → Nn (below t) (G s) (rate A (site x y s) * gap (flp A (site x y s)))) :
    Good A t fun d => let r := randint d t N; let s := σ r % 1024; (if s = 1023 then l else if V s then G s d else 0) * N * φ r := by
  have p (z) := mul_nonneg (rate A z).cast_nonneg (gap_nonneg (flp A z))
  --> p : ∀ (z : Site), 0 ≤ ↑(rate A z) * gap (flp A z)
  refine (h.step (G := fun s d => if V s then G s d else 0) n hl fun s h => by split_ifs with c; exacts [e s h c, .const le_rfl (p _)]).mono subset_rfl ?_
  --> ⊢ (↑(dgr A) * gap A - flux A fun z => gap (flp A z)) + ∑ s ∈ range 1024, ↑(rate A (site x y s)) * gap (flp A (site x y s)) ≤ ↑(dgr A) * gap A
  have := sum_le_hasSum ((range 1024).image (site x y)) (fun z _ => p z) (hasSum_flux A _)
  --> this : ∑ i ∈ image (site x y) (range 1024), ↑(rate A i) * gap (flp A i) ≤ flux A fun z => gap (flp A z)
  rw [sum_image (Function.LeftInverse.injective fun _ => idx_site).injOn] at this
  --> this : ∑ x_1 ∈ range 1024, ↑(rate A (site x y x_1)) * gap (flp A (site x y x_1)) ≤ flux A fun z => gap (flp A z)
  linarith

theorem Wide.good {a} (h : Wide A s a) : Good A t fun d => C% (slow d t #A (dgr A) s) a := by
  induction t using Nat.strong_induction_on generalizing A s a with | _ t ih
  --> ih : ∀ m < t, ∀ {A : Conf} {s : ℕ} {a : ℕ → ℕ}, Wide A s a → Good A m fun d => slow d m (#A) (dgr A) s (a 0) (a 1) (a 2) (a 3) (a 4) (a 5) (a 6) (a 7) (a 8) (a 9) (a 10) (a 11) (a 12) (a 13) (a 14) (a 15) (a 16) (a 17) (a 18) (a 19) (a 20) (a 21) (a 22) (a 23) (a 24) (a 25) (a 26) (a 27) (a 28) (a 29) (a 30) (a 31)
  generalize hb : C% (sbox s) a = b
  --> b : ℕ
  --> hb : sbox s (a 0) (a 1) (a 2) (a 3) (a 4) (a 5) (a 6) (a 7) (a 8) (a 9) (a 10) (a 11) (a 12) (a 13) (a 14) (a 15) (a 16) (a 17) (a 18) (a 19) (a 20) (a 21) (a 22) (a 23) (a 24) (a 25) (a 26) (a 27) (a 28) (a 29) (a 30) (a 31) = b
  simp only [fun d => slow_eq d t, hb]
  by_cases c : 112 ≤ #A ∨ C% (boxok b s) a ≠ 0
  --> c : 112 ≤ #A ∨ boxok b s (a 0) (a 1) (a 2) (a 3) (a 4) (a 5) (a 6) (a 7) (a 8) (a 9) (a 10) (a 11) (a 12) (a 13) (a 14) (a 15) (a 16) (a 17) (a 18) (a 19) (a 20) (a 21) (a 22) (a 23) (a 24) (a 25) (a 26) (a 27) (a 28) (a 29) (a 30) (a 31) ≠ 0
  --> ⊢ (long)
  · simp only [if_pos c, good_zero]
  --> c : ¬(112 ≤ #A ∨ boxok b s (a 0) (a 1) (a 2) (a 3) (a 4) (a 5) (a 6) (a 7) (a 8) (a 9) (a 10) (a 11) (a 12) (a 13) (a 14) (a 15) (a 16) (a 17) (a 18) (a 19) (a 20) (a 21) (a 22) (a 23) (a 24) (a 25) (a 26) (a 27) (a 28) (a 29) (a 30) (a 31) ≠ 0)
  --> ⊢ (long)
  simp only [if_neg c]
  push Not at c
  --> c : #A < 112 ∧ … = 0  ⊢ (long)
  obtain ⟨n, c⟩ := c
  --> n : #A < 112
  --> c : boxok b s (a 0) (a 1) (a 2) (a 3) (a 4) (a 5) (a 6) (a 7) (a 8) (a 9) (a 10) (a 11) (a 12) (a 13) (a 14) (a 15) (a 16) (a 17) (a 18) (a 19) (a 20) (a 21) (a 22) (a 23) (a 24) (a 25) (a 26) (a 27) (a 28) (a 29) (a 30) (a 31) = 0
  --> ⊢ (long)
  obtain ⟨w1, w2, -⟩ := h.box c
  --> w1 : b / 1024 % 32 ≤ 29;  w2 : b / 32768 % 32 ≤ 29  ⊢ (long)
  obtain ⟨x, y, B, C⟩ := h.cols c
  --> x y : ℤ;  B : Box A (x + 2) (x + 2 + ↑(b / 1024 % 32)) (y + 2) (y + 2 + ↑(b / 32768 % 32))
  --> C : Cols A x y fun j => if 2 ≤ j ∧ j < b / 1024 % 32 + 2 then 4 * ncol (b % 32 + (j - 2)) s (a 0) (a 1) (a 2) (a 3) (a 4) (a 5) (a 6) (a 7) (a 8) (a 9) (a 10) (a 11) (a 12) (a 13) (a 14) (a 15) (a 16) (a 17) (a 18) (a 19) (a 20) (a 21) (a 22) (a 23) (a 24) (a 25) (a 26) (a 27) (a 28) (a 29) (a 30) (a 31) / P2 (b / 32 % 32) else 0
  --> ⊢ (long)
  obtain ⟨u, hu, C⟩ : ∃ u, u = _ ∧ Cols A x y u := ⟨_, rfl, C⟩
  --> u : ℕ → ℕ
  --> hu : u = fun j => if 2 ≤ j ∧ j < b / 1024 % 32 + 2 then 4 * ncol (b % 32 + (j - 2)) s (a 0) (a 1) (a 2) (a 3) (a 4) (a 5) (a 6) (a 7) (a 8) (a 9) (a 10) (a 11) (a 12) (a 13) (a 14) (a 15) (a 16) (a 17) (a 18) (a 19) (a 20) (a 21) (a 22) (a 23) (a 24) (a 25) (a 26) (a 27) (a 28) (a 29) (a 30) (a 31) / P2 (b / 32 % 32) else 0
  --> C : Cols A x y u  ⊢ (long)
  have F := Scans.fair (N := B%31) (w := fun _ => 0) (m := id) ⟨0, fun _ => ⟨0, by clear * -; grind⟩⟩ (by simp) (fun _ => 1) (by simp) (C% (sdraw_eq #A (dgr A) b) u)
  replace F : Fair B%31 (C% (sdraw #A (dgr A) b) u B%31) fun r => 1 / (C% (sdraw #A (dgr A) b) u B%31 r / 1024 : ℕ) := by
    refine ⟨fun _ => by positivity, fun s => le_trans ?_ (F.2 s)⟩
    --> h : Wide A s✝ a
    --> hb : sbox s✝ (a 0) (a 1) (a 2) (a 3) (a 4) (a 5) (a 6) (a 7) (a 8) (a 9) (a 10) (a 11) (a 12) (a 13) (a 14) (a 15) (a 16) (a 17) (a 18) (a 19) (a 20) (a 21) (a 22) (a 23) (a 24) (a 25) (a 26) (a 27) (a 28) (a 29) (a 30) (a 31) = b
    --> c : boxok b s✝ (a 0) (a 1) (a 2) (a 3) (a 4) (a 5) (a 6) (a 7) (a 8) (a 9) (a 10) (a 11) (a 12) (a 13) (a 14) (a 15) (a 16) (a 17) (a 18) (a 19) (a 20) (a 21) (a 22) (a 23) (a 24) (a 25) (a 26) (a 27) (a 28) (a 29) (a 30) (a 31) = 0
    --> C✝ : Cols A x y fun j => if 2 ≤ j ∧ j < b / 1024 % 32 + 2 then 4 * ncol (b % 32 + (j - 2)) s✝ (a 0) (a 1) (a 2) (a 3) (a 4) (a 5) (a 6) (a 7) (a 8) (a 9) (a 10) (a 11) (a 12) (a 13) (a 14) (a 15) (a 16) (a 17) (a 18) (a 19) (a 20) (a 21) (a 22) (a 23) (a 24) (a 25) (a 26) (a 27) (a 28) (a 29) (a 30) (a 31) / P2 (b / 32 % 32) else 0
    --> hu : u = fun j => if 2 ≤ j ∧ j < b / 1024 % 32 + 2 then 4 * ncol (b % 32 + (j - 2)) s✝ (a 0) (a 1) (a 2) (a 3) (a 4) (a 5) (a 6) (a 7) (a 8) (a 9) (a 10) (a 11) (a 12) (a 13) (a 14) (a 15) (a 16) (a 17) (a 18) (a 19) (a 20) (a 21) (a 22) (a 23) (a 24) (a 25) (a 26) (a 27) (a 28) (a 29) (a 30) (a 31) / P2 (b / 32 % 32) else 0
    --> ⊢ (long)
    rw [sum_filter, sum_filter]
    exact sum_le_sum fun r h => by simp [show ¬B%63 ≤ r by rw [mem_range] at h; /-> r : ℕ;  h : r < 2147483648 -/ omega]
  have := F.good (t := t) (x := x) (y := y) (by simp) (fun z => 32 ≤ z ∧ 0 < z % 32)
    (G := fun z d => let k := C% (skind (z / 32 - 1) (z % 32 - 1)) u
      if t % 16384 = 0 then 0 else C% (slow d (t - 1) (#A + 1 - 2 * Dies k) (dgr A + Dd k - 5) z) u * Cc k / (dgr A + Dd k - 5 : ℕ))
    (stop_spec (e := C% (svalE b s) a) n (by rw [svalE_eq]; exact h.val c n.le winE mixE_code) (C.term n w1 w2 B) fun _ => inf_le_right) fun z _ _ => by
      --> z : ℕ;  x✝¹ : z < 1024;  x✝ : 32 ≤ z ∧ 0 < z % 32  ⊢ (long)
      simp only [skind_eq, C.column, P2_eq, C.spat (j := z % 32 - 1) (by omega), show 32 * (z / 32 - 1 + 1) + (z % 32 - 1 + 1) = z by omega,
        dies_cls, card_flp, dgr_flp, cc_cls]
      exact Good.move (fun _ => ih _ (by omega) (C.flip (by omega))) _
  subst hu
  --> C : Cols A x y fun j => if 2 ≤ j ∧ j < b / 1024 % 32 + 2 then 4 * ncol (b % 32 + (j - 2)) s (a 0) (a 1) (a 2) (a 3) (a 4) (a 5) (a 6) (a 7) (a 8) (a 9) (a 10) (a 11) (a 12) (a 13) (a 14) (a 15) (a 16) (a 17) (a 18) (a 19) (a 20) (a 21) (a 22) (a 23) (a 24) (a 25) (a 26) (a 27) (a 28) (a 29) (a 30) (a 31) / P2 (b / 32 % 32) else 0
  --> ⊢ (long)
  simp -zeta only [Nat.cast_ofNat] at this
  exact this

theorem Board.step (b : Board A lo hi top) (ih : ∀ t' < t, ∀ {A l h u}, Board A l h u → ∀ v z, Good A t' (walk · t' 0 v z #A (dgr A) l h u))
    (a v z) (ha : a ≠ 0 → a - 1 < states ∧ st% (a - 1) = A ∧ lo = shape (a - 1)) :
    Nn (upto t) (walk · t a v z #A (dgr A) lo hi top) (if a = 0 then dgr A * gap A else outs' (a - 1) fun A _ => gap A) := by
  simp only [fun d => walk_eq d t]
  by_cases n : 112 ≤ #A <;> simp only [n, if_true, if_false]
  --> n : 112 ≤ #A
  --> ⊢ Nn (upto t) (fun x => 0) (if a = 0 then ↑(dgr A) * gap A else outs' (a - 1) fun A x => gap A)
  · rw [if_pos (by_contra fun c => by have := (ha c).2.1 ▸ (state_ok (ha c).1).2.1; omega)]; /-> ⊢ Nn (upto t) (fun x => 0) (↑(dgr A) * gap A) -/ exact good_zero
  --> n : ¬112 ≤ #A  ⊢ (long)
  rw [not_le] at n
  --> n : #A < 112  ⊢ (long)
  let k (s) := if s / 32 < 17 ∧ s % 32 < 10 then kind (CP.triple lo hi (s / 32)) (s % 32) else 0
  have hk (s) (h : s / 32 < 17 ∧ s % 32 < 10) : k s = cls A (site (-1) (-1) s) := by
    simpa only [k, if_pos h, kind_eq, P2_eq, CP.kk, Nat.div_add_mod] using b.kk h.1 h.2
  let w (s) := Rate (12 * (22 * #A % B%17) + k s)
  let v1 (s) := if k s = 0 then 0 else hint lo hi top s (Dies (k s))
  have S : Scans w fun r => if a = 0 then CP.scan (22 * #A) lo hi top r else scanx (a - 1) (22 * #A) lo r := by
    split_ifs with c
    --> c : a = 0  ⊢ Scans w fun r => CP.scan (22 * #A) lo hi top r
    · obtain ⟨L, P, e⟩ := b.scan (c := 22 * #A)
      --> L : List ℕ
      --> P : L.Perm (grid (List.range' 0 (if hi = 0 then 10 else 17)) 0 (if top < 16777216 then 8 else 10))
      --> e : ∀ (r : ℕ), CP.scan (22 * #A) lo hi top r = hit (22 * #A) (fun s => cls A (site (-1) (-1) s)) L r
      have : L.Nodup ∧ ∀ s ∈ L, s / 32 < 17 ∧ s % 32 < 10 := by simp only [P.nodup_iff, P.mem_iff]; /-> ⊢ (grid (List.range' 0 (if hi = 0 then 10 else 17)) 0 (if top < 16777216 then 8 else 10)).Nodup ∧ ∀ s ∈ grid (List.range' 0 (if hi = 0 then 10 else 17)) 0 (if top < 16777216 then 8 else 10), s / 32 < 17 ∧ s % 32 < 10 -/ split_ifs <;> decide +kernel
      rw [funext e]
      --> ⊢ Scans w fun r => hit (22 * #A) (fun s => cls A (site (-1) (-1) s)) L r
      exact scans_hit this.1 (fun _ => cls_lt _ _) fun s m => ⟨by have := this.2 s m; omega, by rw [← hk s (this.2 s m)]⟩
    --> c : ¬a = 0  ⊢ Scans w fun r => scanx (a - 1) (22 * #A) lo r
    obtain ⟨h, e, l⟩ := ha c
    --> h : a - 1 < states;  e : st% (a - 1) = A;  l : lo = shape (a - 1)
    simp only [l, scanx_hit h]
    --> ⊢ Scans w fun r => hit (22 * #A) (xk (a - 1)) order r
    refine scans_hit (by decide +kernel) (fun _ => xk_lt) fun s m => ?_
    --> s : ℕ;  m : s ∈ order  ⊢ s < 1024 ∧ Rate (12 * (22 * #A % 131072) + xk (a - 1) s) ≤ w s
    have := order_lt s m
    --> this : s < 320 ∧ s % 32 < 8
    use by omega
    --> ⊢ Rate (12 * (22 * #A % 131072) + xk (a - 1) s) ≤ w s
    obtain c | c := Nat.mod_two_eq_zero_or_one (exits (a - 1) (s / 32) / 2 ^ (s % 32)) <;> simp [xk, c, e, w, hk s (by omega), Rate_eq, Cc_eq 0]
  have F := S.fair (N := z % B%40 + 1) (by omega) (fun s => max (wanted #A v (v1 s) (k s)) (w s)) (by simp) (fdraw_eq a v #A (dgr A) lo hi top)
  let G (s d) := let g := dgr A + Dd (k s) - 5; let n := #A + 1 - 2 * Dies (k s)
    if t % 16384 = 0 then 0 else CP.next lo hi top s (Dies (k s)) (walk d (t - 1) 0 (v1 s) (g * B%20) n g) (oslow d (t - 1) n g s lo hi) * Cc (k s) / g
  have M (s) (h : s / 32 < 17 ∧ s % 32 < 10) : Nn (below t) (G s) (rate A (site (-1) (-1) s) * gap (flp A (site (-1) (-1) s))) := by
    simp only [G, hk s h, dies_cls, card_flp, dgr_flp, cc_cls]
    --> ⊢ Nn (below t) (fun d => if t % 16384 = 0 then 0 else CP.next lo hi top s (ind A (site (-1) (-1) s)) (walk d (t - 1) 0 (v1 s) (dgr (flp A (site (-1) (-1) s)) * 1048576) (#(flp A (site (-1) (-1) s))) (dgr (flp A (site (-1) (-1) s)))) (oslow d (t - 1) (#(flp A (site (-1) (-1) s))) (dgr (flp A (site (-1) (-1) s))) s lo hi) * ↑(rate A (site (-1) (-1) s)) / ↑(dgr (flp A (site (-1) (-1) s)))) …
    refine Good.move (fun _ => ?_) _
    --> x✝ : t ≠ 0  ⊢ Good (flp A (site (-1) (-1) s)) (t - 1) fun d => …
    obtain e | ⟨B, l, _, u, m, b, e⟩ := b.next ℝ h <;> simp only [oslow_eq, e]
    --> e : CP.next lo hi top s (ind A (site (-1) (-1) s)) = fun x z => z  ⊢ (long)
    · exact (b.cols.flip (by omega)).good
    --> B : Conf;  l u : ℕ;  m : Same B (flp A (site (-1) (-1) s));  b : Board B l w✝ u
    --> e : CP.next lo hi top s (ind A (site (-1) (-1) s)) = fun F x => F l w✝ u
    --> ⊢ Good (flp A (site (-1) (-1) s)) (t - 1) fun d => walk d (t - 1) 0 (v1 s) … (#(flp A (site (-1) (-1) s))) (dgr (flp A (site (-1) (-1) s))) l w✝ u
    · simpa only [Good, gap, FU, m.card, m.deg, m.ext, m.log] using ih (t - 1) (by omega) b (v1 s) (dgr B * B%20)
  unfold G CP.next at M
  let V (s) := (s / 32 < 17 ∧ s % 32 < 10) ∧ (a = 0 ∨ s < 320 ∧ bit (exits (a - 1) (s / 32)) (s % 32) = 1)
  by_cases c : a = 0
  --> c : a = 0  ⊢ (long)
  · have := F.good (by simp) V (stop_spec n (b.val n.le) (b.sum n) fun _ => by
      --> x✝ : Site  ⊢ fgain (#(flp A x✝)) lo hi top (idx (-1) (-1) x✝) (ind A x✝) ≤ Hi #(flp A x✝)
      simp only [fgain_eq, ogain_eq]; exact (ite_le_sup _ _ _).trans (sup_le bgain_le inf_le_right)) fun s _ h => M s h.1
    simp only [if_pos (α := ℝ) c]
    exact this
  --> c : ¬a = 0  ⊢ (long)
  have := F.step (by simp) ⟨le_rfl, le_rfl⟩ fun s _ => Nn.ite (V s) fun h => M s h.1
  simp only [if_neg (α := ℝ) c]
  refine this.mono subset_rfl ?_
  --> ⊢ (0 + ∑ s ∈ range 1024, if V s then ↑(rate A (site (-1) (-1) s)) * gap (flp A (site (-1) (-1) s)) else 0) ≤ outs' (a - 1) fun A x => gap A
  rw [zero_add, sum_grid _ 32 32, eventually_constant_sum (N := 10) (fun j _ => sum_eq_zero fun i _ => if_neg (by unfold V; omega)) (by simp)]
  --> ⊢ (∑ k ∈ range 10, ∑ x ∈ range 32, if V (32 * k + x) then ↑(rate A at% k x) * gap (flp A at% k x) else 0) ≤ outs' (a - 1) fun A x => gap A
  refine sum_le_sum fun j hj => ?_
  --> j : ℕ;  hj : j ∈ range 10
  --> ⊢ (∑ x ∈ range 32, if V (32 * j + x) then ↑(rate A at% j x) * gap (flp A at% j x) else 0) ≤ ∑ i ∈ range 10, ↑(xr (a - 1) j i) * (fun A x => gap A) (flp st% (a - 1) at% j i) (fgain (#(flp st% (a - 1) at% j i)) (shape (a - 1)) 0 (tops (shape (a - 1)) 0) (32 * j + i) (ind st% (a - 1) at% j i))
  rw [← sum_subset (s₁ := range 10) (by simp) fun i _ _ => if_neg (by simp only [V, mem_range] at *; /-> i : ℕ;  hj : j < 10;  x✝¹ : i < 32;  x✝ : ¬i < 10  ⊢ ¬(((32 * j + i) / 32 < 17 ∧ (32 * j + i) % 32 < 10) ∧ (a = 0 ∨ 32 * j + i < 320 ∧ bit (exits (a - 1) ((32 * j + i) / 32)) ((32 * j + i) % 32) = 1)) -/ omega)]
  --> ⊢ (∑ x ∈ range 10, …) ≤ …
  refine sum_le_sum fun i hi => ?_
  --> b : Board A lo hi✝ top
  --> S : Scans w fun r => if a = 0 then CP.scan (22 * #A) lo hi✝ top r else scanx (a - 1) (22 * #A) lo r
  --> i : ℕ;  hi : i ∈ range 10
  --> ⊢ (if V (32 * j + i) then ↑(rate A at% j i) * gap (flp A at% j i) else 0) ≤ …
  rw [mem_range] at hi hj
  --> hj : j < 10;  hi : i < 10
  simp only [V, xr, (ha c).2.1, bit_eq, P2_eq, show (32 * j + i) / 32 = j ∧ (32 * j + i) % 32 = i by omega]
  --> ⊢ (if (j < 17 ∧ i < 10) ∧ (a = 0 ∨ 32 * j + i < 320 ∧ exits (a - 1) j / 2 ^ i % 2 = 1) then … else 0) ≤ ↑(if exits (a - 1) j / 2 ^ i % 2 = 0 then 0 else rate A at% j i) * gap (flp A at% j i)
  split_ifs <;> first | omega | simp

theorem Board.good (b : Board A lo hi top) (v z) : Good A t (walk · t 0 v z #A (dgr A) lo hi top) := by
  induction t using Nat.strong_induction_on generalizing A lo hi top v z with | _ t ih
  --> ih : ∀ m < t, ∀ {A : Conf} {lo hi top : ℕ}, Board A lo hi top → ∀ (v z : ℕ), Good A m fun x => walk x m 0 v z (#A) (dgr A) lo hi top
  simpa [Good] using b.step ih 0 v z

theorem trial_spec {i} (h : i / 2 < states) : Bet t i := by
  obtain ⟨b, n, z⟩ := state_ok h
  --> b : Board (st% (i / 2)) (shape (i / 2)) 0 (tops (shape (i / 2)) 0);  n : #st% (i / 2) < 112
  --> z : Row (4 * (i / 2) + 1) % 1048576 = cell st% (i / 2) ∧ cell st% (i / 2) / 1024 = #st% (i / 2) ∧ Row (4 * (i / 2) + 1) / 1048576 % 4096 = dgr st% (i / 2) ∧ Row (4 * (i / 2) + 1) / 4294967296 % 16777216 = tops (shape (i / 2)) 0
  have l {A q} (n : #A ≤ 112) (h : q ≤ Hi #A) : err A q ≤ -B%18 * gap A := by rw [err, ff_flat n h, gap, sg_eq, sd_eq, Nat.cast_zero]; /-> ⊢ 18446744073709551616 * ((2 * 0 - 1) * ext A - -FU A - 6e-17) ≤ -262144 * (70368744177664 * (ext A - FU A)) -/ linarith
  have e : src i err ≤ -B%18 * src i fun A _ => gap A := by
    unfold src outs'
    split
    swap; /-> h✝ : ¬i % 2 = 0  ⊢ err (st% (i / 2)) (bgain (#st% (i / 2)) (shape (i / 2)) 0 (tops (shape (i / 2)) 0)) ≤ -262144 * (fun A x => gap A) (st% (i / 2)) (bgain (#st% (i / 2)) (shape (i / 2)) 0 (tops (shape (i / 2)) 0)) -/ exact l n.le bgain_le
    --> h✝ : i % 2 = 0  ⊢ (long)
    simp only [mul_sum, mul_left_comm (-_ : ℝ)]
    --> ⊢ ∑ j ∈ range 10, ∑ i_1 ∈ range 10, ↑(xr (i / 2) j i_1) * err (flp st% (i / 2) at% j i_1) (fgain (#(flp st% (i / 2) at% j i_1)) (shape (i / 2)) 0 (tops (shape (i / 2)) 0) (32 * j + i_1) (ind st% (i / 2) at% j i_1)) ≤ ∑ x ∈ range 10, ∑ x_1 ∈ range 10, ↑(xr (i / 2) x x_1) * (-262144 * gap (flp st% (i / 2) at% x x_1))
    gcongr with j hj i hi
    --> h : i✝ / 2 < states;  b : Board (st% (i✝ / 2)) (shape (i✝ / 2)) 0 (tops (shape (i✝ / 2)) 0)
    --> n : #st% (i✝ / 2) < 112
    --> z : Row (4 * (i✝ / 2) + 1) % 1048576 = cell st% (i✝ / 2) ∧ cell st% (i✝ / 2) / 1024 = #st% (i✝ / 2) ∧ Row (4 * (i✝ / 2) + 1) / 1048576 % 4096 = dgr st% (i✝ / 2) ∧ Row (4 * (i✝ / 2) + 1) / 4294967296 % 16777216 = tops (shape (i✝ / 2)) 0
    --> h✝ : i✝ % 2 = 0;  j : ℕ;  hj : j ∈ range 10;  hi : i ∈ range 10
    --> ⊢ err (flp st% (i✝ / 2) at% j i) (fgain (#(flp st% (i✝ / 2) at% j i)) (shape (i✝ / 2)) 0 (tops (shape (i✝ / 2)) 0) (32 * j + i) (ind st% (i✝ / 2) at% j i)) ≤ -262144 * gap (flp st% (i✝ / 2) at% j i)
    rw [mem_range] at hi hj
    --> hj : j < 10;  hi : i < 10
    exact l (flp_le n) (b.move n (by omega)).1
  --> e : src i err ≤ -262144 * src i fun A x => gap A
  suffices ∀ x, Nn (upto t) x (src i fun A _ => gap A) → (∀ d, trial d t i (mass i) = if mass i = 0 then 1 else damp (share i) (mass i) (x d * B%26 / mass i)) → Bet t i by
    --> this : ∀ (x : Draw → ℝ), Nn (upto t) x (src i fun A x => gap A) → (∀ (d : Draw), trial d t i (mass i) = if mass i = 0 then 1 else damp (share i) (mass i) (x d * 67108864 / ↑(mass i))) → Bet t i
    refine this _ ?_ fun d => by simp only [trial_eq, z]; /-> d : Draw  ⊢ (long) -/ rfl
    unfold src
    split_ifs
    --> h✝ : i % 2 = 0
    --> ⊢ Nn (upto t) (fun d => walk d t (i / 2 + 1) (packed (shape (i / 2)) 0 (tops (shape (i / 2)) 0)) (span (#st% (i / 2)) (packed (shape (i / 2)) 0 (tops (shape (i / 2)) 0)) (mass i)) (#st% (i / 2)) (dgr st% (i / 2)) (shape (i / 2)) 0 (tops (shape (i / 2)) 0)) (outs' (i / 2) fun A x => gap A)
    · simpa using b.step (fun _ _ _ _ _ _ b => b.good) (i / 2 + 1) _ _ (by simpa)
    --> h✝ : ¬i % 2 = 0
    --> ⊢ Nn (upto t) (fun d => walk d t 0 (packed (shape (i / 2)) 0 (tops (shape (i / 2)) 0)) (dgr st% (i / 2) * 1048576) (#st% (i / 2)) (dgr st% (i / 2)) (shape (i / 2)) 0 (tops (shape (i / 2)) 0) / ↑(dgr st% (i / 2))) ((fun A x => gap A) (st% (i / 2)) (bgain (#st% (i / 2)) (shape (i / 2)) 0 (tops (shape (i / 2)) 0)))
    · exact (Nn.smul (b.good _ _) (dgr _)⁻¹).mono subset_rfl (by
        --> ⊢ ↑(dgr st% (i / 2)) * gap st% (i / 2) * (↑(dgr st% (i / 2)))⁻¹ ≤ (fun A x => gap A) (st% (i / 2)) …
        have := gap_nonneg (st% (i / 2)); /-> this : 0 ≤ gap st% (i / 2) -/ linear_combination gap (st% (i / 2)) * div_self_le_one (dgr (st% (i / 2)) : ℝ))
  --> ⊢ ∀ (x : Draw → ℝ), Nn (upto t) x (src i fun A x => gap A) → (∀ (d : Draw), trial d t i (mass i) = if mass i = 0 then 1 else damp (share i) (mass i) (x d * 67108864 / ↑(mass i))) → Bet t i
  intro x N c
  --> x : Draw → ℝ;  N : Nn (upto t) x (src i fun A x => gap A)
  --> c : ∀ (d : Draw), trial d t i (mass i) = if mass i = 0 then 1 else damp (share i) (mass i) (x d * 67108864 / ↑(mass i))
  simp only [Bet, c, sd_eq]
  --> ⊢ Nn (upto t) (fun x_1 => if mass i = 0 then 1 else damp (share i) (mass i) (x x_1 * 67108864 / ↑(mass i))) (1 - 1023 / 4398046511104 * ↑(share i) * (2 ^ (8 - 8 * 0) * src i err + (1 - ↑0) * ↑(mass i)) / ↑(tickets (share i) (mass i)))
  refine nn_damp (fun c => by norm_num only [c]; linarith [N.nonneg]) fun c => ((N.smul B%26).smul (mass i)⁻¹).mono subset_rfl ?_
  --> c : mass i ≠ 0  ⊢ (src i fun A x => gap A) * 67108864 * (↑(mass i))⁻¹ ≤ 1 - … / ↑(mass i)
  grw [e]; /-> ⊢ … ≤ 1 - (2 ^ (8 - 8 * 0) * (-262144 * src i fun A x => gap A) + (1 - ↑0) * ↑(mass i)) / ↑(mass i) -/ exact le_of_eq (by push_cast; /-> ⊢ … = 1 - (2 ^ 8 * (-262144 * src i fun A x => gap A) + (1 - 0) * ↑(mass i)) / ↑(mass i) -/ field)

end CP
end
end

section -- A.Main

open Finset Problem
noncomputable section
set_option maxHeartbeats 200000
seal Nat.add Nat.sub Nat.mul
namespace CP
/-! Tickets, batches, and the bound. -/
open Chance Real

theorem ticket_succ (i) : Ticket (i + 1) = Ticket i + tickets (share i) (mass i) := by rw [Ticket_eq]; simp [Out_eq]
theorem ticket_zero : Ticket 0 = 0 := by rw [Ticket_eq, if_pos rfl]

theorem exists_spread (e : ℕ → ℝ) (n) (h : ∀ i < n, e i / tickets (share i) (mass i) ≤ 1) : ∃ c : ℕ → ℝ, (∀ r, c r ≤ 1) ∧
    (∀ i < n, ∀ r, Ticket i ≤ r → r < Ticket (i + 1) → r < Ticket n ∧ c r = e i / tickets (share i) (mass i)) ∧
    ∑ r ∈ range (Ticket n), c r = ∑ i ∈ range n, e i := …  -- left out, as it's much like another proof

variable [Ok]

theorem batch_spec {l} (l0 : 0 < l)
    (h : allowed ≤ ∑ i ∈ range sources, 1023 / B%42 * share i * (2 ^ (8 - 8 * sd) * src i err + (1 - sd) * mass i)) : Nn .univ (batch · l) 1 := …  -- left out, as it's much like another proof

theorem final : sg * ext {(0, 0)} ≤ sg * (1 - claim) := …  -- left out, as it's much like another proof

theorem lower (h : sd = 1) : Lower claim := …  -- left out, as it's much like another proof
theorem upper (h : sd = 0) : Upper claim := by have := final; norm_num [sg_eq, h, ext] at this; unfold Upper value; linarith

end CP
end
end

theorem main : Facts → Upper (0.7250058988685634) :=
  fun h => @CP.upper ⟨h⟩ CP.sd_eq
```
